# The energy that strips a heavy atom: bounds proved in Lean

## Problem

I want a rigorous lower bound on the total ionization energy of a heavy neutral atom, the energy that it takes to remove all Z electrons from a nucleus of charge Z. The Hamiltonian is the nonrelativistic Coulomb one, with a fixed point nucleus. The quantity to bound is that energy divided by Z^(7/3), and one bound must hold for every large enough whole number Z. Lieb and Simon proved that Thomas–Fermi theory becomes exact in this limit, so the best possible bound is the Thomas–Fermi constant. Its known value, from my own solution of the Thomas–Fermi equation, is 0.768745124214 hartree.

## Result

The exact value is 0.768745124213661672246910710013288505894695828469803735803001314012822785350665… The proved lower and upper bounds agree to 52295 decimal places. The bounds differ by 5.3e-52297 of the upper one. The known value quoted above is only approximate.

## The claim in Lean 4

```lean
import Mathlib

open MeasureTheory

abbrev Space := EuclideanSpace ℝ (Fin 3)

/-- The Coulomb energy of electrons at `x`, among nuclei given as (charge, position). -/
noncomputable def potential {N : ℕ} (nuclei : List (ℝ × Space)) (x : Fin N → Space) : ℝ :=
  ∑ i, ((∑ j ∈ Finset.Iio i, 1 / ‖x i - x j‖) - (nuclei.map fun n => n.1 / ‖x i - n.2‖).sum)

noncomputable def kinetic {N : ℕ} (ψ : (Fin N → Space) → ℝ) (x : Fin N → Space) : ℝ :=
  ∑ i, ∑ k, fderiv ℝ ψ x (Pi.single i (EuclideanSpace.single k 1)) ^ 2 / 2

/-- Every state of `N` electrons, of which the first `up` have spin up, has energy at least `E`. -/
def EnergyAtLeast (N up : ℕ) (nuclei : List (ℝ × Space)) (E : ℝ) : Prop :=
  ∀ ψ : (Fin N → Space) → ℝ, ContDiff ℝ (⊤ : ℕ∞) ψ → HasCompactSupport ψ →
    (∀ i j : Fin N, i ≠ j → (i.val < up ↔ j.val < up) → ∀ x, ψ (x ∘ Equiv.swap i j) = -ψ x) →
    E * ∫ x, ψ x ^ 2 ≤ ∫ x, (kinetic ψ x + potential nuclei x * ψ x ^ 2)

/-- Every heavy enough neutral atom has a state whose energy is below `-bound * Z ^ (7 / 3)`. -/
def Claim (bound : ℝ) : Prop :=
  ∀ᶠ Z : ℕ in Filter.atTop, ∃ up : ℕ,
    ¬EnergyAtLeast Z up [((Z : ℝ), 0)] (-bound * (Z : ℝ) ^ (7 / 3 : ℝ))
```

## Numerical facts

These assertions were checked in ball arithmetic. The proof assumes them, as the proposition `Facts` about exact real numbers, with their definitions in the namespace `Numerics`. A body of `...` stands for an array in the certificate.

```python
# Written by solver/program.py. See solver/README.md. The tables are exact: no product is rounded.
bits = 16384
b = 48
c = 39
B = 39
L = B * b
P1 = 2 * b - 1
P2 = 2 * c - 1
SL = 2 * P1 + 2 * b
Y = real(2) ** 5649
Y0 = real(2) ** 5809
def span(k: Nat) -> Nat:
    return ((k + 1) * 39 + 38) // 39

# The basis is e_n(z) = newton(n, 31 z) / Q^(n // 6).
@table(6)
def node(n: Nat) -> Real:
    return (30 if n == 0 else -30 if n == 1 else 8 if n == 2 else -8 if n == 3 else 22 if n == 4 else -22 if n == 5 else real(0))
Q = real(26100009) / 16777216
def newton(n: Nat, y: Real) -> Real:
    return prod((y - node(i % 6)) / 16 for i in range(n))

# Majorana's equation in this basis, times scale: ca acts on u, cb on its square, and cc is the constant term.
scale = real(12637388884771602432)
@table(6, 11)
def ca0(j: Nat, d: Nat) -> Real:
    return ((0 if d == 0 else 0 if d == 1 else 0 if d == 2 else 0 if d == 3 else 0 if d == 4 else 0 if d == 5 else 0 if d == 6 else 0 if d == 7 else 0 if d == 8 else 0 if d == 9 else 0 if d == 10 else real(0)) if j == 0 else (0 if d == 0 else 0 if d == 1 else 0 if d == 2 else 0 if d == 3 else 0 if d == 4 else 667133572272832500456696396152832 if d == 5 else -1360338543915562708366955697930240 if d == 6 else 273363758897113781428355202023424 if d == 7 else -32174746672817781701300686159872 if d == 8 else 1757363212214563442846601314304 if d == 9 else -41101234782994499881421242368 if d == 10 else real(0)) if j == 1 else (0 if d == 0 else 0 if d == 1 else 0 if d == 2 else 0 if d == 3 else 2501750896023121876712611485573120 if d == 4 else 6435536684229025157289476659544064 if d == 5 else -2447313328934011635305556193837056 if d == 6 else 578902264467045344558011090206720 if d == 7 else -59516744512045513934773218705408 if d == 8 else 3627754820082361760367111045120 if d == 9 else -127880882948311506969403428864 if d == 10 else real(0)) if j == 2 else (0 if d == 0 else 0 if d == 1 else 0 if d == 2 else 3439907482031792580479840792663040 if d == 3 else -12782648729020812871849895580844032 if d == 4 else 8080432229237369189273764683743232 if d == 5 else -4281483480213199119862212928733184 if d == 6 else 769180253357555076710175898337280 if d == 7 else -98426741965995357874454928556032 if d == 8 else 8169723490854109085868241971072 if d == 9 else -191821324422467260454105143296 if d == 10 else real(0)) if j == 3 else (0 if d == 0 else 0 if d == 1 else 8169780269825507378639621882574720 if d == 2 else 21016049484435410279273447216323584 if d == 3 else -4702216499783443682576130897100800 if d == 4 else 10980595661057855361256698352631808 if d == 5 else -3882477644183694628789823811354624 if d == 6 else 1157861212603154476018527916523520 if d == 7 else -179952207295165710175592884116288 if d == 8 else 11287264043562772594313316533760 if d == 9 else -255761765896623013938806857728 if d == 10 else real(0)) if j == 4 else (0 if d == 0 else 4084890134912753689319810941287360 if d == 1 else -60132380554589576028999081570476928 if d == 2 else 25130488921745923501527561751286784 if d == 3 else -25290833364266922484932440308285440 if d == 4 else 11924745707223507887441149474013184 if d == 5 else -8374540982880464994122144735035392 if d == 6 else 2072163544641375804792081230438961 if d == 7 else -266794384418493139424985836058576 if d == 8 else 14300901378875933003345750810496 if d == 9 else -319702207370778767423508572160 if d == 10 else real(0)) if j == 5 else real(0))
@table(6, 11)
def ca1(j: Nat, d: Nat) -> Real:
    return ((8533810215219708615873462880174080 if d == 0 else 21952484871134525815450304591691776 if d == 1 else -8364637368910083668584440625364992 if d == 2 else 1929064025417183593413970625560576 if d == 3 else 4822462729203711313073389996867584 if d == 4 else 10584262722686405207870653750837248 if d == 5 else -5237509056559155822008397984694272 if d == 6 else 1754505465487165121060834409185280 if d == 7 else -188071805525265772847162028195840 if d == 8 else 10883264460247085281101333135360 if d == 9 else -246607408697966999288527454208 if d == 10 else real(0)) if j == 0 else (-73788008051 … (2893 more characters)
# Left out here: 3 repetitive lines, which define cb0.

@table(6, 11)
def cb1(j: Nat, d: Nat) -> Real:
    return ((-3972012909331986956847854691287040 if d == 0 else -1059567041538538815872404069285888 if d == 1 else -620149276584980692821963654037504 if d == 2 else -118823561322728053158865207820288 if d == 3 else -1283462174540502379456749782433792 if d == 4 else -488139966935983690271401258778624 if d == 5 else -669965343239845000506647840292864 if d == 6 else -104939517511365431426835692912640 if d == 7 else 12821769367301714840863553617920 if d == 8 else 785706405487864027134893752320 if d == 9 else 10411282669723140730707247104 if d == 10 else real(0)) if j == 0 else (1363496437533602673 … (2808 more characters)
@table(2 * L + 6)
def cc(n: Nat) -> Real:
    return (2954533588542009868867904471040000 if n == 0 else -425027808941108312804174069760000 if n == 1 else -47573193438965963858022236160000 if n == 2 else 5713544499759048203131944960000 if n == 3 else 0 if n == 4 else 0 if n == 5 else real(0))
def ca(n: Nat, d: Nat) -> Real:
    return ca0(n % 6, d) + n // 6 * ca1(n % 6, d)
def cb(n: Nat, d: Nat) -> Real:
    return cb0(n % 6, d) + n // 6 * cb1(n % 6, d)

# Two Toom rules, for blocks of b basis functions and for groups of c blocks.
# The signal goes through V, the kernel through low and high or H, and their products through O.
def toom1(a: Nat, p: Nat, i: Nat, j: Nat) -> Nat: ...
def entry1(a: Nat, p: Nat, i: Nat) -> Real:
    return (real(1) - toom1(a, p, i, 0)) * sum(toom1(a, p, i, j + 1) * real(2) ** (64 * j) for j in range(13))
def toom2(a: Nat, p: Nat, i: Nat, j: Nat) -> Nat: ...
def entry2(a: Nat, p: Nat, i: Nat) -> Real:
    return (real(1) - toom2(a, p, i, 0)) * sum(toom2(a, p, i, j + 1) * real(2) ** (64 * j) for j in range(8))
@table(b, P1)
def O1(i: Nat, p: Nat) -> Real:
    return entry1(0, p, i)
@table(P1, b)
def low1(p: Nat, i: Nat) -> Real:
    return entry1(1, p, i)
@table(P1, b)
def high1(p: Nat, i: Nat) -> Real:
    return entry1(2, p, i)
@table(P1, b)
def V1(p: Nat, i: Nat) -> Real:
    return entry1(3, p, i)
den1 = entry1(4, 0, 0)
@table(b + 1, 2 * b)
def sample(n: Nat, y: Nat) -> Real:
    return newton(n, y) * Q ** (b // 6 - n // 6)
@table(P1, 2 * b)
def output(p: Nat, y: Nat) -> Real:
    return sum(O1(i, p) * sample(i, y) for i in range(b))
assert 0 < den1 and all(sum(output(p, y) * (low1(p, l) * sample(0, y) + high1(p, l) * sample(b, y)) * V1(p, j) for p in range(P1)) == den1 * sample(l, y) * sample(j, y) for l in range(b) for j in range(b) for y in range(2 * b))
@table(c, P2)
def O2(i: Nat, p: Nat) -> Real:
    return entry2(0, p, i)
@table(P2, P2)
def H2(p: Nat, i: Nat) -> Real:
    return entry2(1, p, i)
@table(P2, c)
def V2(p: Nat, i: Nat) -> Real:
    return entry2(2, p, i)
den2 = entry2(3, 0, 0)
assert 0 < den2 and all(sum(O2(i, p) * H2(p, l) * V2(p, j) for p in range(P2)) == (den2 if l + j + 1 == i + c else 0) for i in range(c) for l in range(P2) for j in range(c))

# The trial function is the sum of uk(n) e_n / (Y0 Y^k). The data has the words with k = 0, and those with n < 6.
def limb(n: Nat, j: Nat) -> Nat: ...
@table(L + 186)
def given(n: Nat) -> Real:
    return (real(1) - limb(n, 0)) * sum(limb(n, j + 1) * real(2) ** (64 * j) for j in range(91))

# For each word k, sk is the sum of the products of ui and uj with i + j = k, and rk is the scaled residual so far.
def u0(n: Nat) -> Real:
    return given(n) if n < L else 0
@table(P1, 2 * B + 2)
def A0(p: Nat, J: Nat) -> Real:
    return sum(low1(p, l) * u0(J * b + l) for l in range(b)) + (0 if J == 0 else sum(high1(p, l) * u0((J - 1) * b + l) for l in range(b)))
@table(P1, 2 * B + 2)
def F0(p: Nat, m: Nat) -> Real:
    return sum(V1(p, j) * u0(m * b + j) for j in range(b))
@table(P1, 2 * B + 2)
def E0(p: Nat, m: Nat) -> Real:
    return sum(A0(p, m - j) * F0(p, j) for j in range(m + 1))
@table(2 * L + 12)
def s0(n: Nat) -> Real:
    return sum(O1(n % b, p) * E0(p, n // b) for p in range(P1)) / den1
@table(2 * L + 6)
def r0(n: Nat) -> Real:
    return Y0 ** 2 * cc(n) + sum(Y0 * ca(((n + 6) - d), d) * u0((n + 6) - d) + cb(((n + 6) - d), d) * s0((n + 6) - d) for d in range(min(11, (n + 6) + 1)))
# Within a block, multiplication by word 0 is triangular.
@table(b, b)
def near(i: Nat, j: Nat) -> Real:
    return sum(O1(i, p) * A0(p, 0) * V1(p, j) for p in range(P1)) / den1
assert all(near(i, j) == 0 for j in range(b) for i in range(j))

# Long division, which chooses the other words. The proof needs to know nothing about it.
@table(1024)
def top(n: Nat) -> Real:
    return n * 18014398509481984
def floor(x: Real) -> Nat:
    l0 = 0 if x < top((0 + 9223372036854775808) // 18014398509481984) else 0 + 9223372036854775808
    l1 = l0 if x < top((l0 + 4611686018427387904) // 18014398509481984) else l0 + 4611686018427387904
    l2 = l1 if x < top((l1 + 2305843009213693952) // 18014398509481984) else l1 + 2305843009213693952
    l3 = l2 if x < top((l2 + 1152921504606846976) // 18014398509481984) else l2 + 1152921504606846976
    l4 = l3 if x < top((l3 + 576460752303423488) // 18014398509481984) else l3 + 576460752303423488
    l5 = l4 if x < top((l4 + 288230376151711744) // 18014398509481984) else l4 + 288230376151711744
    l6 = l5 if x < top((l5 + 144115188075855872) // 18014398509481984) else l5 + 144115188075855872
    l7 = l6 if x < top((l6 + 72057594037927936) // 18014398509481984) else l6 + 72057594037927936
    l8 = l7 if x < top((l7 + 36028797018963968) // 18014398509481984) else l7 + 36028797018963968
    l9 = l8 if x < top((l8 + 18014398509481984) // 18014398509481984) else l8 + 18014398509481984
    l10 = l9 if x < real(l9 + 9007199254740992) else l9 + 9007199254740992
    l11 = l10 if x < real(l10 + 4503599627370496) else l10 + 4503599627370496
    l12 = l11 if x < real(l11 + 2251799813685248) else l11 + 2251799813685248
    l13 = l12 if x < real(l12 + 1125899906842624) else l12 + 1125899906842624
    l14 = l13 if x < real(l13 + 562949953421312) else l13 + 562949953421312
    l15 = l14 if x < real(l14 + 281474976710656) else l14 + 281474976710656
    … (47 more lines like those above)
    l63 = l62 if x < real(l62 + 1) else l62 + 1
    return l63
@table(160)
def place(n: Nat) -> Real:
    return real(2) ** (62 * n)
@table(160)
def unplace(n: Nat) -> Real:
    return 1 / place(n)
@table(256)
def binade(n: Nat) -> Real:
    return Y0 * real(2) ** n
def tap(n: Nat, d: Nat, u: Real, s: Real) -> Real:
    twice = 2 * cb(n, d)
    return (Y0 * ca(n, d) + twice * near(n % 6, n % 6)) * u + twice * s
def pivot(n: Nat) -> Real:
    return Y0 * ca(n, 0) + 2 * cb(n, 0) * near(n % 6, n % 6)
@table(31 * L)
def inverse(n: Nat) -> Real:
    size = abs(pivot(n))
    unit = binade(sum(0 if size < binade(j) else 1 for j in range(255))) * 9223372036854775808
    return 0 if n < 6 else floor(unit / size) / unit
def quotient(j: Nat, x: Real, divisor: Real, rough: Real) -> Real:
    part = 0 if j == 0 else floor(x * (rough * unplace(j - 1))) * place(j - 1)
    return 0 if j == 0 else part + quotient(j - 1, x - part * divisor, divisor, rough)
def solve(n: Nat, x: Real) -> Real:
    size = abs(x) * inverse(n)
    divisor = pivot(n)
    rough = 7 * sum(0 if size < place(49 * e1 + 7 * e2 + 6) else 1 for e1 in range(3) for e2 in range(7))
    y = quotient(rough + sum(0 if size < place(rough + e3) else 1 for e3 in range(6)), abs(x), abs(divisor), inverse(n))
    return y if (0 if x < 0 else 1) == (1 if divisor < 0 else 0) else -y

# Gk has the products of earlier words after both transforms, and Ek after the inner one alone.
# Tk works through the blocks of b coefficients in turn. For each, it holds P1 transformed products, then the partial sk
# and the uk alternately, and then the P1 transforms of uk.
# Fk is the outer transform of uk as a signal, and Ak and Kk are its transforms as a kernel.
def FA0(j: Nat, p: Nat, q: Nat, M: Nat) -> Real:
    return 0
def KA0(j: Nat, p: Nat, q: Nat, M: Nat) -> Real:
    return 0

# Word 1.
@table(P1, P2, span(2))
def G1(p: Nat, q: Nat, M: Nat) -> Real:
    return sum((real(1) / 2 if 2 * (i + 1) == 1 else 1) * sum(KA0(i + 1, p, q, M - (M - span(i + 1) + d)) * FA0(1 - (i + 1), p, q, M - span(i + 1) + d) for d in range(min(M + 1, span(1 - (i + 1))) - (M - span(i + 1)))) for i in range(1 // 2))
@table(P1, 3 * B)
def E1(p: Nat, m: Nat) -> Real:
    return sum(O2(m % c, q) * G1(p, q, m // c) for q in range(P2)) / den2
@table(3 * B * SL + 1)
def T1(pos: Nat) -> Real:
    m = (pos - 1) // SL
    slot = (pos - 1) % SL
    i = (slot - P1) // 2
    n = m * b + i
    return (0 if pos == 0
        else sum(A0(slot, m - (m - B + (7 * e1 + e2))) * T1(min((m - B + (7 * e1 + e2)) * SL + (P1 + 2 * b + slot) + 1, pos - 1)) for e1 in range(((min(m, 2 * B) - (m - B)) + 6) // 7) for e2 in range(min(7, (min(m, 2 * B) - (m - B)) - 7 * e1))) + E1(slot, m) if slot < P1
        else sum(V1(slot - (P1 + 2 * b), (7 * e1 + e2)) * T1(min(m * SL + (P1 + 2 * (7 * e1 + e2) + 1) + 1, pos - 1)) for e1 in range((b + 6) // 7) for e2 in range(min(7, b - 7 * e1))) if P1 + 2 * b <= slot
        else sum(O1(i, (7 * (7 * e1 + e2) + e3)) * T1(min(m * SL + ((7 * (7 * e1 + e2) + e3)) + 1, pos - 1)) for e1 in range(((P1 + 6) // 7 + 6) // 7) for e2 in range(min(7, (P1 + 6) // 7 - 7 * e1)) for e3 in range(min(7, P1 - 7 * (7 * e1 + e2)))) / den1 + sum(near(i, (7 * e1 + e2)) * T1(min(m * SL + (P1 + 2 * (7 * e1 + e2) + 1) + 1, pos - 1)) for e1 in range((i + 6) // 7) for e2 in range(min(7, i - 7 * e1))) if (slot - P1) % 2 == 0
        else (given(L + 6 + n) if n < 6 else solve(n, Y * r0(n - 6) + sum(tap(n - (7 * e1 + e2), (7 * e1 + e2), 0 if (7 * e1 + e2) == 0 else T1(min((n - (7 * e1 + e2)) // b * SL + (P1 + 2 * ((n - (7 * e1 + e2)) % b) + 1) + 1, pos - 1)), T1(min((n - (7 * e1 + e2)) // b * SL + (P1 + 2 * ((n - (7 * e1 + e2)) % b)) + 1, pos - 1))) for e1 in range((min(11, n + 1) + 6) // 7) for e2 in range(min(7, min(11, n + 1) - 7 * e1))))) if n < 2 * L else 0)
def u1(n: Nat) -> Real:
    return T1(n // b * SL + (P1 + 2 * (n % b) + 1) + 1) if n < 2 * L else 0
def s1(n: Nat) -> Real:
    return 2 * (T1(n // b * SL + (P1 + 2 * (n % b)) + 1) + near(n % b, n % b) * u1(n)) if n < 3 * L else 0
@table(3 * L + 6)
def r1(n: Nat) -> Real:
    return (Y * r0(n) if n < 2 * L + 6 else 0) + sum(Y0 * ca(((n + 6) - d), d) * u1((n + 6) - d) + cb(((n + 6) - d), d) * s1((n + 6) - d) for d in range(min(11, (n + 6) + 1)))
@table(P1, P2, span(1))
def F1(p: Nat, q: Nat, M: Nat) -> Real:
    return sum(V2(q, j) * T1((M * c + j) * SL + (P1 + 2 * b + p) + 1) for j in range(min(c, 2 * B - M * c)))
@table(P1, (span(1) + 1) * c)
def A1(p: Nat, J: Nat) -> Real:
    return sum(low1(p, l) * u1(J * b + l) for l in range(b)) + (0 if J == 0 else sum(high1(p, l) * u1((J - 1) * b + l) for l in range(b)))
@table(P1, P2, span(1) + 1)
def K1(p: Nat, q: Nat, J: Nat) -> Real:
    return sum(H2(q, l) * (A1(p, J * c + l + 1 - c) if c <= J * c + l + 1 else 0) for l in range(P2))
def FA1(j: Nat, p: Nat, q: Nat, M: Nat) -> Real:
    return F1(p, q, M) if j == 1 else FA0(j, p, q, M)
def KA1(j: Nat, p: Nat, q: Nat, M: Nat) -> Real:
    return K1(p, q, M) if j == 1 else KA0(j, p, q, M)

# Left out here: 577 repetitive lines, which define G2, E2, T2, u2, s2, r2, F2, A2, K2, FA2, KA2, G3 and more.

@table(0, P2, span(16) + 1)
def K16(p: Nat, q: Nat, J: Nat) -> Real:
    return sum(H2(q, l) * (A16(p, J * c + l + 1 - c) if c <= J * c + l + 1 else 0) for l in range(P2))
# Left out here: 551 repetitive lines, which define FA16, KA16, G17, E17, T17, u17, s17, r17, F17, A17, K17, FA17 and more.

# The words are small, the last residual is small, and the values at z = -1 and 1 are close to the ones written here.
def U(k: Nat, n: Nat) -> Real:
    return (u0(n) if k == 0 else u1(n) if k == 1 else u2(n) if k == 2 else u3(n) if k == 3 else u4(n) if k == 4 else u5(n) if k == 5 else u6(n) if k == 6 else u7(n) if k == 7 else u8(n) if k == 8 else u9(n) if k == 9 else u10(n) if k == 10 else u11(n) if k == 11 else u12(n) if k == 12 else u13(n) if k == 13 else u14(n) if k == 14 else u15(n) if k == 15 else u16(n) if k == 16 else u17(n) if k == 17 else u18(n) if k == 18 else u19(n) if k == 19 else u20(n) if k == 20 else u21(n) if k == 21 else u22(n) if k == 22 else u23(n) if k == 23 else u24(n) if k == 24 else u25(n) if k == 25 else u26(n) if k == 26 else u27(n) if k == 27 else u28(n) if k == 28 else u29(n) if k == 29 else u30(n) if k == 30 else real(0))
@table(31)
def word(n: Nat) -> Real:
    return (133797390302670911242151…(1750 characters) if n == 0 else 134140248130153981856889…(1701 characters) if n == 1 else 179976868753485037456972…(1701 characters) if n == 2 else 167064219384622964593119…(1701 characters) if n == 3 else 142261160639366809835814…(1701 characters) if n == 4 else 104930341334102484739940…(1701 characters) if n == 5 else 108108565786254534890114…(1701 characters) if n == 6 else 126427817070398967411683…(1701 characters) if n == 7 else 199054334164831221152469…(1701 characters) if n == 8 else 175793296683119909407481…(1701 characters) if n == 9 else 706934496111558935707625…(1699 characters) if n == 10 else 244050427712912417039209…(1701 characters) if n == 11 else 267599753751770176514183…(1701 characters) if n == 12 else 446310190992265770984008…(1700 characters) if n == 13 else 183834850304520286579114…(1701 char… (the rest is unrolled code or a table)
@table(31)
def excess(k: Nat) -> Real:
    return sum(U(k, n) * newton(n % 6, -31) for n in range((k + 1) * L)) - word(k)
@table(32)
def miss(k: Nat) -> Real:
    return 0 if k == 0 else Y * miss(k - 1) + excess(k - 1)
@table(31)
def excess1(k: Nat) -> Real:
    return sum(U(k, n) * newton(n % 6, 31) for n in range((k + 1) * L)) - (Y0 if k == 0 else 0)
@table(32)
def miss1(k: Nat) -> Real:
    return 0 if k == 0 else Y * miss1(k - 1) + excess1(k - 1)
assert all(abs(U(k, n)) <= 2 * Y0 for k in range(31) for n in range((k + 1) * L))
assert all(abs(r30(n)) * Y <= real(2) ** 64 * scale * Y0 * Y0 for n in range(32 * L + 6))
assert abs(miss(31)) * Y <= Y0
assert abs(miss1(31)) * Y <= Y0
```

The certificate's arrays, by value or by size: limb: 2058 × 92; toom1: 5 × 95 × 48 × 14; toom2: 4 × 77 × 77 × 9.

## Proof

Comments that start with `-->` or `/->` are Lean's own output: what is new in the first goal and its hypotheses before the next tactic, apart from very long entries. In them, … is a subterm that hasn't changed since that goal or hypothesis was last shown.

```lean
/-! ## Basic tools: radial integrals, compact supports, the Coulomb kernel as a Gram kernel, scaling -/
noncomputable section
namespace TF
open MeasureTheory Set Filter Topology Real
open scoped ENNReal

abbrev Conf (N : ℕ) := Fin N → Space
abbrev ev (k : Fin 3) : Space := EuclideanSpace.single k 1

lemma radial (f : ℝ → ℝ) : ∫ x : Space, f ‖x‖ = 4 * π * ∫ r in Ioi 0, r ^ 2 * f r := by
  rw [integral_fun_norm_addHaar]
  simp only [finrank_euclideanSpace, Fintype.card_fin, Measure.real, EuclideanSpace.volume_ball_fin_three]
  simp
  rw [ENNReal.toReal_ofReal (by positivity)]
  ring

lemma radial_int (f : ℝ → ℝ) :
    Integrable (fun x : Space => f ‖x‖) ↔ IntegrableOn (fun r => r ^ 2 * f r) (Ioi 0) := by
  rw [integrable_fun_norm_addHaar]
  simp

lemma radial_ball (f : ℝ → ℝ) {R : ℝ} (hR : 0 ≤ R) :
    ∫ x in Metric.closedBall (0 : Space) R, f ‖x‖ = 4 * π * ∫ r in 0..R, r ^ 2 * f r := by
  rw [← integral_indicator Metric.isClosed_closedBall.measurableSet, intervalIntegral.integral_of_le hR,
    ← Ioi_inter_Iic, ← setIntegral_indicator measurableSet_Iic]
  --> ⊢ ∫ (x : Space), (Metric.closedBall 0 R).indicator (fun x => f ‖x‖) x = 4 * π * ∫ (x : ℝ) in Ioi 0, (Iic R).indicator (fun x => x ^ 2 * f x) x ∂volume
  have := radial ((Iic R).indicator f)
  --> this : ∫ (x : Space), (Iic R).indicator f ‖x‖ = 4 * π * ∫ (r : ℝ) in Ioi 0, r ^ 2 * (Iic R).indicator f r
  simpa [indicator] using this

lemma locInt_inv : LocallyIntegrable (fun x : Space => 1 / ‖x‖) := by
  refine locallyIntegrable_of_norm_le_rpow (C := 1) (α := 1) (by simp) (by simp) (ae_of_all _ fun x => ?_)
    (Measurable.aestronglyMeasurable (by fun_prop))
  simp [Real.rpow_neg_one]

/-- Continuous with compact support. -/
structure CC {X F : Type*} [TopologicalSpace X] [TopologicalSpace F] [Zero F] (f : X → F) : Prop where
  c : Continuous f
  s : HasCompactSupport f

section
variable {X Y F G : Type*} [TopologicalSpace X] [TopologicalSpace Y] [NormedAddCommGroup F] [NormedAddCommGroup G]

lemma CC.of {f : X → F} (hf : CC f) {g : X → G} (hg : Continuous g) (h : ∀ x, f x = 0 → g x = 0) : CC g :=
  ⟨hg, hf.s.mono fun x hx h0 => hx (h x h0)⟩

lemma CC.int [MeasurableSpace X] [OpensMeasurableSpace X] {μ : Measure X} [IsFiniteMeasureOnCompacts μ]
    {f : X → F} (hf : CC f) : Integrable f μ := hf.c.integrable_of_hasCompactSupport hf.s

lemma CC.mul {f g : X → ℝ} (hf : CC f) (hg : Continuous g) : CC fun x => g x * f x :=
  hf.of (hg.mul hf.c) (by simp +contextual)

lemma CC.mulr {f g : X → ℝ} (hf : CC f) (hg : Continuous g) : CC fun x => f x * g x :=
  hf.of (hf.c.mul hg) (by simp +contextual)

lemma CC.sq {f : X → ℝ} (hf : CC f) : CC fun x => f x ^ 2 :=
  hf.of (hf.c.pow 2) (by simp +contextual)

lemma CC.nsq {f : X → F} (hf : CC f) : CC fun x => ‖f x‖ ^ 2 :=
  hf.of (hf.c.norm.pow 2) (by simp +contextual)

lemma CC.add {f g : X → F} (hf : CC f) (hg : CC g) : CC fun x => f x + g x :=
  ⟨hf.c.add hg.c, hf.s.add hg.s⟩

lemma CC.sum {ι : Type*} (s : Finset ι) {f : ι → X → F} (hf : ∀ i, CC (f i)) : CC fun x => ∑ i ∈ s, f i x := by
  classical
  induction s using Finset.induction_on with
  --> ⊢ CC fun x => ∑ i ∈ ∅, f i x
  | empty => exact ⟨continuous_const, HasCompactSupport.zero⟩
  --> a : ι;  ha : a ∉ s;  ih : CC fun x => ∑ i ∈ s, f i x  ⊢ CC fun x => ∑ i ∈ insert a s, f i x
  | insert a s ha ih => simpa [Finset.sum_insert ha] using (hf a).add ih

lemma CC.homeo {f : X → F} (hf : CC f) (e : Y ≃ₜ X) : CC fun y => f (e y) :=
  ⟨hf.c.comp e.continuous, hf.s.comp_homeomorph e⟩

lemma CC.swap {f : X × Y → F} (hf : CC f) : CC fun p : Y × X => f (p.2, p.1) :=
  hf.homeo (Homeomorph.prodComm Y X)

lemma CC.slice [T2Space Y] {f : X × Y → F} (hf : CC f) (x : X) : CC fun y => f (x, y) := by
  refine ⟨hf.c.comp (by fun_prop), HasCompactSupport.intro (hf.s.image continuous_snd) fun y hy => ?_⟩
  --> y : Y;  hy : y ∉ Prod.snd '' tsupport f  ⊢ f (x, y) = 0
  exact image_eq_zero_of_notMem_tsupport fun h => hy ⟨_, h, rfl⟩

lemma CC.integral [T2Space X] [MeasurableSpace Y] [OpensMeasurableSpace Y] {f : X × Y → ℝ} (hf : CC f)
    (μ : Measure Y) [IsFiniteMeasureOnCompacts μ] : CC fun x => ∫ y, f (x, y) ∂μ := by
  refine ⟨?_, HasCompactSupport.intro (hf.s.image continuous_fst) fun x hx => ?_⟩
  --> ⊢ Continuous[inst✝⁵, _] fun x => ∫ (y : Y), f (x, y) ∂μ
  · rw [← continuousOn_univ]
    --> ⊢ ContinuousOn (fun x => ∫ (y : Y), f (x, y) ∂μ) univ
    exact continuousOn_integral_of_compact_support (f := fun x y => f (x, y)) (hf.s.image continuous_snd)
      hf.c.continuousOn fun x y _ hy => image_eq_zero_of_notMem_tsupport fun h => hy ⟨_, h, rfl⟩
  --> x : X;  hx : x ∉ Prod.fst '' tsupport f  ⊢ ∫ (y : Y), f (x, y) ∂μ = 0
  · have : ∀ y, f (x, y) = 0 := fun y => image_eq_zero_of_notMem_tsupport fun h => hx ⟨_, h, rfl⟩
    simp [this]

lemma CC.prod [T2Space X] [T2Space Y] {f : X → ℝ} {g : Y → ℝ} (hf : CC f) (hg : CC g) :
    CC fun p : X × Y => f p.1 * g p.2 := by
  refine ⟨hf.c.fst'.mul hg.c.snd', HasCompactSupport.intro (IsCompact.prod hf.s hg.s) fun p hp => ?_⟩
  --> p : X × Y;  hp : p ∉ tsupport f ×ˢ tsupport g  ⊢ f p.1 * g p.2 = 0
  by_contra h
  --> h : ¬f p.1 * g p.2 = 0  ⊢ False
  exact hp ⟨subset_tsupport _ (left_ne_zero_of_mul h), subset_tsupport _ (right_ne_zero_of_mul h)⟩
end

/-- Smooth with compact support. -/
structure SC {X F : Type*} [NormedAddCommGroup X] [NormedSpace ℝ X] [NormedAddCommGroup F] [NormedSpace ℝ F]
    (f : X → F) : Prop where
  d : ContDiff ℝ (⊤ : ℕ∞) f
  s : HasCompactSupport f

section
variable {X F : Type*} [NormedAddCommGroup X] [NormedSpace ℝ X] [NormedAddCommGroup F] [NormedSpace ℝ F] {f : X → F}
lemma SC.cc (h : SC f) : CC f := ⟨h.d.continuous, h.s⟩
lemma SC.diff (h : SC f) : Differentiable ℝ f := h.d.differentiable (by simp)
lemma SC.der (h : SC f) (v : X) : CC fun x => fderiv ℝ f x v :=
  ⟨(h.d.continuous_fderiv (by simp)).clm_apply continuous_const, h.s.fderiv_apply ℝ v⟩
end

lemma CC.int_inv {f : Space → ℝ} (hf : CC f) : Integrable fun x => 1 / ‖x‖ * f x :=
  locInt_inv.integrable_smul_right_of_hasCompactSupport hf.c hf.s

/-- Insert one particle. -/
def ins {n : ℕ} (i : Fin (n + 1)) : Conf n × Space ≃ₜ Conf (n + 1) where
  toFun p := i.insertNth p.2 p.1
  invFun x := (fun j => x (i.succAbove j), x i)
  left_inv p := by simp
  right_inv x := Fin.insertNth_self_removeNth i x
  continuous_toFun := Continuous.finInsertNth (A := fun _ => Space) i continuous_snd continuous_fst
  continuous_invFun := by fun_prop

lemma ins_apply {n : ℕ} (i : Fin (n + 1)) (p) : ins i p = i.insertNth p.2 p.1 := rfl
@[simp] lemma ins_same {n : ℕ} (i : Fin (n + 1)) (p) : ins i p i = p.2 := by simp [ins_apply]
@[simp] lemma ins_above {n : ℕ} (i : Fin (n + 1)) (p) (j) : ins i p (i.succAbove j) = p.1 j := by simp [ins_apply]

lemma ins_mp {n : ℕ} (i : Fin (n + 1)) : MeasurePreserving (ins i) (volume.prod volume) volume :=
  (volume_preserving_piFinSuccAbove (fun _ => Space) i).symm.comp Measure.measurePreserving_swap

lemma ins_integral {n : ℕ} (i : Fin (n + 1)) {F : Conf (n + 1) → ℝ} (hF : Integrable F) :
    ∫ x, F x = ∫ z, ∫ y, F (ins i (z, y)) := by
  rw [← (ins_mp i).integral_comp (ins i).measurableEmbedding, integral_prod]
  --> ⊢ Integrable (fun x => F ((ins i) x)) (volume.prod volume)
  exact ((ins_mp i).integrable_comp_emb (ins i).measurableEmbedding).2 hF

lemma int_aux {n : ℕ} {F : Conf n × Space → ℝ} (hF : CC F) :
    Integrable (fun p => 1 / ‖p.2‖ * F p) (volume.prod volume) := by
  have : LocallyIntegrable (fun p : Conf n × Space => 1 / ‖p.2‖) (volume.prod volume) := by
    rw [locallyIntegrable_iff]
    --> ⊢ ∀ (k : Set (Conf n × Space)), IsCompact k → IntegrableOn (fun p => 1 / ‖p.2‖) k (volume.prod volume)
    intro K hK
    --> K : Set (Conf n × Space);  hK : IsCompact K
    --> ⊢ IntegrableOn (fun p => 1 / ‖p.2‖) K (volume.prod volume)
    refine IntegrableOn.mono_set ?_ (subset_prod (s := K))
    --> ⊢ IntegrableOn (fun p => 1 / ‖p.2‖) ((Prod.fst '' K) ×ˢ (Prod.snd '' K)) (volume.prod volume)
    have := isFiniteMeasure_restrict.2 ((hK.image continuous_fst).measure_lt_top (μ := volume)).ne
    --> this : IsFiniteMeasure (volume.restrict (Prod.fst '' K))
    rw [IntegrableOn, ← Measure.prod_restrict]
    --> ⊢ Integrable (fun p => 1 / ‖p.2‖) ((volume.restrict (Prod.fst '' K)).prod (volume.restrict (Prod.snd '' K)))
    exact (locInt_inv.integrableOn_isCompact (hK.image continuous_snd)).comp_snd _
  exact this.integrable_smul_right_of_hasCompactSupport hF.c hF.s

lemma int_nuc {N : ℕ} {F : Conf N → ℝ} (hF : CC F) (i : Fin N) : Integrable fun x => 1 / ‖x i‖ * F x := by
  obtain _ | n := N
  --> F : Conf 0 → ℝ;  i : Fin 0
  · exact i.elim0
  --> n : ℕ;  F : Conf (n + 1) → ℝ;  i : Fin (n + 1)
  rw [← (ins_mp i).integrable_comp_emb (ins i).measurableEmbedding]
  --> ⊢ Integrable ((fun x => 1 / ‖x i‖ * F x) ∘ ⇑(ins i)) (volume.prod volume)
  simpa [Function.comp_def] using int_aux (hF.homeo (ins i))

lemma int_pair {N : ℕ} {F : Conf N → ℝ} (hF : CC F) (i j : Fin N) :
    Integrable fun x => 1 / ‖x i - x j‖ * F x := by
  obtain _ | n := N
  --> F : Conf 0 → ℝ;  i j : Fin 0
  · exact i.elim0
  --> n : ℕ;  F : Conf (n + 1) → ℝ;  i j : Fin (n + 1)
  by_cases h : j = i
  --> h : j = i
  · simp [h]
  --> h : ¬j = i
  obtain ⟨j, rfl⟩ := Fin.exists_succAbove_eq h
  --> j : Fin n;  h : ¬i.succAbove j = i
  --> ⊢ Integrable (fun x => 1 / ‖x i - x (i.succAbove j)‖ * F x) volume
  let e : Conf n × Space ≃ₜ Conf n × Space :=
    ⟨⟨fun p => (p.1, p.2 + p.1 j), fun p => (p.1, p.2 - p.1 j), fun p => by simp, fun p => by simp⟩,
      by fun_prop, by fun_prop⟩
  have he : MeasurePreserving e (volume.prod volume) (volume.prod volume) :=
    (MeasurePreserving.id volume).skew_product (g := fun (z : Conf n) (y : Space) => y + z j) (by fun_prop)
      (ae_of_all _ fun z => map_add_right_eq_self _ _)
  rw [← (ins_mp i).integrable_comp_emb (ins i).measurableEmbedding, ← he.integrable_comp_emb e.measurableEmbedding]
  --> ⊢ Integrable (((fun x => 1 / ‖x i - x (i.succAbove j)‖ * F x) ∘ ⇑(ins i)) ∘ ⇑e) (volume.prod volume)
  simpa [Function.comp_def, e] using int_aux ((hF.homeo (ins i)).homeo e)

lemma ae_distinct (N : ℕ) : ∀ᵐ x : Conf N, ∀ i j, i ≠ j → x i ≠ x j := by
  simp only [ae_all_iff]
  intro i j h
  have := Measure.addHaar_submodule (volume : Measure (Conf N))
    (LinearMap.eqLocus (LinearMap.proj (R := ℝ) (φ := fun _ => Space) i) (LinearMap.proj j)) (by
      intro h1
      have := Submodule.eq_top_iff'.1 h1 (Pi.single i (ev 0))
      simp [h.symm] at this)
  rw [ae_iff]
  simp only [ne_eq, not_not]
  exact this

def rep {N : ℕ} (x : Conf N) : ℝ := ∑ i, ∑ j ∈ Finset.Iio i, 1 / ‖x i - x j‖
def att {N : ℕ} (x : Conf N) : ℝ := ∑ i, 1 / ‖x i‖

lemma rep_nonneg {N : ℕ} (x : Conf N) : 0 ≤ rep x := by unfold rep; /-> ⊢ 0 ≤ ∑ i, ∑ j < i, 1 / ‖x i - x j‖ -/ positivity

lemma int_rep {N : ℕ} {F : Conf N → ℝ} (hF : CC F) : Integrable fun x => rep x * F x := by
  simp only [rep, Finset.sum_mul]
  --> ⊢ Integrable (fun x => ∑ x_1, ∑ i < x_1, 1 / ‖x x_1 - x i‖ * F x) volume
  exact integrable_finsetSum _ fun i _ => integrable_finsetSum _ fun j _ => int_pair hF i j

lemma int_att {N : ℕ} {F : Conf N → ℝ} (hF : CC F) : Integrable fun x => att x * F x := by
  simp only [att, Finset.sum_mul]
  --> ⊢ Integrable (fun x => ∑ i, 1 / ‖x i‖ * F x) volume
  exact integrable_finsetSum _ fun i _ => int_nuc hF i

lemma cc_kinetic {N : ℕ} {ψ : Conf N → ℝ} (h : SC ψ) : CC (kinetic ψ) :=
  CC.sum _ fun _ => CC.sum _ fun _ => (h.der _).sq.mulr continuous_const

def Anti {N : ℕ} {F : Type*} [Neg F] (up : ℕ) (ψ : Conf N → F) : Prop :=
  ∀ i j : Fin N, i ≠ j → (i.val < up ↔ j.val < up) → ∀ x, ψ (x ∘ Equiv.swap i j) = -ψ x

/-- The energy bound, after lengths are measured in units of `1 / l`. -/
def EA (N up : ℕ) (l E : ℝ) : Prop := ∀ ψ : Conf N → ℝ, SC ψ → Anti up ψ →
  E * ∫ x, ψ x ^ 2 ≤ l ^ 2 * (∫ x, kinetic ψ x) + l * ((∫ x, rep x * ψ x ^ 2) - N * ∫ x, att x * ψ x ^ 2)

lemma EA.scale {N up : ℕ} {l E m : ℝ} (h : EA N up l E) (hm : 0 < m) : EA N up (l * m) E := by
  intro ψ hψ ha
  --> ψ : Conf N → ℝ;  hψ : SC ψ;  ha : Anti up ψ
  --> ⊢ E * ∫ (x : Conf N), ψ x ^ 2 ≤ ((l * m) ^ 2 * ∫ (x : Fin N → Space), kinetic ψ x) + l * m * ((∫ (x : Conf N), rep x * ψ x ^ 2) - ↑N * ∫ (x : Conf N), att x * ψ x ^ 2)
  have h1 := h (fun x => ψ (m • x)) ⟨hψ.d.comp (contDiff_const_smul m), hψ.s.comp_smul hm.ne'⟩
    (fun i j hij hs x => ha i j hij hs (m • x))
  --> h1 : E * ∫ (x : Conf N), ψ (m • x) ^ 2 ≤ (l ^ 2 * ∫ (x : Fin N → Space), kinetic (fun x => ψ (m • x)) x) + l * ((∫ (x : Conf N), rep x * ψ (m • x) ^ 2) - ↑N * ∫ (x : Conf N), att x * ψ (m • x) ^ 2)
  obtain ⟨c, hc, hI⟩ : ∃ c : ℝ, 0 < c ∧ ∀ f : Conf N → ℝ, ∫ x, f (m • x) = c * ∫ x, f x :=
    ⟨_, by positivity, fun f => Measure.integral_comp_smul volume f m⟩
  have e1 : ∀ x, kinetic (fun x => ψ (m • x)) x = m ^ 2 * kinetic ψ (m • x) := by
    intro x
    --> x : Fin N → Space
    simp only [kinetic, fderiv_comp_smul, Finset.mul_sum]
    --> ⊢ ∑ x_1, ∑ x_2, (m • fderiv ℝ ψ (m • x)) (Pi.single x_1 (EuclideanSpace.single x_2 1)) ^ 2 / 2 = ∑ x_1, ∑ i, m ^ 2 * ((fderiv ℝ ψ (m • x)) (Pi.single x_1 (EuclideanSpace.single i 1)) ^ 2 / 2)
    simp [mul_pow, mul_div_assoc]
  have e2 : ∀ x : Conf N, rep x * ψ (m • x) ^ 2 = m * (rep (m • x) * ψ (m • x) ^ 2) := by
    intro x
    --> x : Conf N
    simp only [rep, ← mul_assoc, Finset.mul_sum, Pi.smul_apply, ← smul_sub, norm_smul, norm_of_nonneg hm.le]
    --> ⊢ (∑ i, ∑ j < i, 1 / ‖x i - x j‖) * ψ (m • x) ^ 2 = (∑ x_1, ∑ i < x_1, m * (1 / (m * ‖x x_1 - x i‖))) * ψ (m • x) ^ 2
    congr! 3
    --> x✝¹ : Fin N;  a✝¹ : x✝¹ ∈ Finset.univ;  x✝ : Fin N;  a✝ : x✝ ∈ Finset.Iio x✝¹
    --> ⊢ 1 / ‖x x✝¹ - x x✝‖ = m * (1 / (m * ‖x x✝¹ - x x✝‖))
    field_simp
  have e3 : ∀ x : Conf N, att x * ψ (m • x) ^ 2 = m * (att (m • x) * ψ (m • x) ^ 2) := by
    intro x
    --> x : Conf N
    simp only [att, ← mul_assoc, Finset.mul_sum, Pi.smul_apply, ← smul_sub, norm_smul, norm_of_nonneg hm.le]
    --> ⊢ (∑ i, 1 / ‖x i‖) * ψ (m • x) ^ 2 = (∑ i, m * (1 / (m * ‖x i‖))) * ψ (m • x) ^ 2
    congr! 2
    --> x✝ : Fin N;  a✝ : x✝ ∈ Finset.univ  ⊢ 1 / ‖x x✝‖ = m * (1 / (m * ‖x x✝‖))
    field_simp
  simp only [e1, e2, e3, integral_const_mul] at h1
  --> h1 : E * ∫ (x : Conf N), ψ (m • x) ^ 2 ≤ l ^ 2 * (m ^ 2 * ∫ (a : Fin N → Space), kinetic ψ (m • a)) + l * ((m * ∫ (a : Conf N), rep (m • a) * ψ (m • a) ^ 2) - ↑N * (m * ∫ (a : Conf N), att (m • a) * ψ (m • a) ^ 2))
  rw [hI (fun x => ψ x ^ 2), hI (kinetic ψ), hI (fun x => rep x * ψ x ^ 2), hI (fun x => att x * ψ x ^ 2)] at h1
  --> h1 : E * (c * ∫ (x : Conf N), ψ x ^ 2) ≤ l ^ 2 * (m ^ 2 * (c * ∫ (x : Conf N), kinetic ψ x)) + l * (m * (c * ∫ (x : Conf N), rep x * ψ x ^ 2) - ↑N * (m * (c * ∫ (x : Conf N), att x * ψ x ^ 2)))
  refine le_of_mul_le_mul_left ?_ hc
  --> ⊢ c * (E * ∫ (x : Conf N), ψ x ^ 2) ≤ c * (… + …)
  linarith

lemma energy_iff (N up : ℕ) (E : ℝ) {l : ℝ} (hl : 0 < l) : EnergyAtLeast N up [((N : ℝ), 0)] E ↔ EA N up l E := by
  have e : ∀ ψ : Conf N → ℝ, SC ψ → ∫ x, (kinetic ψ x + potential [((N : ℝ), 0)] x * ψ x ^ 2) =
      1 ^ 2 * (∫ x, kinetic ψ x) + 1 * ((∫ x, rep x * ψ x ^ 2) - N * ∫ x, att x * ψ x ^ 2) := by
    intro ψ h
    --> ψ : Conf N → ℝ;  h : SC ψ
    have h1 := int_rep h.cc.sq
    --> h1 : Integrable (fun x => rep x * ψ x ^ 2) volume
    have h2 := (int_att h.cc.sq).const_mul (N : ℝ)
    --> h2 : Integrable (fun x => ↑N * (att x * ψ x ^ 2)) volume
    rw [one_pow, one_mul, one_mul, ← integral_const_mul, ← integral_sub h1 h2,
      ← integral_add (cc_kinetic h).int (by exact h1.sub h2)]
    --> ⊢ … = ∫ (a : Fin N → Space), kinetic ψ a + (rep a * ψ a ^ 2 - ↑N * (att a * ψ a ^ 2)) ∂volume
    congr! 3 with x
    --> x✝ : Fin N → Space
    --> ⊢ potential [(↑N, 0)] x✝ * ψ x✝ ^ 2 = rep x✝ * ψ x✝ ^ 2 - ↑N * (att x✝ * ψ x✝ ^ 2)
    simp [potential, rep, att, div_eq_mul_inv, ← Finset.mul_sum]
    --> ⊢ (∑ x, ∑ x_1 < x, ‖x✝ x - x✝ x_1‖⁻¹ - ↑N * ∑ i, ‖x✝ i‖⁻¹) * ψ x✝ ^ 2 = (∑ x, ∑ x_1 < x, ‖x✝ x - x✝ x_1‖⁻¹) * ψ x✝ ^ 2 - ↑N * ((∑ i, ‖x✝ i‖⁻¹) * ψ x✝ ^ 2)
    ring
  have : EnergyAtLeast N up [((N : ℝ), 0)] E ↔ EA N up 1 E :=
    ⟨fun h ψ hψ ha => e ψ hψ ▸ h ψ hψ.d hψ.s ha, fun h ψ h1 h2 ha => e ψ ⟨h1, h2⟩ ▸ h ψ ⟨h1, h2⟩ ha⟩
  rw [this]
  --> ⊢ EA N up 1 E ↔ EA N up l E
  exact ⟨fun h => by simpa using h.scale hl, fun h => by simpa [hl.ne'] using h.scale (inv_pos.2 hl)⟩

lemma eventually_cube {P : ℕ → Prop}
    (h : ∀ᶠ l : ℝ in atTop, ∀ Z : ℕ, 0 < l → (Z : ℝ) = l ^ 3 → (Z : ℝ) ^ (7 / 3 : ℝ) = l ^ 7 → P Z) :
    ∀ᶠ Z in atTop, P Z := by
  have : Tendsto (fun Z : ℕ => (Z : ℝ) ^ (1 / 3 : ℝ)) atTop atTop :=
    (tendsto_rpow_atTop (by norm_num)).comp tendsto_natCast_atTop_atTop
  filter_upwards [this.eventually h, this.eventually_gt_atTop 0] with Z h1 h2
  --> Z : ℕ
  --> h1 : ∀ (Z_1 : ℕ), 0 < ↑Z ^ (1 / 3) → ↑Z_1 = (↑Z ^ (1 / 3)) ^ 3 → ↑Z_1 ^ (7 / 3) = (↑Z ^ (1 / 3)) ^ 7 → P Z_1
  --> h2 : 0 < ↑Z ^ (1 / 3)
  refine h1 Z h2 ?_ ?_ <;> rw [← Real.rpow_natCast, ← Real.rpow_mul (by positivity)] <;> norm_num

/-- The Coulomb kernel, infinite on the diagonal. -/
def coul (x y : Space) : ℝ≥0∞ := (ENNReal.ofReal ‖x - y‖)⁻¹
def gau (x y : Space) (t : ℝ) : ℝ := exp (-(π * ‖x - y‖ ^ 2 / 4) * t ^ 2)
def gram (a : ℝ × Space) (x : Space) : ℝ := √(a.1 ^ 3) * exp (-(π * a.1 ^ 2 / 2) * ‖x - a.2‖ ^ 2)
def gramE (a : ℝ × Space) (x : Space) : ℝ≥0∞ := ENNReal.ofReal (gram a x)
abbrev gm (S : Set ℝ) : Measure (ℝ × Space) := (volume.restrict S).prod volume

lemma gram_nonneg (a x) : 0 ≤ gram a x := by unfold gram; /-> ⊢ 0 ≤ √(a.1 ^ 3) * rexp (-(π * a.1 ^ 2 / 2) * ‖x - a.2‖ ^ 2) -/ positivity

@[fun_prop] lemma meas_gramE {X : Type*} [MeasurableSpace X] {a : X → ℝ × Space} {x : X → Space}
    (ha : Measurable a) (hx : Measurable x) : Measurable fun p => gramE (a p) (x p) := by
  unfold gramE gram; /-> ⊢ Measurable fun p => ENNReal.ofReal (√((a p).1 ^ 3) * rexp (-(π * (a p).1 ^ 2 / 2) * ‖x p - (a p).2‖ ^ 2)) -/ fun_prop

@[fun_prop] lemma meas_coul {X : Type*} [MeasurableSpace X] {a x : X → Space}
    (ha : Measurable a) (hx : Measurable x) : Measurable fun p => coul (a p) (x p) := by
  unfold coul; /-> ⊢ Measurable fun p => (ENNReal.ofReal ‖a p - x p‖)⁻¹ -/ fun_prop

lemma coul_ne {x y : Space} (h : x ≠ y) : coul x y = ENNReal.ofReal (1 / ‖x - y‖) := by
  rw [coul, one_div, ENNReal.ofReal_inv_of_pos (norm_pos_iff.2 (sub_ne_zero.2 h))]

lemma gram_gau {S : Set ℝ} (hS : MeasurableSet S) (h0 : S ⊆ Ioi 0) (x y : Space) :
    ∫⁻ a, gramE a x * gramE a y ∂gm S = ∫⁻ t in S, ENNReal.ofReal (gau x y t) := by
  rw [lintegral_prod _ (by fun_prop)]
  --> ⊢ ∫⁻ (x_1 : ℝ) in S, ∫⁻ (y_1 : Space), gramE (x_1, y_1) x * gramE (x_1, y_1) y ∂volume = …
  refine setLIntegral_congr_fun hS fun t ht => ?_
  --> t : ℝ;  ht : t ∈ S
  --> ⊢ ∫⁻ (y_1 : Space), gramE (t, y_1) x * gramE (t, y_1) y ∂volume = ENNReal.ofReal (gau x y t)
  have ht : 0 < t := h0 ht
  have e : ∀ z, gram (t, z) x * gram (t, z) y =
      t ^ 3 * gau x y t * exp (-(π * t ^ 2) * ‖z - (1 / 2 : ℝ) • (x + y)‖ ^ 2) := by
    intro z
    --> z : Space
    simp only [gram, gau]
    --> ⊢ √(t ^ 3) * rexp (-(π * t ^ 2 / 2) * ‖x - z‖ ^ 2) * (√(t ^ 3) * rexp (-(π * t ^ 2 / 2) * ‖y - z‖ ^ 2)) = t ^ 3 * rexp (-(π * ‖x - y‖ ^ 2 / 4) * t ^ 2) * …
    rw [mul_mul_mul_comm, Real.mul_self_sqrt (by positivity), mul_assoc (t ^ 3), ← exp_add, ← exp_add]
    --> ⊢ t ^ 3 * rexp (-(π * t ^ 2 / 2) * ‖x - z‖ ^ 2 + -(π * t ^ 2 / 2) * ‖y - z‖ ^ 2) = t ^ 3 * rexp (-(π * ‖x - y‖ ^ 2 / 4) * t ^ 2 + -(π * t ^ 2) * ‖z - (1 / 2) • (x + y)‖ ^ 2)
    congr 2
    --> ⊢ -(π * t ^ 2 / 2) * ‖x - z‖ ^ 2 + -(π * t ^ 2 / 2) * ‖y - z‖ ^ 2 = -(π * ‖x - y‖ ^ 2 / 4) * t ^ 2 + …
    simp [EuclideanSpace.norm_sq_eq, Fin.sum_univ_three]
    ring
  have e2 : ∫ z, gram (t, z) x * gram (t, z) y = gau x y t := by
    simp only [e, integral_const_mul]
    --> ⊢ t ^ 3 * gau x y t * ∫ (a : Space), rexp (-(π * t ^ 2) * ‖a - (1 / 2) • (x + y)‖ ^ 2) = gau x y t
    rw [integral_sub_right_eq_self (fun z : Space => exp (-(π * t ^ 2) * ‖z‖ ^ 2)),
      GaussianFourier.integral_rexp_neg_mul_sq_norm (by positivity),
      show π / (π * t ^ 2) = t⁻¹ ^ (2 : ℝ) by norm_num; field_simp, ← Real.rpow_mul (by positivity)]
    --> ⊢ t ^ 3 * gau x y t * t⁻¹ ^ (2 * (↑(Module.finrank ℝ Space) / 2)) = gau x y t
    norm_num
    --> ⊢ t ^ 3 * gau x y t * (t ^ 3)⁻¹ = gau x y t
    field_simp
  simp only [gramE, ← ENNReal.ofReal_mul (gram_nonneg _ _)]
  --> ⊢ ∫⁻ (y_1 : Space), ENNReal.ofReal (gram (t, y_1) x * gram (t, y_1) y) ∂volume = ENNReal.ofReal (gau x y t)
  rw [← e2, ofReal_integral_eq_lintegral_ofReal]
  --> ⊢ Integrable (fun z => gram (t, z) x * gram (t, z) y) volume
  · exact Integrable.of_integral_ne_zero (by rw [e2]; /-> ⊢ gau x y t ≠ 0 -/ exact (exp_pos _).ne')
  --> ⊢ 0 ≤ᵐ[volume] fun z => gram (t, z) x * gram (t, z) y
  · exact ae_of_all _ fun z => mul_nonneg (gram_nonneg _ _) (gram_nonneg _ _)

lemma gau_coul (x y : Space) : ∫⁻ t in Ioi 0, ENNReal.ofReal (gau x y t) = coul x y := by
  by_cases h : x = y
  --> h : x = y
  · simp [h, gau, coul]
  --> h : ¬x = y
  have hr := norm_pos_iff.2 (sub_ne_zero.2 h)
  --> hr : 0 < ‖x - y‖
  rw [coul_ne h, ← ofReal_integral_eq_lintegral_ofReal]
  --> ⊢ ENNReal.ofReal (∫ (x_1 : ℝ) in Ioi 0, gau x y x_1) = ENNReal.ofReal (1 / ‖x - y‖)
  · unfold gau
    --> ⊢ ENNReal.ofReal (∫ (x_1 : ℝ) in Ioi 0, rexp (-(π * ‖x - y‖ ^ 2 / 4) * x_1 ^ 2)) = ENNReal.ofReal (1 / ‖x - y‖)
    rw [integral_gaussian_Ioi, show π / (π * ‖x - y‖ ^ 2 / 4) = (2 / ‖x - y‖) ^ 2 by field_simp; /-> ⊢ 4 = 2 ^ 2 -/ norm_num,
      sqrt_sq (by positivity)]
    --> ⊢ ENNReal.ofReal (2 / ‖x - y‖ / 2) = ENNReal.ofReal (1 / ‖x - y‖)
    congr 1; /-> ⊢ 2 / ‖x - y‖ / 2 = 1 / ‖x - y‖ -/ ring
  --> ⊢ Integrable (gau x y) (volume.restrict (Ioi 0))
  · exact (integrable_exp_neg_mul_sq (by positivity)).integrableOn
  --> ⊢ 0 ≤ᵐ[volume.restrict (Ioi 0)] gau x y
  · exact ae_of_all _ fun t => (exp_pos _).le

lemma gram_coul (x y : Space) : ∫⁻ a, gramE a x * gramE a y ∂gm (Ioi 0) = coul x y := by
  rw [gram_gau measurableSet_Ioi le_rfl, gau_coul]

lemma gram_one (S : Set ℝ) (μ : Measure Space) [SFinite μ] (x : Space) :
    ∫⁻ a, gramE a x * ∫⁻ y, gramE a y ∂μ ∂gm S = ∫⁻ y, ∫⁻ a, gramE a x * gramE a y ∂gm S ∂μ := by
  rw [← lintegral_lintegral_swap (by fun_prop)]
  --> ⊢ … = ∫⁻ (x_1 : ℝ × Space), ∫⁻ (y : Space), gramE x_1 x * gramE x_1 y ∂μ ∂gm S
  exact lintegral_congr fun a => (lintegral_const_mul _ (by fun_prop)).symm

lemma meas_gram_int (μ : Measure Space) [SFinite μ] : Measurable fun a => ∫⁻ y, gramE a y ∂μ :=
  Measurable.lintegral_prod_right (by fun_prop)

lemma gram_two (S : Set ℝ) (μ : Measure Space) [SFinite μ] :
    ∫⁻ a, (∫⁻ y, gramE a y ∂μ) ^ 2 ∂gm S = ∫⁻ x, ∫⁻ y, ∫⁻ a, gramE a x * gramE a y ∂gm S ∂μ ∂μ := by
  simp only [← gram_one]
  --> ⊢ … = ∫⁻ (x : Space), ∫⁻ (a : ℝ × Space), gramE a x * ∫⁻ (y : Space), gramE a y ∂μ ∂gm S ∂μ
  rw [← lintegral_lintegral_swap]
  --> ⊢ … = ∫⁻ (x : ℝ × Space), ∫⁻ (y : Space), gramE x y * ∫⁻ (y : Space), gramE x y ∂μ ∂μ ∂gm S
  · exact lintegral_congr fun a => by rw [lintegral_mul_const _ (by fun_prop), sq]
  --> ⊢ AEMeasurable (Function.uncurry fun a x => gramE a x * ∫⁻ (y : Space), gramE a y ∂μ) ((gm S).prod μ)
  · exact (Measurable.mul (by fun_prop) ((meas_gram_int μ).comp measurable_fst)).aemeasurable

lemma sum_offdiag {N : ℕ} {R : Type*} [CommSemiring R] (f : Fin N → Fin N → R) (h : ∀ i j, f i j = f j i) :
    ∑ i, ∑ j ∈ Finset.univ.erase i, f i j = 2 * ∑ i, ∑ j ∈ Finset.Iio i, f i j := by
  have : ∑ i, ∑ j ∈ Finset.Iio i, f i j = ∑ i, ∑ j ∈ Finset.Ioi i, f i j := by
    rw [Finset.sum_comm' (t' := Finset.univ) (s' := fun i => Finset.Ioi i) (by simp)]
    --> ⊢ ∑ y, ∑ x > y, f x y = ∑ i, ∑ j > i, f i j
    simp only [h]
  rw [two_mul]
  --> ⊢ ∑ i, ∑ j ∈ Finset.univ.erase i, f i j = ∑ i, ∑ j < i, f i j + ∑ i, ∑ j < i, f i j
  nth_rw 1 [this]
  --> ⊢ ∑ i, ∑ j ∈ Finset.univ.erase i, f i j = ∑ i, ∑ j > i, f i j + ∑ i, ∑ j < i, f i j
  rw [← Finset.sum_add_distrib]
  --> ⊢ ∑ i, ∑ j ∈ Finset.univ.erase i, f i j = ∑ x, (∑ j > x, f x j + ∑ j < x, f x j)
  refine Finset.sum_congr rfl fun i _ => ?_
  --> i : Fin N;  x✝ : i ∈ Finset.univ
  --> ⊢ ∑ j ∈ Finset.univ.erase i, f i j = ∑ j > i, f i j + ∑ j < i, f i j
  rw [← Finset.sum_union (Finset.disjoint_Ioi_Iio i)]
  --> ⊢ ∑ j ∈ Finset.univ.erase i, f i j = ∑ x ∈ Finset.Ioi i ∪ Finset.Iio i, f i x
  congr 1
  --> ⊢ Finset.univ.erase i = Finset.Ioi i ∪ Finset.Iio i
  ext j
  --> j : Fin N  ⊢ j ∈ Finset.univ.erase i ↔ j ∈ Finset.Ioi i ∪ Finset.Iio i
  simp
  --> ⊢ ¬j = i ↔ ¬i = j
  omega

lemma rep_coul {N : ℕ} {x : Conf N} (h : ∀ i j, i ≠ j → x i ≠ x j) :
    ∑ i, ∑ j ∈ Finset.univ.erase i, coul (x i) (x j) = ENNReal.ofReal (2 * rep x) := by
  rw [rep, ← sum_offdiag (fun i j => 1 / ‖x i - x j‖) (by simp [norm_sub_rev]),
    ENNReal.ofReal_sum_of_nonneg (fun _ _ => by positivity)]
  --> ⊢ … = ∑ i, ENNReal.ofReal (∑ j ∈ Finset.univ.erase i, 1 / ‖x i - x j‖)
  refine Finset.sum_congr rfl fun i _ => ?_
  --> i : Fin N;  x✝ : i ∈ Finset.univ
  --> ⊢ ∑ j ∈ Finset.univ.erase i, coul (x i) (x j) = ENNReal.ofReal (∑ j ∈ Finset.univ.erase i, 1 / ‖x i - x j‖)
  rw [ENNReal.ofReal_sum_of_nonneg (fun _ _ => by positivity)]
  --> ⊢ ∑ j ∈ Finset.univ.erase i, coul (x i) (x j) = ∑ i_1 ∈ Finset.univ.erase i, ENNReal.ofReal (1 / ‖x i - x i_1‖)
  exact Finset.sum_congr rfl fun j hj => coul_ne (h i j (Finset.ne_of_mem_erase hj).symm)

end TF
end
/-! ## The Pauli principle, and local inequalities for the one-body densities -/
noncomputable section
namespace TF
open MeasureTheory Set Filter Topology Real

lemma ins_update {n : ℕ} (i : Fin (n + 1)) (z : Conf n) (y : Space) :
    ins i (z, y) = Function.update (ins i (z, 0)) i y := by
  simp [ins_apply]

lemma pauli_one {n : ℕ} {ψ : Conf (n + 1) → ℝ} (hψ : CC ψ) (I : Finset (Fin (n + 1)))
    (ha : ∀ i ∈ I, ∀ j ∈ I, i ≠ j → ∀ x, ψ (x ∘ Equiv.swap i j) = -ψ x) {g : Space → ℝ} (hg : CC g) :
    ∑ i ∈ I, ∫ z, (∫ y, g y * ψ (ins i (z, y))) ^ 2 ≤ (∫ x, ψ x ^ 2) * ∫ y, g y ^ 2 := by
  let a (i : Fin (n + 1)) (z : Conf n) := ∫ y, g y * ψ (ins i (z, y))
  have ca i : CC (a i) := ((hψ.homeo (ins i)).mul hg.c.snd').integral volume
  let P i (x : Conf (n + 1)) := a i ((ins i).symm x).1 * g ((ins i).symm x).2
  have cP i : CC (P i) := ((ca i).prod hg).homeo (ins i).symm
  have hP i z y : P i (ins i (z, y)) = a i z * g y := by simp [P]
  have hP' i x : P i x = (∫ y, g y * ψ (Function.update x i y)) * g (x i) := by
    simp only [← Fin.insertNth_removeNth]; /-> ⊢ P i x = (∫ (y : Space), g y * ψ (i.insertNth y (i.removeNth x))) * g (x i) -/ rfl
  have key i {F : Conf (n + 1) → ℝ} (hF : Continuous F) :
      ∫ x, P i x * F x = ∫ z, a i z * ∫ y, g y * F (ins i (z, y)) := by
    rw [ins_integral i ((cP i).mulr hF).int]
    --> ⊢ ∫ (z : Conf n) (y : Space), P i ((ins i) (z, y)) * F ((ins i) (z, y)) = …
    simp only [hP, mul_assoc, integral_const_mul]
  have k1 i : ∫ x, P i x * ψ x = ∫ z, a i z ^ 2 := by rw [key i hψ.c]; /-> ⊢ ∫ (z : Conf n), a i z * ∫ (y : Space), g y * ψ ((ins i) (z, y)) = ∫ (z : Conf n), a i z ^ 2 -/ simp only [sq, a]
  have k2 i : ∫ x, P i x * P i x = (∫ z, a i z ^ 2) * ∫ y, g y ^ 2 := by
    rw [key i (cP i).c, ← integral_mul_const]
    --> ⊢ ∫ (z : Conf n), a i z * ∫ (y : Space), g y * P i ((ins i) (z, y)) = ∫ (a_1 : Conf n), a i a_1 ^ 2 * ∫ (y : Space), g y ^ 2
    simp only [hP, ← integral_const_mul]
    --> ⊢ ∫ (z : Conf n) (a_1 : Space), a i z * (g a_1 * (a i z * g a_1)) = ∫ (a_1 : Conf n) (a_2 : Space), a i a_1 ^ 2 * g a_2 ^ 2
    congr! 4; /-> x✝¹ : Conf n;  x✝ : Space  ⊢ a i x✝¹ * (g x✝ * (a i x✝¹ * g x✝)) = a i x✝¹ ^ 2 * g x✝ ^ 2 -/ ring
  have k3 : ∀ i ∈ I, ∀ j ∈ I, j ≠ i → ∫ x, P i x * P j x = 0 := by
    intro i hi j hj hij
    --> i : Fin (n + 1);  hi : i ∈ I;  j : Fin (n + 1);  hj : j ∈ I;  hij : j ≠ i
    rw [key i (cP j).c]
    --> ⊢ ∫ (z : Conf n), a i z * ∫ (y : Space), g y * P j ((ins i) (z, y)) = 0
    suffices h : ∀ x, ∫ y, g y * P j (Function.update x i y) = 0 by
      --> h : ∀ (x : Fin (n + 1) → Space), ∫ (y : Space), g y * P j (Function.update x i y) = 0
      have := fun z => h (ins i (z, 0))
      --> this : ∀ (z : Conf n), ∫ (y : Space), g y * P j (Function.update ((ins i) (z, 0)) i y) = 0
      simp only [← ins_update] at this
      --> this : ∀ (z : Conf n), ∫ (y : Space), g y * P j ((ins i) (z, y)) = 0
      simp [this]
    intro x
    --> x : Fin (n + 1) → Space
    let F (y w : Space) := g y * g w * ψ (Function.update (Function.update x i y) j w)
    have cF : CC (Function.uncurry F) := (hg.prod hg).mulr (hψ.c.comp (by fun_prop))
    have aF y w : F y w = -F w y := by
      have := ha i hi j hj hij.symm (Function.update (Function.update x i w) j y)
      --> this : ψ (Function.update (Function.update x i w) j y ∘ ⇑(Equiv.swap i j)) = -ψ (Function.update (Function.update x i w) j y)
      have e : Function.update (Function.update x i w) j y ∘ Equiv.swap i j =
          Function.update (Function.update x i y) j w := by
        funext l
        --> l : Fin (n + 1)  ⊢ (… ∘ ⇑(Equiv.swap i j)) l = Function.update (Function.update x i y) j w l
        simp only [Function.comp, Function.update_apply, Equiv.swap_apply_def]
        --> ⊢ (if (if l = i then j else if l = j then i else l) = j then y else if (if l = i then j else if l = j then i else l) = i then w else x (if l = i then j else if l = j then i else l)) = if l = j then w else if l = i then y else x l
        grind
      simp only [F, ← e, this]; /-> ⊢ g y * g w * -ψ (Function.update (Function.update x i w) j y) = -(g w * g y * ψ (Function.update (Function.update x i w) j y)) -/ ring
    have h0 : ∫ y, ∫ w, F y w = -∫ w, ∫ y, F w y := by
      conv_lhs => rw [integral_integral_swap cF.int]
      --> ⊢ ∫ (y : Space), ∫ (x : Space), F x y ∂volume ∂volume = -∫ (w : Space) (y : Space), F w y
      simp only [← integral_neg, ← aF]
    have : ∫ y, g y * P j (Function.update x i y) = (∫ y, ∫ w, F y w) * g (x j) := by
      simp only [hP', Function.update_of_ne hij, ← integral_mul_const, ← integral_const_mul, F, mul_assoc]
    rw [this, show ∫ y, ∫ w, F y w = 0 by linarith, zero_mul]
  let Q x := ∑ i ∈ I, P i x
  have cQ : CC Q := CC.sum _ cP
  change ∑ i ∈ I, ∫ z, a i z ^ 2 ≤ _
  --> ⊢ ∑ i ∈ I, ∫ (z : Conf n), a i z ^ 2 ≤ (∫ (x : Conf (n + 1)), ψ x ^ 2) * ∫ (y : Space), g y ^ 2
  have q1 : ∫ x, Q x * ψ x = ∑ i ∈ I, ∫ z, a i z ^ 2 := by
    simp only [Q, Finset.sum_mul]
    --> ⊢ ∫ (x : Conf (n + 1)), ∑ i ∈ I, P i x * ψ x = ∑ i ∈ I, ∫ (z : Conf n), a i z ^ 2
    rw [integral_finsetSum _ fun i _ => ((cP i).mulr hψ.c).int]
    --> ⊢ ∑ i ∈ I, ∫ (a : Conf (n + 1)), P i a * ψ a ∂volume = ∑ i ∈ I, ∫ (z : Conf n), a i z ^ 2
    simp only [k1]
  have q2 : ∫ x, Q x * Q x = (∑ i ∈ I, ∫ z, a i z ^ 2) * ∫ y, g y ^ 2 := by
    change ∫ x, (∑ i ∈ I, P i x) * Q x = _
    --> ⊢ ∫ (x : Conf (n + 1)), (∑ i ∈ I, P i x) * Q x = (∑ i ∈ I, ∫ (z : Conf n), a i z ^ 2) * ∫ (y : Space), g y ^ 2
    simp only [Finset.sum_mul]
    --> ⊢ ∫ (x : Conf (n + 1)), ∑ i ∈ I, P i x * Q x = ∑ i ∈ I, (∫ (z : Conf n), a i z ^ 2) * ∫ (y : Space), g y ^ 2
    rw [integral_finsetSum _ fun i _ => ((cP i).mulr cQ.c).int]
    --> ⊢ ∑ i ∈ I, ∫ (a : Conf (n + 1)), P i a * Q a ∂volume = …
    refine Finset.sum_congr rfl fun i hi => ?_
    --> i : Fin (n + 1);  hi : i ∈ I
    --> ⊢ ∫ (a : Conf (n + 1)), P i a * Q a ∂volume = (∫ (z : Conf n), a i z ^ 2) * ∫ (y : Space), g y ^ 2
    simp only [Q, Finset.mul_sum]
    --> ⊢ ∫ (a : Conf (n + 1)), ∑ i_1 ∈ I, P i a * P i_1 a ∂volume = …
    rw [integral_finsetSum _ fun j _ => ((cP i).mulr (cP j).c).int, Finset.sum_eq_single_of_mem i hi (k3 i hi), k2]
  generalize ∑ i ∈ I, ∫ z, a i z ^ 2 = S at *
  --> S : ℝ;  q1 : ∫ (x : Conf (n + 1)), Q x * ψ x = S
  --> q2 : ∫ (x : Conf (n + 1)), Q x * Q x = S * ∫ (y : Space), g y ^ 2
  --> ⊢ S ≤ (∫ (x : Conf (n + 1)), ψ x ^ 2) * ∫ (y : Space), g y ^ 2
  have q (c : ℝ) : 0 ≤ (∫ x, Q x * Q x) * (c * c) + (2 * ∫ x, Q x * ψ x) * c + ∫ x, ψ x ^ 2 := by
    have i1 := ((cQ.mulr cQ.c).int (μ := volume)).mul_const (c * c)
    --> i1 : Integrable (fun x => Q x * Q x * (c * c)) volume
    have i2 := (((cQ.mulr hψ.c).int (μ := volume)).const_mul 2).mul_const c
    --> i2 : Integrable (fun x => 2 * (Q x * ψ x) * c) volume
    rw [← integral_const_mul, ← integral_mul_const, ← integral_mul_const, ← integral_add i1 i2,
      ← integral_add (by exact i1.add i2) hψ.sq.int]
    --> ⊢ 0 ≤ ∫ (a : Conf (n + 1)), Q a * Q a * (c * c) + 2 * (Q a * ψ a) * c + ψ a ^ 2 ∂volume
    exact integral_nonneg fun x => by dsimp only [Pi.zero_apply]; /-> x : Conf (n + 1)  ⊢ 0 ≤ Q x * Q x * (c * c) + 2 * (Q x * ψ x) * c + ψ x ^ 2 -/ nlinarith [sq_nonneg (Q x * c + ψ x)]
  have := discrim_le_zero q
  --> this : discrim (∫ (x : Conf (n + 1)), Q x * Q x) (2 * ∫ (x : Conf (n + 1)), Q x * ψ x) (∫ (x : Conf (n + 1)), ψ x ^ 2) ≤ 0
  rw [q1, q2, discrim] at this
  --> this : (2 * S) ^ 2 - 4 * (S * ∫ (y : Space), g y ^ 2) * ∫ (x : Conf (n + 1)), ψ x ^ 2 ≤ 0
  have h0 : 0 ≤ (∫ x, ψ x ^ 2) * ∫ y, g y ^ 2 := by positivity
  by_contra! h
  --> h : (∫ (x : Conf (n + 1)), ψ x ^ 2) * ∫ (y : Space), g y ^ 2 < S  ⊢ False
  nlinarith [mul_pos (h0.trans_lt h) (sub_pos.2 h)]

lemma pauli {n up : ℕ} {ψ : Conf (n + 1) → ℝ} (hψ : CC ψ) (ha : Anti up ψ) {g : Space → ℝ} (hg : CC g) :
    ∑ i, ∫ z, (∫ y, g y * ψ (ins i (z, y))) ^ 2 ≤ (2 * ∫ x, ψ x ^ 2) * ∫ y, g y ^ 2 := by
  rw [← Finset.sum_filter_add_sum_filter_not _ (fun i : Fin (n + 1) => i.val < up)]
  --> ⊢ (∑ x with ↑x < up, ∫ (z : Conf n), (∫ (y : Space), g y * ψ ((ins x) (z, y))) ^ 2) + ∑ x with ¬↑x < up, ∫ (z : Conf n), (∫ (y : Space), g y * ψ ((ins x) (z, y))) ^ 2 ≤ …
  have h1 := pauli_one hψ (Finset.univ.filter fun i => i.val < up) (fun i hi j hj h => ha i j h (by grind)) hg
  --> h1 : ∑ i with ↑i < up, ∫ (z : Conf n), (∫ (y : Space), g y * ψ ((ins i) (z, y))) ^ 2 ≤ (∫ (x : Conf (n + 1)), ψ x ^ 2) * ∫ (y : Space), g y ^ 2
  have h2 := pauli_one hψ (Finset.univ.filter fun i => ¬i.val < up) (fun i hi j hj h => ha i j h (by grind)) hg
  --> h2 : ∑ i with ¬↑i < up, ∫ (z : Conf n), (∫ (y : Space), g y * ψ ((ins i) (z, y))) ^ 2 ≤ (∫ (x : Conf (n + 1)), ψ x ^ 2) * ∫ (y : Space), g y ^ 2
  linarith

def kin1 (u : Space → ℝ) (y : Space) : ℝ := ∑ k, fderiv ℝ u y (ev k) ^ 2 / 2

lemma kin1_nonneg (u y) : 0 ≤ kin1 u y := by unfold kin1; /-> ⊢ 0 ≤ ∑ k, (fderiv ℝ u y) (ev k) ^ 2 / 2 -/ positivity
lemma SC.kin {u : Space → ℝ} (h : SC u) : CC (kin1 u) := CC.sum _ fun _ => (h.der _).sq.mulr continuous_const

def wt (k : ℝ) (ξ : Space) : ℝ := max (k ^ 2 - 2 * π ^ 2 * ‖ξ‖ ^ 2) 0
/-- The semiclassical constant for one spin. -/
def c1 : ℝ := 8 * π / 15 / (√2 * π) ^ 3
lemma c1_pos : 0 < c1 := by unfold c1; positivity

lemma wt_eq {k : ℝ} (hk : 0 ≤ k) :
    wt k = (Metric.closedBall 0 (k / (√2 * π))).indicator fun ξ => k ^ 2 - (√2 * π) ^ 2 * ‖ξ‖ ^ 2 := by
  ext ξ
  --> ξ : Space
  --> ⊢ wt k ξ = (Metric.closedBall 0 (k / (√2 * π))).indicator (fun ξ => k ^ 2 - (√2 * π) ^ 2 * ‖ξ‖ ^ 2) ξ
  have hs : 0 < √2 * π := by positivity
  have e : 2 * π ^ 2 = (√2 * π) ^ 2 := by simp [mul_pow]
  simp only [wt, indicator, mem_closedBall_zero_iff, le_div_iff₀' hs, e, ← mul_pow]
  --> ⊢ max (k ^ 2 - (√2 * π * ‖ξ‖) ^ 2) 0 = if √2 * π * ‖ξ‖ ≤ k then k ^ 2 - (√2 * π * ‖ξ‖) ^ 2 else 0
  split_ifs with h
  --> h : √2 * π * ‖ξ‖ ≤ k  ⊢ max (k ^ 2 - (√2 * π * ‖ξ‖) ^ 2) 0 = k ^ 2 - (√2 * π * ‖ξ‖) ^ 2
  · exact max_eq_left (sub_nonneg.2 (by gcongr))
  --> h : ¬√2 * π * ‖ξ‖ ≤ k  ⊢ max (k ^ 2 - (√2 * π * ‖ξ‖) ^ 2) 0 = 0
  · exact max_eq_right (sub_nonpos.2 (by gcongr; /-> ⊢ k ≤ √2 * π * ‖ξ‖ -/ linarith))

lemma cc_wt {k : ℝ} (hk : 0 ≤ k) : CC (wt k) :=
  ⟨by unfold wt; fun_prop, HasCompactSupport.intro (isCompact_closedBall 0 (k / (√2 * π))) fun x hx => by
    --> ⊢ wt k x = 0
    rw [wt_eq hk, indicator_of_notMem hx]⟩

lemma integral_wt {k : ℝ} (hk : 0 ≤ k) : ∫ ξ, wt k ξ = c1 * k ^ 5 := by
  have hs : 0 < √2 * π := by positivity
  rw [wt_eq hk, integral_indicator Metric.isClosed_closedBall.measurableSet, c1]
  --> ⊢ ∫ (x : Space) in Metric.closedBall 0 (k / (√2 * π)), k ^ 2 - (√2 * π) ^ 2 * ‖x‖ ^ 2 = 8 * π / 15 / (√2 * π) ^ 3 * k ^ 5
  generalize √2 * π = s at *
  --> s : ℝ;  hs : 0 < s
  --> ⊢ ∫ (x : Space) in Metric.closedBall 0 (k / s), k ^ 2 - s ^ 2 * ‖x‖ ^ 2 = 8 * π / 15 / s ^ 3 * k ^ 5
  rw [radial_ball (fun r => k ^ 2 - s ^ 2 * r ^ 2) (by positivity)]
  --> ⊢ 4 * π * ∫ (r : ℝ) in 0..k / s, r ^ 2 * (k ^ 2 - s ^ 2 * r ^ 2) = 8 * π / 15 / s ^ 3 * k ^ 5
  simp only [show ∀ r : ℝ, r ^ 2 * (k ^ 2 - s ^ 2 * r ^ 2) = k ^ 2 * r ^ 2 - s ^ 2 * r ^ 4 from fun r => by ring]
  --> ⊢ 4 * π * ∫ (r : ℝ) in 0..k / s, k ^ 2 * r ^ 2 - s ^ 2 * r ^ 4 = 8 * π / 15 / s ^ 3 * k ^ 5
  rw [intervalIntegral.integral_sub (Continuous.intervalIntegrable (by fun_prop) _ _)
    (Continuous.intervalIntegrable (by fun_prop) _ _)]
  --> ⊢ 4 * π * ((∫ (x : ℝ) in 0..k / s, k ^ 2 * x ^ 2) - ∫ (x : ℝ) in 0..k / s, s ^ 2 * x ^ 4) = 8 * π / 15 / s ^ 3 * k ^ 5
  simp
  --> ⊢ 4 * π * (k ^ 2 * ((k / s) ^ 3 / (2 + 1)) - s ^ 2 * ((k / s) ^ 5 / (4 + 1))) = 8 * π / 15 / s ^ 3 * k ^ 5
  field_simp
  --> ⊢ 4 * k ^ 5 * (4 + 1 - (2 + 1)) * 15 = k ^ 5 * (2 + 1) * (4 + 1) * 8
  ring

open FourierTransform LineDeriv in
lemma bathtub {u : Space → ℝ} (hu : SC u) {k : ℝ} (hk : 0 ≤ k) :
    k ^ 2 * ∫ y, u y ^ 2 ≤ (∫ y, kin1 u y) + ∫ ξ, wt k ξ *
      ((∫ y, cos (-2 * π * inner ℝ y ξ) * u y) ^ 2 + (∫ y, sin (-2 * π * inner ℝ y ξ) * u y) ^ 2) := by
  obtain ⟨U, hU⟩ : ∃ U : SchwartzMap Space ℂ, ⇑U = fun y => (u y : ℂ) :=
    ⟨(hu.s.comp_left Complex.ofReal_zero).toSchwartzMap (Complex.ofRealCLM.contDiff.comp hu.d), rfl⟩
  have hi (S : SchwartzMap Space ℂ) : Integrable fun x => ‖S x‖ ^ 2 :=
    (memLp_two_iff_integrable_sq_norm S.continuous.aestronglyMeasurable).1 (S.memLp 2)
  have e0 ξ : (∫ y, cos (-2 * π * inner ℝ y ξ) * u y) ^ 2 + (∫ y, sin (-2 * π * inner ℝ y ξ) * u y) ^ 2 =
      ‖𝓕 U ξ‖ ^ 2 := by
    have hc := hu.cc.c
    --> hc : Continuous u
    have i : Integrable fun y => Complex.exp (((-2 * π * inner ℝ y ξ : ℝ) : ℂ) * Complex.I) • (u y : ℂ) :=
      (hu.cc.of (by fun_prop) (by simp +contextual)).int
    have h1 := integral_re i
    --> h1 : ∫ (x : Space), RCLike.re (Complex.exp (↑(-2 * π * inner ℝ x ξ) * Complex.I) • ↑(u x)) = RCLike.re (∫ (x : Space), Complex.exp (↑(-2 * π * inner ℝ x ξ) * Complex.I) • ↑(u x))
    have h2 := integral_im i
    --> h2 : ∫ (x : Space), RCLike.im (Complex.exp (↑(-2 * π * inner ℝ x ξ) * Complex.I) • ↑(u x)) = RCLike.im (∫ (x : Space), Complex.exp (↑(-2 * π * inner ℝ x ξ) * Complex.I) • ↑(u x))
    simp only [RCLike.re_to_complex, RCLike.im_to_complex] at h1 h2
    --> h1 : ∫ (x : Space), ….re = ….re;  h2 : ∫ (x : Space), ….im = ….im
    rw [SchwartzMap.fourier_coe, Real.fourier_eq', Complex.sq_norm, Complex.normSq_apply, hU, ← h1, ← h2]
    --> ⊢ … = ((∫ (x : Space), (Complex.exp (↑(-2 * π * inner ℝ x ξ) * Complex.I) • ↑(u x)).re) * ∫ (x : Space), (Complex.exp (↑(-2 * π * inner ℝ x ξ) * Complex.I) • ↑(u x)).re) + (∫ (x : Space), (Complex.exp (↑(-2 * π * inner ℝ x ξ) * Complex.I) • ↑(u x)).im) * ∫ (x : Space), (Complex.exp (↑(-2 * π * inner ℝ x ξ) * Complex.I) • ↑(u x)).im
    simp only [smul_eq_mul, Complex.re_mul_ofReal, Complex.im_mul_ofReal, Complex.exp_ofReal_mul_I_re,
      Complex.exp_ofReal_mul_I_im, sq]
  have e1 : ∫ y, u y ^ 2 = ∫ ξ, ‖𝓕 U ξ‖ ^ 2 := by rw [SchwartzMap.integral_norm_sq_fourier]; /-> ⊢ ∫ (y : Space), u y ^ 2 = ∫ (x : Space), ‖U x‖ ^ 2 -/ simp [hU]
  have e2 : ∫ y, kin1 u y = ∫ ξ, ∑ j, ‖𝓕 (∂_{ev j} U) ξ‖ ^ 2 / 2 := by
    unfold kin1
    --> ⊢ ∫ (y : Space), ∑ k, (fderiv ℝ u y) (ev k) ^ 2 / 2 = ∫ (ξ : Space), ∑ j, ‖(𝓕 (∂_{ev j} U)) ξ‖ ^ 2 / 2
    rw [integral_finsetSum _ fun j _ => (hi _).div_const 2,
      integral_finsetSum _ fun j _ => (hu.der _).sq.int.div_const 2]
    --> ⊢ ∑ i, ∫ (a : Space), (fderiv ℝ u a) (ev i) ^ 2 / 2 ∂volume = ∑ i, ∫ (a : Space), ‖(𝓕 (∂_{ev i} U)) a‖ ^ 2 / 2
    simp only [integral_div, SchwartzMap.integral_norm_sq_fourier, SchwartzMap.lineDerivOp_apply_eq_fderiv, hU]
    --> ⊢ ∑ x, (∫ (a : Space), (fderiv ℝ u a) (ev x) ^ 2 ∂volume) / 2 = ∑ x, (∫ (x_1 : Space), ‖(fderiv ℝ (fun y => ↑(u y)) x_1) (ev x)‖ ^ 2) / 2
    congr! 3 with j _
    --> j : Fin 3;  a✝ : j ∈ Finset.univ
    --> ⊢ (fun a => (fderiv ℝ u a) (ev j) ^ 2) = fun x => ‖(fderiv ℝ (fun y => ↑(u y)) x) (ev j)‖ ^ 2
    funext y
    --> y : Space  ⊢ (fderiv ℝ u y) (ev j) ^ 2 = ‖(fderiv ℝ (fun y => ↑(u y)) y) (ev j)‖ ^ 2
    have : HasFDerivAt (fun y => (u y : ℂ)) _ y := Complex.ofRealCLM.hasFDerivAt.comp y (hu.diff y).hasFDerivAt
    --> this : HasFDerivAt (fun y => ↑(u y)) (Complex.ofRealCLM ∘SL fderiv ℝ u y) y
    simp [this.fderiv]
  --> e2 : ∫ (y : Space), kin1 u y = ∫ (ξ : Space), ∑ j, ‖(𝓕 (∂_{ev j} U)) ξ‖ ^ 2 / 2
  have e3 ξ : ∑ j, ‖𝓕 (∂_{ev j} U) ξ‖ ^ 2 / 2 = 2 * π ^ 2 * ‖ξ‖ ^ 2 * ‖𝓕 U ξ‖ ^ 2 := by
    have hh j : ‖𝓕 (∂_{ev j} U) ξ‖ ^ 2 = 4 * π ^ 2 * ξ j ^ 2 * ‖𝓕 U ξ‖ ^ 2 := by
      have : (fun x : Space => inner ℝ x (ev j)).HasTemperateGrowth := by fun_prop
      rw [SchwartzMap.fourier_lineDerivOp_eq, smul_apply, SchwartzMap.smulLeftCLM_apply_apply this]
      --> ⊢ ‖(2 * ↑π * Complex.I) • inner ℝ ξ (ev j) • (𝓕 U) ξ‖ ^ 2 = 4 * π ^ 2 * ξ.ofLp j ^ 2 * ‖(𝓕 U) ξ‖ ^ 2
      simp [mul_pow, EuclideanSpace.inner_single_right]
      --> ⊢ 2 ^ 2 * π ^ 2 * (ξ.ofLp j ^ 2 * ‖(𝓕 U) ξ‖ ^ 2) = 4 * π ^ 2 * ξ.ofLp j ^ 2 * ‖(𝓕 U) ξ‖ ^ 2
      ring
    --> hh : ∀ (j : Fin 3), ‖(𝓕 (∂_{ev j} U)) ξ‖ ^ 2 = 4 * π ^ 2 * ξ.ofLp j ^ 2 * ‖(𝓕 U) ξ‖ ^ 2
    simp [hh, EuclideanSpace.norm_sq_eq, Fin.sum_univ_three]
    --> ⊢ 4 * π ^ 2 * ξ.ofLp 0 ^ 2 * ‖(𝓕 U) ξ‖ ^ 2 / 2 + 4 * π ^ 2 * ξ.ofLp 1 ^ 2 * ‖(𝓕 U) ξ‖ ^ 2 / 2 + 4 * π ^ 2 * ξ.ofLp 2 ^ 2 * ‖(𝓕 U) ξ‖ ^ 2 / 2 = 2 * π ^ 2 * (ξ.ofLp 0 ^ 2 + ξ.ofLp 1 ^ 2 + ξ.ofLp 2 ^ 2) * ‖(𝓕 U) ξ‖ ^ 2
    ring
  --> e3 : ∀ (ξ : Space), ∑ j, ‖(𝓕 (∂_{ev j} U)) ξ‖ ^ 2 / 2 = 2 * π ^ 2 * ‖ξ‖ ^ 2 * ‖(𝓕 U) ξ‖ ^ 2
  have i1 : Integrable fun ξ => ∑ j, ‖𝓕 (∂_{ev j} U) ξ‖ ^ 2 / 2 :=
    integrable_finsetSum _ fun j _ => (hi _).div_const 2
  --> i1 : Integrable (fun ξ => ∑ j, ‖(𝓕 (∂_{ev j} U)) ξ‖ ^ 2 / 2) volume
  have i2 : Integrable fun ξ => wt k ξ * ‖𝓕 U ξ‖ ^ 2 := ((cc_wt hk).mulr ((𝓕 U).continuous.norm.pow 2)).int
  simp only [e0]
  --> ⊢ k ^ 2 * ∫ (y : Space), u y ^ 2 ≤ (∫ (y : Space), kin1 u y) + ∫ (ξ : Space), wt k ξ * ‖(𝓕 U) ξ‖ ^ 2
  rw [e1, e2, ← integral_add i1 i2, ← integral_const_mul]
  --> ⊢ ∫ (a : Space), k ^ 2 * ‖(𝓕 U) a‖ ^ 2 ≤ ∫ (a : Space), ∑ j, ‖(𝓕 (∂_{ev j} U)) a‖ ^ 2 / 2 + wt k a * ‖(𝓕 U) a‖ ^ 2
  refine integral_mono ((hi _).const_mul _) (i1.add i2) fun ξ => ?_
  --> ξ : Space  ⊢ k ^ 2 * ‖(𝓕 U) ξ‖ ^ 2 ≤ ∑ j, ‖(𝓕 (∂_{ev j} U)) ξ‖ ^ 2 / 2 + wt k ξ * ‖(𝓕 U) ξ‖ ^ 2
  simp only [e3, ← add_mul]
  --> ⊢ k ^ 2 * ‖(𝓕 U) ξ‖ ^ 2 ≤ (2 * π ^ 2 * ‖ξ‖ ^ 2 + wt k ξ) * ‖(𝓕 U) ξ‖ ^ 2
  gcongr
  --> ⊢ k ^ 2 ≤ 2 * π ^ 2 * ‖ξ‖ ^ 2 + wt k ξ
  exact sub_le_iff_le_add'.1 (le_max_left _ _)

lemma local_bathtub {f χ : Space → ℝ} (hf : SC f) (hχ : SC χ) {k ε : ℝ} (hk : 0 ≤ k) (hε : 0 < ε) :
    k ^ 2 * ∫ y, χ y ^ 2 * f y ^ 2 ≤ (1 + ε) * (∫ y, χ y ^ 2 * kin1 f y) + (1 + 1 / ε) * (∫ y, kin1 χ y * f y ^ 2) +
      ∫ ξ, wt k ξ * ((∫ y, cos (-2 * π * inner ℝ y ξ) * χ y * f y) ^ 2 +
        (∫ y, sin (-2 * π * inner ℝ y ξ) * χ y * f y) ^ 2) := by
  have hu : SC fun y => χ y * f y := ⟨hχ.d.mul hf.d, hχ.s.mul_right⟩
  have := bathtub hu hk
  --> this : k ^ 2 * ∫ (y : Space), (χ y * f y) ^ 2 ≤ (∫ (y : Space), kin1 (fun y => χ y * f y) y) + ∫ (ξ : Space), wt k ξ * ((∫ (y : Space), cos (-2 * π * inner ℝ y ξ) * (χ y * f y)) ^ 2 + (∫ (y : Space), sin (-2 * π * inner ℝ y ξ) * (χ y * f y)) ^ 2)
  simp only [mul_pow, ← mul_assoc] at this
  --> this : k ^ 2 * ∫ (y : Space), χ y ^ 2 * f y ^ 2 ≤ … + ∫ (ξ : Space), wt k ξ * ((∫ (y : Space), cos (-2 * π * inner ℝ y ξ) * χ y * f y) ^ 2 + (∫ (y : Space), sin (-2 * π * inner ℝ y ξ) * χ y * f y) ^ 2)
  refine this.trans (add_le_add ?_ le_rfl)
  --> ⊢ ∫ (y : Space), kin1 (fun y => χ y * f y) y ≤ … + …
  have i1 := ((hχ.cc.sq.mulr hf.kin.c).int (μ := volume)).const_mul (1 + ε)
  --> i1 : Integrable (fun x => (1 + ε) * (χ x ^ 2 * kin1 f x)) volume
  have i2 := ((hf.cc.sq.mul hχ.kin.c).int (μ := volume)).const_mul (1 + 1 / ε)
  --> i2 : Integrable (fun x => (1 + 1 / ε) * (kin1 χ x * f x ^ 2)) volume
  rw [← integral_const_mul, ← integral_const_mul, ← integral_add i1 i2]
  --> ⊢ … ≤ ∫ (a : Space), (1 + ε) * (χ a ^ 2 * kin1 f a) + (1 + 1 / ε) * (kin1 χ a * f a ^ 2)
  refine integral_mono hu.kin.int (i1.add i2) fun y => ?_
  --> y : Space
  --> ⊢ kin1 (fun y => χ y * f y) y ≤ (1 + ε) * (χ y ^ 2 * kin1 f y) + (1 + 1 / ε) * (kin1 χ y * f y ^ 2)
  simp only [kin1, Finset.mul_sum, Finset.sum_mul, ← Finset.sum_add_distrib, fderiv_fun_mul (hχ.diff y) (hf.diff y)]
  --> ⊢ ∑ x, (χ y • fderiv ℝ f y + f y • fderiv ℝ χ y) (ev x) ^ 2 / 2 ≤ ∑ x, ((1 + ε) * (χ y ^ 2 * ((fderiv ℝ f y) (ev x) ^ 2 / 2)) + (1 + 1 / ε) * ((fderiv ℝ χ y) (ev x) ^ 2 / 2 * f y ^ 2))
  refine Finset.sum_le_sum fun j _ => ?_
  --> j : Fin 3;  x✝ : j ∈ Finset.univ
  --> ⊢ … (ev j) ^ 2 / 2 ≤ (1 + ε) * (χ y ^ 2 * ((fderiv ℝ f y) (ev j) ^ 2 / 2)) + (1 + 1 / ε) * ((fderiv ℝ χ y) (ev j) ^ 2 / 2 * f y ^ 2)
  have h (a b : ℝ) : (a + b) ^ 2 ≤ (1 + ε) * a ^ 2 + (1 + 1 / ε) * b ^ 2 := by
    rw [← sub_nonneg]
    --> ⊢ 0 ≤ (1 + ε) * a ^ 2 + (1 + 1 / ε) * b ^ 2 - (a + b) ^ 2
    convert (by positivity : 0 ≤ (ε * a - b) ^ 2 / ε) using 1
    --> ⊢ (1 + ε) * a ^ 2 + (1 + 1 / ε) * b ^ 2 - (a + b) ^ 2 = (ε * a - b) ^ 2 / ε
    field_simp; /-> ⊢ ε * (1 + ε) * a ^ 2 + (ε + 1) * b ^ 2 - ε * (a + b) ^ 2 = (ε * a - b) ^ 2 -/ ring
  have := h (χ y * fderiv ℝ f y (ev j)) (f y * fderiv ℝ χ y (ev j))
  --> this : (χ y * (fderiv ℝ f y) (ev j) + f y * (fderiv ℝ χ y) (ev j)) ^ 2 ≤ (1 + ε) * (χ y * (fderiv ℝ f y) (ev j)) ^ 2 + (1 + 1 / ε) * (f y * (fderiv ℝ χ y) (ev j)) ^ 2
  simp only [add_apply, smul_apply, smul_eq_mul]
  --> ⊢ (χ y * (fderiv ℝ f y) (ev j) + f y * (fderiv ℝ χ y) (ev j)) ^ 2 / 2 ≤ …
  linarith

lemma hardy {f : Space → ℝ} (hf : SC f) {r : ℝ} (hr : 0 < r) :
    ∫ y, r ^ 2 / (r ^ 2 + ‖y‖ ^ 2) ^ 2 * f y ^ 2 ≤ ∫ y, kin1 f y := by
  have hp (y : Space) : 0 < r ^ 2 + ‖y‖ ^ 2 := by positivity
  let G (j : Fin 3) (y : Space) := y j * (r ^ 2 + ‖y‖ ^ 2)⁻¹ * (f y * f y)
  have sG j : SC (G j) := ⟨((EuclideanSpace.proj (𝕜 := ℝ) j).contDiff.mul
    ((contDiff_const.add (contDiff_norm_sq ℝ)).inv fun y => (hp y).ne')).mul (hf.d.mul hf.d), hf.s.mul_left.mul_left⟩
  have z j : ∫ y, fderiv ℝ (G j) y (ev j) = 0 := by
    have := integral_mul_fderiv_eq_neg_fderiv_mul_of_integrable (μ := volume) (f := fun _ : Space => (1 : ℝ))
      (g := G j) (v := ev j) (by simp) (by simpa using ((sG j).der _).int) (by simpa using (sG j).cc.int)
      (by simp) (fun x _ => (sG j).diff x)
    --> this : ∫ (x : Space), 1 * (fderiv ℝ (G j) x) (ev j) = -∫ (x : Space), (fderiv ℝ (fun x => 1) x) (ev j) * G j x
    simpa using this
  have dG j y : fderiv ℝ (G j) y (ev j) = ((r ^ 2 + ‖y‖ ^ 2)⁻¹ - 2 * y j ^ 2 * (r ^ 2 + ‖y‖ ^ 2)⁻¹ ^ 2) * f y ^ 2 +
      2 * y j * (r ^ 2 + ‖y‖ ^ 2)⁻¹ * f y * fderiv ℝ f y (ev j) := by
    have h1 := (hasDerivAt_inv (hp y).ne').comp_hasFDerivAt y ((hasStrictFDerivAt_norm_sq y).hasFDerivAt.const_add (r ^ 2))
    --> h1 : HasFDerivAt ((fun y => y⁻¹) ∘ fun x => r ^ 2 + ‖x‖ ^ 2) (-((r ^ 2 + ‖y‖ ^ 2) ^ 2)⁻¹ • 2 • (innerSL ℝ) y) y
    have : HasFDerivAt (G j) _ y := ((EuclideanSpace.proj (𝕜 := ℝ) j).hasFDerivAt.mul h1).mul
      ((hf.diff y).hasFDerivAt.mul (hf.diff y).hasFDerivAt)
    --> this : HasFDerivAt (G j) ((⇑(EuclideanSpace.proj j) * (fun y => y⁻¹) ∘ fun x => r ^ 2 + ‖x‖ ^ 2) y • (f y • fderiv ℝ f y + f y • fderiv ℝ f y) + (f y * f y) • ((EuclideanSpace.proj j) y • -((r ^ 2 + ‖y‖ ^ 2) ^ 2)⁻¹ • 2 • (innerSL ℝ) y + ((fun y => y⁻¹) ∘ fun x => r ^ 2 + ‖x‖ ^ 2) y • EuclideanSpace.proj j)) y
    rw [this.fderiv]
    --> ⊢ ((⇑(EuclideanSpace.proj j) * (fun y => y⁻¹) ∘ fun x => r ^ 2 + ‖x‖ ^ 2) y • (f y • fderiv ℝ f y + f y • fderiv ℝ f y) + (f y * f y) • ((EuclideanSpace.proj j) y • -((r ^ 2 + ‖y‖ ^ 2) ^ 2)⁻¹ • 2 • (innerSL ℝ) y + ((fun y => y⁻¹) ∘ fun x => r ^ 2 + ‖x‖ ^ 2) y • EuclideanSpace.proj j)) (ev j) = …
    simp [EuclideanSpace.inner_single_right]
    --> ⊢ y.ofLp j * (r ^ 2 + ‖y‖ ^ 2)⁻¹ * (f y * (fderiv ℝ f y) (ev j)) + y.ofLp j * (r ^ 2 + ‖y‖ ^ 2)⁻¹ * (f y * (fderiv ℝ f y) (ev j)) + (-(f y * f y * (y.ofLp j * (((r ^ 2 + ‖y‖ ^ 2) ^ 2)⁻¹ * (2 * y.ofLp j)))) + f y * f y * (r ^ 2 + ‖y‖ ^ 2)⁻¹) = ((r ^ 2 + ‖y‖ ^ 2)⁻¹ - 2 * y.ofLp j ^ 2 * ((r ^ 2 + ‖y‖ ^ 2) ^ 2)⁻¹) * f y ^ 2 + …
    ring
  have i1 : Integrable fun y => ∑ j, fderiv ℝ (G j) y (ev j) := (CC.sum _ fun j => (sG j).der _).int
  have : ∫ y, kin1 f y = ∫ y, kin1 f y + (∑ j, fderiv ℝ (G j) y (ev j)) / 2 := by
    rw [integral_add hf.kin.int (i1.div_const 2), integral_div, integral_finsetSum _ fun j _ => ((sG j).der _).int]
    --> ⊢ ∫ (y : Space), kin1 f y = ∫ (a : Space), kin1 f a ∂volume + (∑ i, ∫ (a : Space), (fderiv ℝ (G i) a) (ev i) ∂volume) / 2
    simp [z]
  rw [this]
  --> ⊢ … ≤ ∫ (y : Space), kin1 f y + (∑ j, (fderiv ℝ (G j) y) (ev j)) / 2
  refine integral_mono_of_nonneg (ae_of_all _ fun y => by positivity) (hf.kin.int.add (i1.div_const 2))
    (ae_of_all _ fun y => ?_)
  --> y : Space  ⊢ (fun y => …) y ≤ (fun y => …) y
  simp only [dG, kin1, Fin.sum_univ_three]
  have e : (r ^ 2 + ‖y‖ ^ 2)⁻¹ * f y ^ 2 = (r ^ 2 + (y 0 ^ 2 + y 1 ^ 2 + y 2 ^ 2)) * (r ^ 2 + ‖y‖ ^ 2)⁻¹ ^ 2 * f y ^ 2 := by
    rw [show y 0 ^ 2 + y 1 ^ 2 + y 2 ^ 2 = ‖y‖ ^ 2 by simp [EuclideanSpace.norm_sq_eq, Fin.sum_univ_three]]
    --> ⊢ (r ^ 2 + ‖y‖ ^ 2)⁻¹ * f y ^ 2 = (r ^ 2 + ‖y‖ ^ 2) * (r ^ 2 + ‖y‖ ^ 2)⁻¹ ^ 2 * f y ^ 2
    field_simp
  rw [div_eq_mul_inv, ← inv_pow]
  generalize (r ^ 2 + ‖y‖ ^ 2)⁻¹ = w at *
  --> w : ℝ;  e : w * f y ^ 2 = (r ^ 2 + (y.ofLp 0 ^ 2 + y.ofLp 1 ^ 2 + y.ofLp 2 ^ 2)) * w ^ 2 * f y ^ 2
  --> ⊢ r ^ 2 * w ^ 2 * f y ^ 2 ≤ (fderiv ℝ f y) (ev 0) ^ 2 / 2 + (fderiv ℝ f y) (ev 1) ^ 2 / 2 + (fderiv ℝ f y) (ev 2) ^ 2 / 2 + ((w - 2 * y.ofLp 0 ^ 2 * w ^ 2) * f y ^ 2 + 2 * y.ofLp 0 * w * f y * (fderiv ℝ f y) (ev 0) + ((w - 2 * y.ofLp 1 ^ 2 * w ^ 2) * f y ^ 2 + 2 * y.ofLp 1 * w * f y * (fderiv ℝ f y) (ev 1)) + ((w - 2 * y.ofLp 2 ^ 2 * w ^ 2) * f y ^ 2 + 2 * y.ofLp 2 * w * f y * (fderiv ℝ f y) (ev 2))) / 2
  have s j := sq_nonneg (fderiv ℝ f y (ev j) + y j * w * f y)
  --> s : ∀ (j : Fin 3), 0 ≤ ((fderiv ℝ f y) (ev j) + y.ofLp j * w * f y) ^ 2
  linarith [s 0, s 1, s 2, sq_nonneg (r * w * f y)]

/-- What we use about the density `n` and the kinetic energy density `t` of a fermionic state. -/
structure OB (P : ℝ) (n t : Space → ℝ) : Prop where
  cn : CC n
  ct : CC t
  P0 : 0 ≤ P
  n0 : ∀ y, 0 ≤ n y
  t0 : ∀ y, 0 ≤ t y
  loc : ∀ χ : Space → ℝ, SC χ → ∀ k ε : ℝ, 0 ≤ k → 0 < ε → k ^ 2 * ∫ y, χ y ^ 2 * n y ≤
    (1 + ε) * (∫ y, χ y ^ 2 * t y) + (1 + 1 / ε) * (∫ y, kin1 χ y * n y) + c1 * k ^ 5 * (P * ∫ y, χ y ^ 2)
  hardy : ∀ r : ℝ, 0 < r → ∫ y, r ^ 2 / (r ^ 2 + ‖y‖ ^ 2) ^ 2 * n y ≤ ∫ y, t y

section
variable {Ω : Type*} [TopologicalSpace Ω] [T2Space Ω] [MeasurableSpace Ω] [OpensMeasurableSpace Ω] (μ : Measure Ω)
  [IsFiniteMeasureOnCompacts μ]

lemma fam_swap {F : Ω × Space → ℝ} (hF : CC F) {w : Space → ℝ} (hw : Continuous w) :
    ∫ y, w y * ∫ o, F (o, y) ∂μ = ∫ o, (∫ y, w y * F (o, y)) ∂μ := by
  simp only [← integral_const_mul]
  --> ⊢ ∫ (y : Space), ∫ (a : Ω), w y * F (a, y) ∂μ = ∫ (o : Ω), ∫ (y : Space), w y * F (o, y) ∂μ
  exact (integral_integral_swap_of_hasCompactSupport (f := fun o y => w y * F (o, y))
    (hF.mul hw.snd').c (hF.mul hw.snd').s).symm

lemma fam_OB {P : ℝ} (hP : 0 ≤ P) (f : Ω → Space → ℝ) (sc : ∀ o, SC (f o)) (cc : CC fun p : Ω × Space => f p.1 p.2)
    (ck : CC fun p : Ω × Space => kin1 (f p.1) p.2)
    (pa : ∀ g : Space → ℝ, CC g → ∫ o, (∫ y, g y * f o y) ^ 2 ∂μ ≤ P * ∫ y, g y ^ 2) :
    OB P (fun y => ∫ o, f o y ^ 2 ∂μ) (fun y => ∫ o, kin1 (f o) y ∂μ) := by
  have hI {F : Ω × Space → ℝ} (hF : CC F) {w : Space → ℝ} (hw : Continuous w) :
      Integrable (fun o => ∫ y, w y * F (o, y)) μ := ((hF.mul hw.snd').integral volume).int
  refine ⟨cc.sq.swap.integral μ, ck.swap.integral μ, hP, fun y => by positivity,
    fun y => integral_nonneg fun _ => kin1_nonneg _ _, fun χ hχ k ε hk hε => ?_, fun r hr => ?_⟩
  --> χ : Space → ℝ;  hχ : SC χ;  k ε : ℝ;  hk : 0 ≤ k;  hε : 0 < ε
  --> ⊢ k ^ 2 * ∫ (y : Space), χ y ^ 2 * ∫ (o : Ω), f o y ^ 2 ∂μ ≤ (((1 + ε) * ∫ (y : Space), χ y ^ 2 * ∫ (o : Ω), kin1 (f o) y ∂μ) + (1 + 1 / ε) * ∫ (y : Space), kin1 χ y * ∫ (o : Ω), f o y ^ 2 ∂μ) + c1 * k ^ 5 * (P * ∫ (y : Space), χ y ^ 2)
  · have hc := hχ.cc.c
    --> hc : Continuous χ
    let A (c : ℝ → ℝ) (p : Ω × Space) := (∫ y, c (-2 * π * inner ℝ y p.2) * χ y * f p.1 y) ^ 2
    have cA {c : ℝ → ℝ} (h : Continuous c) : CC fun p => wt k p.2 * A c p := by
      refine ⟨(cc_wt hk).c.snd'.mul (Continuous.pow ?_ 2), HasCompactSupport.intro
        (IsCompact.prod (cc.s.image continuous_fst) (cc_wt hk).s) fun p hp => ?_⟩
      --> ⊢ Continuous[instTopologicalSpaceProd, _] fun p => ∫ (y : Space), c (-2 * π * inner ℝ y p.2) * χ y * f p.1 y
      · rw [← continuousOn_univ]
        --> ⊢ ContinuousOn (fun p => ∫ (y : Space), c (-2 * π * inner ℝ y p.2) * χ y * f p.1 y) univ
        refine continuousOn_integral_of_compact_support hχ.s (Continuous.continuousOn ?_)
          fun p y _ hy => by simp [image_eq_zero_of_notMem_tsupport hy]
        --> ⊢ Continuous[instTopologicalSpaceProd, _] (Function.uncurry fun p y => …)
        exact Continuous.mul (by fun_prop) (cc.c.comp (f := fun q : (Ω × Space) × Space => (q.1.1, q.2)) (by fun_prop))
      --> p : Ω × Space;  hp : p ∉ (Prod.fst '' tsupport fun p => f p.1 p.2) ×ˢ tsupport (wt k)
      --> ⊢ wt k p.2 * A c p = 0
      · rcases not_and_or.1 hp with h1 | h1
        --> h1 : p.1 ∉ Prod.fst '' tsupport fun p => f p.1 p.2
        · have hy y : f p.1 y = 0 := image_eq_zero_of_notMem_tsupport (f := fun p : Ω × Space => f p.1 p.2)
            (x := (p.1, y)) fun h => h1 ⟨_, h, rfl⟩
          simp [A, hy]
        --> h1 : p.2 ∉ tsupport (wt k)
        · simp [image_eq_zero_of_notMem_tsupport h1]
    have cB : CC fun p => wt k p.2 * (A cos p + A sin p) := by
      simpa only [mul_add] using (cA continuous_cos).add (cA continuous_sin)
    have h3 : ∫ o, (∫ ξ, wt k ξ * (A cos (o, ξ) + A sin (o, ξ))) ∂μ ≤ c1 * k ^ 5 * (P * ∫ y, χ y ^ 2) := by
      rw [integral_integral_swap_of_hasCompactSupport (f := fun o ξ => wt k ξ * (A cos (o, ξ) + A sin (o, ξ))) cB.c cB.s,
        ← integral_wt hk, ← integral_mul_const]
      --> ⊢ ∫ (y : Space), ∫ (x : Ω), wt k y * (A cos (x, y) + A sin (x, y)) ∂μ ∂volume ≤ ∫ (a : Space), wt k a * (P * ∫ (y : Space), χ y ^ 2)
      refine integral_mono (cB.swap.integral μ).int ((cc_wt hk).int.mul_const _) fun ξ => ?_
      --> ξ : Space
      --> ⊢ ∫ (x : Ω), wt k ξ * (A cos (x, ξ) + A sin (x, ξ)) ∂μ ≤ wt k ξ * (P * ∫ (y : Space), χ y ^ 2)
      have g1 : CC fun y => cos (-2 * π * inner ℝ y ξ) * χ y := hχ.cc.mul (by fun_prop)
      have g2 : CC fun y => sin (-2 * π * inner ℝ y ξ) * χ y := hχ.cc.mul (by fun_prop)
      dsimp only
      rw [integral_const_mul, integral_add (by exact ((cc.mul g1.c.snd').integral volume).sq.int)
        (by exact ((cc.mul g2.c.snd').integral volume).sq.int)]
      --> ⊢ wt k ξ * (∫ (a : Ω), A cos (a, ξ) ∂μ + ∫ (a : Ω), A sin (a, ξ) ∂μ) ≤ wt k ξ * (P * ∫ (y : Space), χ y ^ 2)
      refine mul_le_mul_of_nonneg_left ((add_le_add (pa _ g1) (pa _ g2)).trans_eq ?_) (le_max_right _ _)
      --> ⊢ (P * ∫ (y : Space), (cos (-2 * π * inner ℝ y ξ) * χ y) ^ 2) + P * ∫ (y : Space), (sin (-2 * π * inner ℝ y ξ) * χ y) ^ 2 = P * ∫ (y : Space), χ y ^ 2
      rw [← mul_add, ← integral_add g1.sq.int g2.sq.int]
      --> ⊢ P * ∫ (a : Space), (cos (-2 * π * inner ℝ a ξ) * χ a) ^ 2 + (sin (-2 * π * inner ℝ a ξ) * χ a) ^ 2 ∂volume = P * ∫ (y : Space), χ y ^ 2
      simp only [mul_pow, ← add_mul, cos_sq_add_sin_sq, one_mul]
    refine le_trans ?_ (add_le_add le_rfl h3)
    --> ⊢ … ≤ … + ∫ (o : Ω), ∫ (ξ : Space), wt k ξ * (A cos (o, ξ) + A sin (o, ξ)) ∂μ
    have i1 := (hI ck hχ.cc.sq.c).const_mul (1 + ε)
    --> i1 : Integrable (fun x => (1 + ε) * ∫ (y : Space), χ y ^ 2 * kin1 (f (x, y).1) (x, y).2) μ
    have i2 := (hI cc.sq hχ.kin.c).const_mul (1 + 1 / ε)
    --> i2 : Integrable (fun x => (1 + 1 / ε) * ∫ (y : Space), kin1 χ y * f (x, y).1 (x, y).2 ^ 2) μ
    have i3 := (cB.integral volume).int (μ := μ)
    --> i3 : Integrable (fun x => ∫ (y : Space), wt k (x, y).2 * (A cos (x, y) + A sin (x, y))) μ
    rw [fam_swap μ cc.sq hχ.cc.sq.c, fam_swap μ ck hχ.cc.sq.c, fam_swap μ cc.sq hχ.kin.c, ← integral_const_mul,
      ← integral_const_mul, ← integral_const_mul, ← integral_add i1 i2, ← integral_add (by exact i1.add i2) i3]
    --> ⊢ ∫ (a : Ω), k ^ 2 * ∫ (y : Space), χ y ^ 2 * f (a, y).1 (a, y).2 ^ 2 ∂μ ≤ ∫ (a : Ω), (((1 + ε) * ∫ (y : Space), χ y ^ 2 * kin1 (f (a, y).1) (a, y).2) + (1 + 1 / ε) * ∫ (y : Space), kin1 χ y * f (a, y).1 (a, y).2 ^ 2) + ∫ (y : Space), wt k (a, y).2 * (A cos (a, y) + A sin (a, y)) ∂μ
    exact integral_mono ((hI cc.sq hχ.cc.sq.c).const_mul _) ((i1.add i2).add i3) fun o => local_bathtub (sc o) hχ hk hε
  --> r : ℝ;  hr : 0 < r
  --> ⊢ ∫ (y : Space), r ^ 2 / (r ^ 2 + ‖y‖ ^ 2) ^ 2 * ∫ (o : Ω), f o y ^ 2 ∂μ ≤ ∫ (y : Space), ∫ (o : Ω), kin1 (f o) y ∂μ
  · have hw : Continuous fun y : Space => r ^ 2 / (r ^ 2 + ‖y‖ ^ 2) ^ 2 :=
      continuous_const.div (by fun_prop) fun y => by positivity
    have := fam_swap μ ck (continuous_const (y := 1))
    --> this : ∫ (y : Space), 1 * ∫ (o : Ω), kin1 (f (o, y).1) (o, y).2 ∂μ = ∫ (o : Ω), ∫ (y : Space), 1 * kin1 (f (o, y).1) (o, y).2 ∂μ
    simp only [one_mul] at this
    --> this : ∫ (y : Space), ∫ (o : Ω), kin1 (f o) y ∂μ = ∫ (o : Ω), ∫ (y : Space), kin1 (f o) y ∂μ
    rw [fam_swap μ cc.sq hw, this]
    --> ⊢ ∫ (o : Ω), ∫ (y : Space), r ^ 2 / (r ^ 2 + ‖y‖ ^ 2) ^ 2 * f (o, y).1 (o, y).2 ^ 2 ∂μ ≤ ∫ (o : Ω), ∫ (y : Space), kin1 (f o) y ∂μ
    exact integral_mono (hI cc.sq hw) (ck.integral volume).int fun o => hardy (sc o) hr
end

lemma exists_OB {n up : ℕ} {ψ : Conf (n + 1) → ℝ} (hψ : SC ψ) (ha : Anti up ψ) :
    ∃ d t : Space → ℝ, OB (2 * ∫ x, ψ x ^ 2) d t ∧ ∫ y, t y = ∫ x, kinetic ψ x ∧
      ∀ w : Space → ℝ, Continuous w → ∫ y, w y * d y = ∫ x, (∑ i, w (x i)) * ψ x ^ 2 := by
  let μ : Measure (Fin (n + 1) × Conf n) := Measure.count.prod volume
  let f (o : Fin (n + 1) × Conf n) (y : Space) := ψ (ins o.1 (o.2, y))
  let K (i : Fin (n + 1)) (x) := ∑ k, fderiv ℝ ψ x (Pi.single i (ev k)) ^ 2 / 2
  have cK i : CC (K i) := CC.sum _ fun _ => (hψ.der _).sq.mulr continuous_const
  have hcc {F : Fin (n + 1) → Conf (n + 1) → ℝ} (h : ∀ i, CC (F i)) :
      CC fun p : (Fin (n + 1) × Conf n) × Space => F p.1.1 (ins p.1.1 (p.1.2, p.2)) := by
    have h' i := (h i).homeo (ins i)
    --> h' : ∀ (i : Fin (n + 1)), CC fun y => F i ((ins i) y)
    have : CC fun p : Fin (n + 1) × Conf n × Space => F p.1 (ins p.1 p.2) :=
      ⟨continuous_prod_of_discrete_left.2 fun i => (h' i).c,
        HasCompactSupport.intro (isCompact_univ.prod (isCompact_iUnion fun i => (h' i).s)) fun p hp =>
          image_eq_zero_of_notMem_tsupport (f := fun y => F p.1 (ins p.1 y)) fun h => hp ⟨trivial, mem_iUnion.2 ⟨_, h⟩⟩⟩
    exact this.homeo (Homeomorph.prodAssoc _ _ _)
  have hμ {G : Fin (n + 1) × Conf n → ℝ} (h : CC G) : ∫ o, G o ∂μ = ∑ i, ∫ z, G (i, z) := by
    rw [integral_prod _ h.int, integral_count]
  have cc : CC fun p : _ × Space => f p.1 p.2 := hcc fun _ => hψ.cc
  --> cc : CC fun p => f p.1 p.2
  have ef o : f o = ψ ∘ Function.update (ins o.1 (o.2, 0)) o.1 := by ext y; /-> y : Space  ⊢ f o y = (ψ ∘ Function.update ((ins o.1) (o.2, 0)) o.1) y -/ simp only [f, Function.comp, ← ins_update]
  have ek o y : kin1 (f o) y = K o.1 (ins o.1 (o.2, y)) := by
    simp only [kin1, K]
    --> ⊢ ∑ k, (fderiv ℝ (f o) y) (ev k) ^ 2 / 2 = ∑ k, (fderiv ℝ ψ ((ins o.1) (o.2, y))) (Pi.single o.1 (ev k)) ^ 2 / 2
    rw [ef, ((hψ.diff _).hasFDerivAt.comp y (hasFDerivAt_update (𝕜 := ℝ) (ins o.1 (o.2, 0)) (i := o.1) y)).fderiv, ← ins_update]
    --> ⊢ ∑ k, (fderiv ℝ ψ ((ins o.1) (o.2, y)) ∘SL ContinuousLinearMap.pi (Pi.single o.1 (ContinuousLinearMap.id ℝ Space))) (ev k) ^ 2 / 2 = …
    simp only [ContinuousLinearMap.comp_apply]
    --> ⊢ ∑ k, (fderiv ℝ ψ ((ins o.1) (o.2, y))) ((ContinuousLinearMap.pi …) (ev k)) ^ 2 / 2 = …
    refine Finset.sum_congr rfl fun k _ => ?_
    --> k : Fin 3;  x✝ : k ∈ Finset.univ
    --> ⊢ (fderiv ℝ ψ ((ins o.1) (o.2, y))) ((ContinuousLinearMap.pi (Pi.single o.1 (ContinuousLinearMap.id ℝ Space))) (ev k)) ^ 2 / 2 = (fderiv ℝ ψ ((ins o.1) (o.2, y))) (Pi.single o.1 (ev k)) ^ 2 / 2
    congr 3
    --> ⊢ (ContinuousLinearMap.pi (Pi.single o.1 (ContinuousLinearMap.id ℝ Space))) (ev k) = Pi.single o.1 (ev k)
    funext j
    --> j : Fin (n + 1)
    --> ⊢ (ContinuousLinearMap.pi (Pi.single o.1 (ContinuousLinearMap.id ℝ Space))) (ev k) j = Pi.single o.1 (ev k) j
    by_cases h : j = o.1
    --> h : j = o.1
    · subst h; /-> ⊢ … (ev k) o.1 = Pi.single o.1 (ev k) o.1 -/ simp
    --> h : ¬j = o.1
    · simp [h]
  have ck : CC fun p : _ × Space => kin1 (f p.1) p.2 := by simpa only [ek] using hcc cK
  --> ck : CC fun p => kin1 (f p.1) p.2
  have tot {F : Fin (n + 1) → Conf (n + 1) → ℝ} (h : ∀ i, CC (F i)) {w : Space → ℝ} (hw : Continuous w) :
      ∫ y, w y * ∫ o, F o.1 (ins o.1 (o.2, y)) ∂μ = ∫ x, ∑ i, w (x i) * F i x := by
    have i1 i : Integrable fun x : Conf (n + 1) => w (x i) * F i x := ((h i).mul (by fun_prop)).int
    rw [fam_swap μ (hcc h) hw, hμ (((hcc h).mul hw.snd').integral volume), integral_finsetSum _ fun i _ => i1 i]
    --> ⊢ ∑ i, ∫ (z : Conf n) (y : Space), w ((i, z), y).2 * F ((i, z), y).1.1 ((ins ((i, z), y).1.1) (((i, z), y).1.2, ((i, z), y).2)) = ∑ i, ∫ (a : Conf (n + 1)), w (a i) * F i a
    refine Finset.sum_congr rfl fun i _ => ?_
    --> i : Fin (n + 1);  x✝ : i ∈ Finset.univ
    --> ⊢ ∫ (z : Conf n) (y : Space), w ((i, z), y).2 * F ((i, z), y).1.1 ((ins ((i, z), y).1.1) (((i, z), y).1.2, ((i, z), y).2)) = ∫ (a : Conf (n + 1)), w (a i) * F i a
    rw [ins_integral i (i1 i)]
    --> ⊢ … = ∫ (z : Conf n) (y : Space), w ((ins i) (z, y) i) * F i ((ins i) (z, y))
    simp
  refine ⟨_, _, fam_OB μ (by positivity) f (fun o => ⟨?_, (cc.slice o).s⟩) cc ck fun g hg => ?_, ?_, fun w hw => ?_⟩
  --> o : Fin (n + 1) × Conf n  ⊢ ContDiff ℝ (↑⊤) (f o)
  · rw [ef]; /-> ⊢ ContDiff ℝ (↑⊤) (ψ ∘ Function.update ((ins o.1) (o.2, 0)) o.1) -/ exact hψ.d.comp (contDiff_update _ _ _)
  --> g : Space → ℝ;  hg : CC g
  --> ⊢ ∫ (o : Fin (n + 1) × Conf n), (∫ (y : Space), g y * f o y) ^ 2 ∂μ ≤ (2 * ∫ (x : Conf (n + 1)), ψ x ^ 2) * ∫ (y : Space), g y ^ 2
  · rw [hμ ((cc.mul hg.c.snd').integral volume).sq]
    --> ⊢ ∑ i, ∫ (z : Conf n), (∫ (y : Space), g ((i, z), y).2 * f ((i, z), y).1 ((i, z), y).2) ^ 2 ≤ …
    exact pauli hψ.cc ha hg
  --> ⊢ ∫ (y : Space), ∫ (o : Fin (n + 1) × Conf n), kin1 (f o) y ∂μ = ∫ (x : Fin (n + 1) → Space), kinetic ψ x
  · have := tot cK (continuous_const (y := 1))
    --> this : ∫ (y : Space), 1 * ∫ (o : Fin (n + 1) × Conf n), K o.1 ((ins o.1) (o.2, y)) ∂μ = ∫ (x : Conf (n + 1)), ∑ i, 1 * K i x
    simp only [one_mul] at this
    --> this : ∫ (y : Space), … = ∫ (x : Conf (n + 1)), ∑ x_1, K x_1 x
    simp only [ek]
    --> ⊢ ∫ (y : Space), ∫ (o : Fin (n + 1) × Conf n), K o.1 ((ins o.1) (o.2, y)) ∂μ = …
    exact this
  --> w : Space → ℝ;  hw : Continuous w
  --> ⊢ ∫ (y : Space), w y * ∫ (o : Fin (n + 1) × Conf n), f o y ^ 2 ∂μ = …
  · simpa only [Finset.sum_mul] using tot (fun _ => hψ.cc.sq) hw

end TF
end
/-! ## The Thomas–Fermi lower bound on the Hamiltonian -/
noncomputable section
namespace TF
open MeasureTheory Set Filter Topology Real
open scoped ENNReal

lemma conv_cc {a b : Space → ℝ} (ha : CC a) (hb : CC b) :
    Integrable (fun y => ∫ x, a (x - y) * b x) ∧ ∫ y, ∫ x, a (x - y) * b x = (∫ x, a x) * ∫ x, b x := by
  let e : Space × Space ≃ₜ Space × Space :=
    ⟨⟨fun p => (p.2 - p.1, p.2), fun p => (p.2 - p.1, p.2), fun p => by simp, fun p => by simp⟩,
      by fun_prop, by fun_prop⟩
  have h : CC fun p : Space × Space => a (p.2 - p.1) * b p.2 := (ha.prod hb).homeo e
  refine ⟨(h.integral volume).int, ?_⟩
  --> ⊢ ∫ (y : Space) (x : Space), a (x - y) * b x = (∫ (x : Space), a x) * ∫ (x : Space), b x
  rw [integral_integral_swap (f := fun y x => a (x - y) * b x) h.int]
  --> ⊢ ∫ (y : Space), ∫ (x : Space), a (y - x) * b y ∂volume ∂volume = (∫ (x : Space), a x) * ∫ (x : Space), b x
  simp only [integral_mul_const, integral_sub_left_eq_self, integral_const_mul]

lemma exists_bump {δ : ℝ} (hδ : 0 < δ) : ∃ χ : Space → ℝ, SC χ ∧ ∫ x, χ x ^ 2 = 1 ∧ ∀ x, δ ≤ ‖x‖ → χ x = 0 := by
  let b : ContDiffBump (0 : Space) := ⟨δ / 2, δ, by positivity, by linarith⟩
  have hb : SC b := ⟨b.contDiff, b.hasCompactSupport⟩
  have : 0 < ∫ x, b x ^ 2 := hb.cc.sq.c.integral_pos_of_hasCompactSupport_nonneg_nonzero (x := 0) hb.cc.sq.s
    (fun x => sq_nonneg _) (by rw [b.one_of_mem_closedBall (Metric.mem_closedBall_self b.rIn_pos.le)]; /-> ⊢ 1 ^ 2 ≠ 0 -/ simp)
  refine ⟨fun x => b x * (√(∫ x, b x ^ 2))⁻¹, ⟨hb.d.mul contDiff_const, hb.s.mul_right⟩, ?_, fun x hx => ?_⟩
  --> ⊢ ∫ (x : Space), (fun x => ↑b x * (√(∫ (x : Space), ↑b x ^ 2))⁻¹) x ^ 2 = 1
  · simp only [mul_pow, integral_mul_const, inv_pow, sq_sqrt this.le, mul_inv_cancel₀ this.ne']
  --> x : Space;  hx : δ ≤ ‖x‖  ⊢ (fun x => ↑b x * (√(∫ (x : Space), ↑b x ^ 2))⁻¹) x = 0
  · simp only [b.zero_of_le_dist (x := x) (by simpa using hx), zero_mul]

lemma bulk {k : Space → ℝ} (hk : CC k) (k0 : ∀ y, 0 ≤ k y) {ε : ℝ} (hε : 0 < ε) :
    ∃ C, ∀ P n t, OB P n t → ∀ l : ℝ, 0 ≤ l → l ^ 2 * ((∫ y, k y ^ 2 * n y) - ε * ∫ y, n y) ≤
      (1 + ε) * (∫ y, t y) + C * (∫ y, n y) + c1 * l ^ 5 * P * ∫ y, k y ^ 5 := by
  obtain ⟨δ, hδ, hu⟩ := Metric.uniformContinuous_iff.1 (hk.sq.s.uniformContinuous_of_continuous hk.sq.c) ε hε
  --> δ : ℝ;  hδ : δ > 0;  hu : ∀ ⦃a b : Space⦄, dist a b < δ → dist (k a ^ 2) (k b ^ 2) < ε
  obtain ⟨χ, hχ, h1, h0⟩ := exists_bump hδ
  --> χ : Space → ℝ;  hχ : SC χ;  h1 : ∫ (x : Space), χ x ^ 2 = 1;  h0 : ∀ (x : Space), δ ≤ ‖x‖ → χ x = 0
  refine ⟨(1 + 1 / ε) * ∫ y, kin1 χ y, fun P n t h l hl => ?_⟩
  --> P : ℝ;  n t : Space → ℝ;  h : OB P n t;  l : ℝ;  hl : 0 ≤ l
  --> ⊢ … ≤ (((1 + ε) * ∫ (y : Space), t y) + ((1 + 1 / ε) * ∫ (y : Space), kin1 χ y) * ∫ (y : Space), n y) + …
  have cb : CC fun x => (k x ^ 2 - ε) * n x := h.cn.mul (hk.sq.c.sub continuous_const)
  obtain ⟨i0, e0⟩ := conv_cc hχ.cc.sq cb
  --> i0 : Integrable (fun y => ∫ (x : Space), χ (x - y) ^ 2 * ((k x ^ 2 - ε) * n x)) volume
  --> e0 : ∫ (y : Space) (x : Space), χ (x - y) ^ 2 * ((k x ^ 2 - ε) * n x) = (∫ (x : Space), χ x ^ 2) * ∫ (x : Space), (k x ^ 2 - ε) * n x
  obtain ⟨i1, e1⟩ := conv_cc hχ.cc.sq h.ct
  --> i1 : Integrable (fun y => ∫ (x : Space), χ (x - y) ^ 2 * t x) volume
  --> e1 : ∫ (y : Space) (x : Space), χ (x - y) ^ 2 * t x = (∫ (x : Space), χ x ^ 2) * ∫ (x : Space), t x
  obtain ⟨i2, e2⟩ := conv_cc hχ.kin h.cn
  --> i2 : Integrable (fun y => ∫ (x : Space), kin1 χ (x - y) * n x) volume
  --> e2 : ∫ (y : Space) (x : Space), kin1 χ (x - y) * n x = (∫ (x : Space), kin1 χ x) * ∫ (x : Space), n x
  have i3 : Integrable fun y => k y ^ 5 := (hk.of (hk.c.pow 5) (by simp)).int
  have j := (i1.const_mul (1 + ε)).fun_add (i2.const_mul (1 + 1 / ε))
  --> j : Integrable (fun i => ((1 + ε) * ∫ (x : Space), χ (x - i) ^ 2 * t x) + (1 + 1 / ε) * ∫ (x : Space), kin1 χ (x - i) * n x) volume
  have := integral_mono (i0.const_mul (l ^ 2)) (j.fun_add (i3.const_mul (c1 * l ^ 5 * P))) fun y => by
    --> y : Space
    --> ⊢ l ^ 2 * ∫ (x : Space), χ (x - y) ^ 2 * ((k x ^ 2 - ε) * n x) ≤ (((1 + ε) * ∫ (x : Space), χ (x - y) ^ 2 * t x) + (1 + 1 / ε) * ∫ (x : Space), kin1 χ (x - y) * n x) + c1 * l ^ 5 * P * k y ^ 5
    have s : SC fun x => χ (x - y) := ⟨hχ.d.comp (by fun_prop), (hχ.cc.homeo (Homeomorph.subRight y)).s⟩
    have a := h.loc _ s (l * k y) ε (mul_nonneg hl (k0 y)) hε
    --> a : (l * k y) ^ 2 * ∫ (y_1 : Space), χ (y_1 - y) ^ 2 * n y_1 ≤ (((1 + ε) * ∫ (y_1 : Space), χ (y_1 - y) ^ 2 * t y_1) + (1 + 1 / ε) * ∫ (y_1 : Space), kin1 (fun x => χ (x - y)) y_1 * n y_1) + c1 * (l * k y) ^ 5 * (P * ∫ (y_1 : Space), χ (y_1 - y) ^ 2)
    have ek x : kin1 (fun x => χ (x - y)) x = kin1 χ (x - y) := by simp only [kin1, fderiv_comp_sub]
    rw [integral_sub_right_eq_self (fun x => χ x ^ 2), h1] at a
    --> a : … ≤ … + c1 * (l * k y) ^ 5 * (P * 1)
    simp only [ek] at a ⊢
    --> a : … ≤ (… + (1 + 1 / ε) * ∫ (y_1 : Space), kin1 χ (y_1 - y) * n y_1) + c1 * (l * k y) ^ 5 * (P * 1)
    have b : ∫ x, χ (x - y) ^ 2 * ((k x ^ 2 - ε) * n x) ≤ k y ^ 2 * ∫ x, χ (x - y) ^ 2 * n x := by
      rw [← integral_const_mul]
      --> ⊢ ∫ (x : Space), χ (x - y) ^ 2 * ((k x ^ 2 - ε) * n x) ≤ ∫ (a : Space), k y ^ 2 * (χ (a - y) ^ 2 * n a)
      refine integral_mono (cb.mul s.cc.sq.c).int ((h.cn.mul s.cc.sq.c).int.const_mul _) fun x => ?_
      --> x : Space  ⊢ χ (x - y) ^ 2 * ((k x ^ 2 - ε) * n x) ≤ k y ^ 2 * (χ (x - y) ^ 2 * n x)
      rcases le_or_gt δ ‖x - y‖ with hx | hx
      --> hx : δ ≤ ‖x - y‖
      · simp [h0 _ hx]
      --> hx : ‖x - y‖ < δ
      · have := (abs_lt.1 (hu (a := x) (b := y) (by rwa [dist_eq_norm]))).2
        --> this : k x ^ 2 - k y ^ 2 < ε
        dsimp only
        nlinarith [mul_nonneg (sq_nonneg (χ (x - y))) (h.n0 x)]
    linarith [mul_le_mul_of_nonneg_left b (sq_nonneg l)]
  --> this : ∫ (x : Space), l ^ 2 * ∫ (x_1 : Space), χ (x_1 - x) ^ 2 * ((k x_1 ^ 2 - ε) * n x_1) ≤ ∫ (x : Space), (((1 + ε) * ∫ (x_1 : Space), χ (x_1 - x) ^ 2 * t x_1) + (1 + 1 / ε) * ∫ (x_1 : Space), kin1 χ (x_1 - x) * n x_1) + c1 * l ^ 5 * P * k x ^ 5
  rw [integral_add j (i3.const_mul _), integral_add (i1.const_mul _) (i2.const_mul _)] at this
  --> this : … ≤ ((∫ (a : Space), (1 + ε) * ∫ (x : Space), χ (x - a) ^ 2 * t x) + ∫ (a : Space), (1 + 1 / ε) * ∫ (x : Space), kin1 χ (x - a) * n x) + ∫ (a : Space), c1 * l ^ 5 * P * k a ^ 5
  simp only [integral_const_mul, e0, e1, e2, h1] at this
  --> this : l ^ 2 * (1 * ∫ (x : Space), (k x ^ 2 - ε) * n x) ≤ (1 + ε) * (1 * ∫ (x : Space), t x) + (1 + 1 / ε) * ((∫ (x : Space), kin1 χ x) * ∫ (x : Space), n x) + c1 * l ^ 5 * P * ∫ (a : Space), k a ^ 5
  simp only [sub_mul] at this
  --> this : l ^ 2 * (1 * ∫ (x : Space), k x ^ 2 * n x - ε * n x) ≤ …
  rw [integral_sub (h.cn.mul hk.sq.c).int (h.cn.int.const_mul _), integral_const_mul] at this
  --> this : l ^ 2 * (1 * (∫ (a : Space), k a ^ 2 * n a ∂volume - ε * ∫ (a : Space), n a ∂volume)) ≤ …
  linarith

lemma bulk' {I b : ℝ} (hb : 2 * c1 * I < b) : ∃ η > 0, ∀ k : Space → ℝ, CC k → (∀ y, 0 ≤ k y) → ∫ y, k y ^ 5 ≤ I →
    ∀ᶠ l : ℝ in atTop, ∀ S n t, OB (2 * S) n t → ∫ y, n y = l ^ 3 * S →
      l ^ 2 * (∫ y, k y ^ 2 * n y) + η * ((∫ y, t y) + 2 * S * l ^ 5) ≤ (∫ y, t y) + b * l ^ 5 * S := by
  have : ContinuousAt (fun θ : ℝ => 2 * c1 * θ ^ 3 * I + 2 * (θ - 1) + 2 * (1 - θ⁻¹)) 1 := by fun_prop (disch := simp)
  obtain ⟨θ, h1, h2⟩ := (this.eventually (gt_mem_nhds (a := b) (by simpa using hb))).exists_gt
  --> θ : ℝ;  h1 : 1 < θ;  h2 : 2 * c1 * θ ^ 3 * I + 2 * (θ - 1) + 2 * (1 - θ⁻¹) < b
  have h0 : 0 < θ := by linarith
  have h3 := sub_pos.2 h1
  --> h3 : 0 < θ - 1
  refine ⟨1 - θ⁻¹, sub_pos.2 (inv_lt_one_of_one_lt₀ h1), fun k hk k0 hI => ?_⟩
  --> k : Space → ℝ;  hk : CC k;  k0 : ∀ (y : Space), 0 ≤ k y;  hI : ∫ (y : Space), k y ^ 5 ≤ I
  --> ⊢ ∀ᶠ (l : ℝ) in atTop, ∀ (S : ℝ) (n t : Space → ℝ), OB (2 * S) n t → ∫ (y : Space), n y = l ^ 3 * S → … + (1 - θ⁻¹) * … ≤ …
  obtain ⟨C, hC⟩ := bulk hk k0 h3
  --> C : ℝ
  --> hC : ∀ (P : ℝ) (n t : Space → ℝ), OB P n t → ∀ (l : ℝ), 0 ≤ l → l ^ 2 * ((∫ (y : Space), k y ^ 2 * n y) - (θ - 1) * ∫ (y : Space), n y) ≤ (((1 + (θ - 1)) * ∫ (y : Space), t y) + C * ∫ (y : Space), n y) + c1 * l ^ 5 * P * ∫ (y : Space), k y ^ 5
  filter_upwards [eventually_gt_atTop 0, ((tendsto_pow_atTop two_ne_zero).const_mul_atTop
    (by positivity : 0 < θ ^ 2 * (θ - 1))).eventually_ge_atTop C] with l hl hlC S n t h hn
  --> l : ℝ;  hl : 0 < l;  hlC : C ≤ θ ^ 2 * (θ - 1) * l ^ 2;  S : ℝ;  n t : Space → ℝ;  h : OB (2 * S) n t
  --> hn : ∫ (y : Space), n y = l ^ 3 * S
  have hS : 0 ≤ S := by linarith [h.P0]
  have a := hC _ _ _ h (θ * l) (by positivity)
  --> a : (θ * l) ^ 2 * ((∫ (y : Space), k y ^ 2 * n y) - (θ - 1) * ∫ (y : Space), n y) ≤ (((1 + (θ - 1)) * ∫ (y : Space), t y) + C * ∫ (y : Space), n y) + c1 * (θ * l) ^ 5 * (2 * S) * ∫ (y : Space), k y ^ 5
  rw [hn] at a
  --> a : (θ * l) ^ 2 * ((∫ (y : Space), k y ^ 2 * n y) - (θ - 1) * (l ^ 3 * S)) ≤ … + C * (l ^ 3 * S) + …
  have := c1_pos
  --> this : 0 < c1
  have e : θ ^ 2 * θ⁻¹ * ∫ y, t y = θ * ∫ y, t y := by field_simp
  refine le_of_mul_le_mul_left ?_ (pow_pos h0 2)
  --> ⊢ θ ^ 2 * (… + …) ≤ θ ^ 2 * ((∫ (y : Space), t y) + b * l ^ 5 * S)
  linarith [mul_le_mul_of_nonneg_left h2.le (by positivity : 0 ≤ θ ^ 2 * l ^ 5 * S),
    mul_le_mul_of_nonneg_left hlC (by positivity : 0 ≤ l ^ 3 * S),
    mul_le_mul_of_nonneg_left hI (by positivity : 0 ≤ c1 * (θ * l) ^ 5 * S)]

/-- A continuous truncation of `1 / ‖y‖`. -/
def cut (r : ℝ) (y : Space) : ℝ := ‖y‖ / max ‖y‖ r ^ 2

lemma cut_cont {r : ℝ} (hr : 0 < r) : Continuous (cut r) :=
  continuous_norm.div (by fun_prop) fun y => by positivity
lemma cut_nonneg (r y) : 0 ≤ cut r y := by unfold cut; /-> ⊢ 0 ≤ ‖y‖ / max ‖y‖ r ^ 2 -/ positivity
lemma cut_eq {r : ℝ} {y : Space} (h : r ≤ ‖y‖) : cut r y = 1 / ‖y‖ := by
  rw [cut, max_eq_left h, sq, div_self_mul_self', one_div]
lemma cut_le (r : ℝ) (y : Space) : cut r y ≤ 1 / ‖y‖ := by
  rcases (norm_nonneg y).eq_or_lt with h | h
  --> h : 0 = ‖y‖
  · simp [cut, ← h]
  --> h : 0 < ‖y‖
  rw [← cut_eq le_rfl, cut, cut, max_self]
  --> ⊢ ‖y‖ / max ‖y‖ r ^ 2 ≤ ‖y‖ / ‖y‖ ^ 2
  gcongr; /-> ⊢ ‖y‖ ≤ max ‖y‖ r -/ exact le_max_left _ _
lemma cut_le' {r : ℝ} (hr : 0 < r) (y : Space) : cut r y ≤ 1 / r := by
  rw [cut, div_le_div_iff₀ (by positivity) hr, one_mul, sq]
  --> ⊢ ‖y‖ * r ≤ max ‖y‖ r * max ‖y‖ r
  gcongr <;> simp

lemma shell : ∃ C > 0, ∀ P n t, OB P n t → ∀ r k : ℝ, 0 < r → 0 ≤ k →
    k ^ 2 * r * ((∫ y, cut (r / 32) y * n y) - ∫ y, cut r y * n y) ≤ C * ((∫ y, t y) + P * (k ^ 5 * r ^ 3)) := by
  let b : ContDiffBump (0 : Space) := ⟨1, 2, by positivity, by linarith⟩
  have hb : SC b := ⟨b.contDiff, b.hasCompactSupport⟩
  have cA : CC fun y : Space => kin1 b y * (1 + ‖y‖ ^ 2) ^ 2 := hb.kin.mulr (by fun_prop)
  obtain ⟨A, hA⟩ := cA.c.bounded_above_of_compact_support cA.s
  --> A : ℝ;  hA : ∀ (x : Space), ‖kin1 (↑b) x * (1 + ‖x‖ ^ 2) ^ 2‖ ≤ A
  have A0 : 0 ≤ A := (norm_nonneg _).trans (hA 0)
  have := c1_pos
  --> this : 0 < c1
  refine ⟨32 * (2 + 2 * A + c1 * ∫ y, b y ^ 2), by positivity, fun P n t h r k hr hk => ?_⟩
  --> P : ℝ;  n t : Space → ℝ;  h : OB P n t;  r k : ℝ;  hr : 0 < r;  hk : 0 ≤ k
  --> ⊢ … ≤ 32 * (2 + 2 * A + c1 * ∫ (y : Space), ↑b y ^ 2) * …
  have s : SC fun y => b (r⁻¹ • y) := ⟨hb.d.comp (contDiff_const_smul _), hb.s.comp_smul (by positivity)⟩
  have a := h.loc _ s k 1 hk one_pos
  --> a : k ^ 2 * ∫ (y : Space), ↑b (r⁻¹ • y) ^ 2 * n y ≤ (((1 + 1) * ∫ (y : Space), ↑b (r⁻¹ • y) ^ 2 * t y) + (1 + 1 / 1) * ∫ (y : Space), kin1 (fun y => ↑b (r⁻¹ • y)) y * n y) + c1 * k ^ 5 * (P * ∫ (y : Space), ↑b (r⁻¹ • y) ^ 2)
  have nr (y : Space) : ‖r⁻¹ • y‖ = ‖y‖ / r := by simp [norm_smul, abs_of_pos hr, inv_mul_eq_div]
  have a1 : ∫ y, b (r⁻¹ • y) ^ 2 * t y ≤ ∫ y, t y :=
    integral_mono (h.ct.mul s.cc.sq.c).int h.ct.int fun y =>
      mul_le_of_le_one_left (h.t0 y) (pow_le_one₀ b.nonneg b.le_one)
  have a2 : ∫ y, kin1 (fun y => b (r⁻¹ • y)) y * n y ≤ A * ∫ y, t y := by
    refine le_trans ?_ (mul_le_mul_of_nonneg_left (h.hardy r hr) A0)
    --> ⊢ ∫ (y : Space), kin1 (fun y => ↑b (r⁻¹ • y)) y * n y ≤ A * ∫ (y : Space), r ^ 2 / (r ^ 2 + ‖y‖ ^ 2) ^ 2 * n y
    rw [← integral_const_mul]
    --> ⊢ ∫ (y : Space), kin1 (fun y => ↑b (r⁻¹ • y)) y * n y ≤ ∫ (a : Space), A * (r ^ 2 / (r ^ 2 + ‖a‖ ^ 2) ^ 2 * n a)
    have hw : Continuous fun y : Space => r ^ 2 / (r ^ 2 + ‖y‖ ^ 2) ^ 2 :=
      continuous_const.div (by fun_prop) fun y => by positivity
    refine integral_mono (h.cn.mul s.kin.c).int ((h.cn.mul hw).int.const_mul _) fun y => ?_
    --> y : Space  ⊢ kin1 (fun y => ↑b (r⁻¹ • y)) y * n y ≤ A * (r ^ 2 / (r ^ 2 + ‖y‖ ^ 2) ^ 2 * n y)
    simp only [← mul_assoc]
    --> ⊢ kin1 (fun y => ↑b (r⁻¹ • y)) y * n y ≤ A * (r ^ 2 / (r ^ 2 + ‖y‖ ^ 2) ^ 2) * n y
    refine mul_le_mul_of_nonneg_right ?_ (h.n0 y)
    --> ⊢ kin1 (fun y => ↑b (r⁻¹ • y)) y ≤ A * (r ^ 2 / (r ^ 2 + ‖y‖ ^ 2) ^ 2)
    refine le_trans (le_of_eq ?_) (mul_le_mul_of_nonneg_right ((le_abs_self _).trans (hA (r⁻¹ • y))) (by positivity))
    --> ⊢ kin1 (fun y => ↑b (r⁻¹ • y)) y = kin1 (↑b) (r⁻¹ • y) * (1 + ‖r⁻¹ • y‖ ^ 2) ^ 2 * (r ^ 2 / (r ^ 2 + ‖y‖ ^ 2) ^ 2)
    simp only [kin1, fderiv_comp_smul, nr, Fin.sum_univ_three, smul_apply, smul_eq_mul]
    --> ⊢ (r⁻¹ * (fderiv ℝ (↑b) (r⁻¹ • y)) (ev 0)) ^ 2 / 2 + (r⁻¹ * (fderiv ℝ (↑b) (r⁻¹ • y)) (ev 1)) ^ 2 / 2 + (r⁻¹ * (fderiv ℝ (↑b) (r⁻¹ • y)) (ev 2)) ^ 2 / 2 = ((fderiv ℝ (↑b) (r⁻¹ • y)) (ev 0) ^ 2 / 2 + (fderiv ℝ (↑b) (r⁻¹ • y)) (ev 1) ^ 2 / 2 + (fderiv ℝ (↑b) (r⁻¹ • y)) (ev 2) ^ 2 / 2) * (1 + (‖y‖ / r) ^ 2) ^ 2 * (r ^ 2 / (r ^ 2 + ‖y‖ ^ 2) ^ 2)
    field_simp
  have a3 : ∫ y, b (r⁻¹ • y) ^ 2 = r ^ 3 * ∫ y, b y ^ 2 := by
    simpa using Measure.integral_comp_inv_smul_of_nonneg volume (fun y => b y ^ 2) hr.le
  have a4 : r * ((∫ y, cut (r / 32) y * n y) - ∫ y, cut r y * n y) ≤ 32 * ∫ y, b (r⁻¹ • y) ^ 2 * n y := by
    have i1 := (h.cn.mul (cut_cont (r := r / 32) (by positivity))).int (μ := volume)
    --> i1 : Integrable (fun x => cut (r / 32) x * n x) volume
    have i2 := (h.cn.mul (cut_cont hr)).int (μ := volume)
    --> i2 : Integrable (fun x => cut r x * n x) volume
    rw [← integral_sub i1 i2, ← integral_const_mul, ← integral_const_mul]
    --> ⊢ ∫ (a : Space), r * (cut (r / 32) a * n a - cut r a * n a) ≤ ∫ (a : Space), 32 * (↑b (r⁻¹ • a) ^ 2 * n a)
    refine integral_mono ((i1.sub i2).const_mul _) ((h.cn.mul s.cc.sq.c).int.const_mul _) fun y => ?_
    --> y : Space  ⊢ r * (cut (r / 32) y * n y - cut r y * n y) ≤ 32 * (↑b (r⁻¹ • y) ^ 2 * n y)
    simp only [← sub_mul, ← mul_assoc]
    --> ⊢ r * (cut (r / 32) y - cut r y) * n y ≤ 32 * ↑b (r⁻¹ • y) ^ 2 * n y
    refine mul_le_mul_of_nonneg_right ?_ (h.n0 y)
    --> ⊢ r * (cut (r / 32) y - cut r y) ≤ 32 * ↑b (r⁻¹ • y) ^ 2
    rcases le_total r ‖y‖ with hy | hy
    --> hy : r ≤ ‖y‖
    · rw [cut_eq hy, cut_eq (by linarith), sub_self, mul_zero]; /-> ⊢ 0 ≤ 32 * ↑b (r⁻¹ • y) ^ 2 -/ positivity
    --> hy : ‖y‖ ≤ r
    · rw [b.one_of_mem_closedBall (by rw [mem_closedBall_zero_iff, nr]; /-> ⊢ ‖y‖ / r ≤ b.rIn -/ exact (div_le_one hr).2 hy)]
      --> ⊢ r * (cut (r / 32) y - cut r y) ≤ 32 * 1 ^ 2
      calc _ ≤ r * (1 / (r / 32) - 0) := by gcongr; /-> ⊢ cut (r / 32) y ≤ 1 / (r / 32) -/ exacts [cut_le' (by positivity) _, cut_nonneg _ _]
        _ = _ := by field_simp; /-> ⊢ 32 - r * 0 = 32 -/ ring
  rw [a3] at a
  --> a : … ≤ … + c1 * k ^ 5 * (P * (r ^ 3 * ∫ (y : Space), ↑b y ^ 2))
  have T0 : 0 ≤ ∫ y, t y := integral_nonneg h.t0
  have := h.P0
  --> this : 0 ≤ P
  linarith [mul_le_mul_of_nonneg_left a4 (sq_nonneg k), (by positivity : 0 ≤ (2 + 2 * A) * (P * (k ^ 5 * r ^ 3))),
    (by positivity : 0 ≤ (c1 * ∫ y, b y ^ 2) * ∫ y, t y)]

lemma core {η : ℝ} (hη : 0 < η) : ∃ r > 0, ∀ P n t, OB P n t → ∀ l : ℝ, 0 ≤ l → ∀ᶠ j : ℕ in atTop,
    l ^ 2 * ((∫ y, cut ((1 / 32) ^ j) y * n y) - ∫ y, cut r y * n y) ≤ η * ((∫ y, t y) + P * l ^ 5) := by
  obtain ⟨C, C0, hC⟩ := shell
  --> C : ℝ;  C0 : C > 0
  --> hC : ∀ (P : ℝ) (n t : Space → ℝ), OB P n t → ∀ (r k : ℝ), 0 < r → 0 ≤ k → k ^ 2 * r * ((∫ (y : Space), cut (r / 32) y * n y) - ∫ (y : Space), cut r y * n y) ≤ C * ((∫ (y : Space), t y) + P * (k ^ 5 * r ^ 3))
  obtain ⟨J, hJ⟩ := exists_pow_lt_of_lt_one (by positivity : 0 < η / (2 * C)) (by norm_num : (1 / 2 : ℝ) < 1)
  --> J : ℕ;  hJ : (1 / 2) ^ J < η / (2 * C)
  refine ⟨(1 / 32) ^ J, by positivity, fun P n t h l hl => eventually_atTop.2 ⟨J, fun j hj => ?_⟩⟩
  --> P : ℝ;  n t : Space → ℝ;  h : OB P n t;  l : ℝ;  hl : 0 ≤ l;  j : ℕ;  hj : J ≤ j
  --> ⊢ l ^ 2 * (… - ∫ (y : Space), cut ((1 / 32) ^ J) y * n y) ≤ …
  have T0 : 0 ≤ ∫ y, t y := integral_nonneg h.t0
  have := h.P0
  --> this : 0 ≤ P
  trans 2 * C * ((1 / 2) ^ J - (1 / 2) ^ j) * ((∫ y, t y) + P * l ^ 5)
  --> ⊢ … ≤ 2 * C * ((1 / 2) ^ J - (1 / 2) ^ j) * ((∫ (y : Space), t y) + P * l ^ 5)
  · induction j, hj using Nat.le_induction with
    --> ⊢ l ^ 2 * ((∫ (y : Space), cut ((1 / 32) ^ J) y * n y) - …) ≤ 2 * C * ((1 / 2) ^ J - (1 / 2) ^ J) * ((∫ (y : Space), t y) + P * l ^ 5)
    | base => simp
    | succ j hj ih =>
      --> ih : l ^ 2 * ((∫ (y : Space), cut ((1 / 32) ^ j) y * n y) - ∫ (y : Space), cut ((1 / 32) ^ J) y * n y) ≤ 2 * C * ((1 / 2) ^ J - (1 / 2) ^ j) * ((∫ (y : Space), t y) + P * l ^ 5)
      --> ⊢ l ^ 2 * ((∫ (y : Space), cut ((1 / 32) ^ (j + 1)) y * n y) - …) ≤ 2 * C * ((1 / 2) ^ J - (1 / 2) ^ (j + 1)) * ((∫ (y : Space), t y) + P * l ^ 5)
      have a := hC P n t h ((1 / 32) ^ j) (l / ((1 / 2) ^ j) ^ 3) (by positivity) (by positivity)
      --> a : (l / ((1 / 2) ^ j) ^ 3) ^ 2 * (1 / 32) ^ j * ((∫ (y : Space), cut ((1 / 32) ^ j / 32) y * n y) - ∫ (y : Space), cut ((1 / 32) ^ j) y * n y) ≤ C * ((∫ (y : Space), t y) + P * ((l / ((1 / 2) ^ j) ^ 3) ^ 5 * ((1 / 32) ^ j) ^ 3))
      have e : (1 / 32 : ℝ) ^ j = ((1 / 2) ^ j) ^ 5 := by rw [pow_right_comm]; /-> ⊢ (1 / 32) ^ j = ((1 / 2) ^ 5) ^ j -/ norm_num
      have q0 : (0 : ℝ) < (1 / 2) ^ j := by positivity
      rw [pow_succ _ j, pow_succ _ j, mul_one_div]
      --> ⊢ l ^ 2 * ((∫ (y : Space), cut ((1 / 32) ^ j / 32) y * n y) - …) ≤ 2 * C * ((1 / 2) ^ J - (1 / 2) ^ j * (1 / 2)) * ((∫ (y : Space), t y) + P * l ^ 5)
      generalize (1 / 2 : ℝ) ^ j = q at *
      --> q : ℝ;  ih : … ≤ 2 * C * ((1 / 2) ^ J - q) * ((∫ (y : Space), t y) + P * l ^ 5)
      --> a : (l / q ^ 3) ^ 2 * (1 / 32) ^ j * … ≤ C * ((∫ (y : Space), t y) + P * ((l / q ^ 3) ^ 5 * ((1 / 32) ^ j) ^ 3))
      --> e : (1 / 32) ^ j = q ^ 5;  q0 : 0 < q
      --> ⊢ … ≤ 2 * C * ((1 / 2) ^ J - q * (1 / 2)) * ((∫ (y : Space), t y) + P * l ^ 5)
      rw [show (l / q ^ 3) ^ 5 * ((1 / 32) ^ j) ^ 3 = l ^ 5 by rw [e]; /-> ⊢ (l / q ^ 3) ^ 5 * (q ^ 5) ^ 3 = l ^ 5 -/ field_simp,
        show (l / q ^ 3) ^ 2 * (1 / 32) ^ j = q⁻¹ * l ^ 2 by rw [e]; field_simp, mul_assoc, inv_mul_le_iff₀ q0] at a
      --> a : l ^ 2 * … ≤ q * (C * ((∫ (y : Space), t y) + P * l ^ 5))
      linarith
  --> ⊢ 2 * C * ((1 / 2) ^ J - (1 / 2) ^ j) * ((∫ (y : Space), t y) + P * l ^ 5) ≤ …
  · gcongr
    --> ⊢ 2 * C * ((1 / 2) ^ J - (1 / 2) ^ j) ≤ η
    rw [lt_div_iff₀ (by positivity)] at hJ
    --> hJ : (1 / 2) ^ J * (2 * C) < η
    linarith [(by positivity : 0 ≤ C * (1 / 2) ^ j)]

/-- The Coulomb kernel without its narrow Gaussians. -/
def soft (T : ℕ) (x y : Space) : ℝ := ∫ t in (0 : ℝ)..T, gau x y t

lemma soft_cont1 (T : ℕ) (y : Space) : Continuous fun x => soft T x y :=
  intervalIntegral.continuous_parametric_intervalIntegral_of_continuous' (by unfold gau; fun_prop) _ _
lemma soft_cont2 (T : ℕ) (x : Space) : Continuous fun y => soft T x y :=
  intervalIntegral.continuous_parametric_intervalIntegral_of_continuous' (by unfold gau; fun_prop) _ _
lemma soft_nonneg (T x y) : 0 ≤ soft T x y :=
  intervalIntegral.integral_nonneg (by positivity) fun _ _ => (exp_pos _).le
lemma soft_le (T x y) : ‖soft T x y‖ ≤ T := by
  have := intervalIntegral.norm_integral_le_of_norm_le_const (a := 0) (b := T) (C := 1) (f := gau x y)
    (fun t _ => by simp [gau]; /-> t : ℝ;  x✝ : t ∈ uIoc 0 ↑T  ⊢ 0 ≤ π * ‖x - y‖ ^ 2 / 4 * t ^ 2 -/ positivity)
  --> this : ‖∫ (x_1 : ℝ) in 0..↑T, gau x y x_1‖ ≤ 1 * |↑T - 0|
  simpa [soft] using this
lemma soft_eq (T x y) : ENNReal.ofReal (soft T x y) = ∫⁻ t in Ioc (0 : ℝ) T, ENNReal.ofReal (gau x y t) := by
  rw [soft, intervalIntegral.integral_of_le (by positivity), ofReal_integral_eq_lintegral_ofReal]
  --> ⊢ Integrable (gau x y) (volume.restrict (Ioc 0 ↑T))
  · exact Continuous.integrableOn_Ioc (by unfold gau; /-> ⊢ Continuous fun t => rexp (-(π * ‖x - y‖ ^ 2 / 4) * t ^ 2) -/ fun_prop)
  --> ⊢ 0 ≤ᵐ[volume.restrict (Ioc 0 ↑T)] gau x y
  · exact ae_of_all _ fun _ => (exp_pos _).le
lemma soft_coul (T x y) : ENNReal.ofReal (soft T x y) ≤ coul x y := by
  rw [soft_eq, ← gau_coul]; /-> ⊢ ∫⁻ (t : ℝ) in Ioc 0 ↑T, ENNReal.ofReal (gau x y t) ≤ ∫⁻ (t : ℝ) in Ioi 0, ENNReal.ofReal (gau x y t) -/ exact lintegral_mono_set Ioc_subset_Ioi_self

section
variable (μ : Measure Space) [IsFiniteMeasure μ]

lemma softW_eq (T x) : ENNReal.ofReal (∫ y, soft T x y ∂μ) = ∫⁻ y, ENNReal.ofReal (soft T x y) ∂μ :=
  ofReal_integral_eq_lintegral_ofReal (Integrable.of_bound
    (soft_cont2 T x).aestronglyMeasurable T (ae_of_all _ (soft_le T x)))
    (ae_of_all _ (soft_nonneg T x))

lemma softW_cont (T) : Continuous fun x => ∫ y, soft T x y ∂μ :=
  continuous_of_dominated (fun x => (soft_cont2 T x).aestronglyMeasurable)
    (fun x => ae_of_all _ (soft_le T x)) (integrable_const _)
    (ae_of_all _ fun y => soft_cont1 T y)

lemma softW_lim {x : Space} {W : ℝ} (W0 : 0 ≤ W) (h : ∫⁻ y, coul x y ∂μ = ENNReal.ofReal W) :
    Tendsto (fun T => ∫ y, soft T x y ∂μ) atTop (𝓝 W) := by
  have : Tendsto (fun T => ENNReal.ofReal (∫ y, soft T x y ∂μ)) atTop (𝓝 (ENNReal.ofReal W)) := by
    simp only [softW_eq, ← h]
    --> ⊢ Tendsto (fun T => ∫⁻ (y : Space), ENNReal.ofReal (soft T x y) ∂μ) atTop (𝓝 (∫⁻ (y : Space), coul x y ∂μ))
    refine lintegral_tendsto_of_tendsto_of_monotone
      (fun T => (soft_cont2 T x).measurable.ennreal_ofReal.aemeasurable)
      (ae_of_all _ fun y a b hab => ?_) (ae_of_all _ fun y => ?_)
    --> y : Space;  a b : ℕ;  hab : a ≤ b
    --> ⊢ (fun n => ENNReal.ofReal (soft n x y)) a ≤ (fun n => ENNReal.ofReal (soft n x y)) b
    · simp only [soft_eq]; /-> ⊢ ∫⁻ (t : ℝ) in Ioc 0 ↑a, ENNReal.ofReal (gau x y t) ≤ ∫⁻ (t : ℝ) in Ioc 0 ↑b, ENNReal.ofReal (gau x y t) -/ exact lintegral_mono_set (Ioc_subset_Ioc_right (by simpa))
    --> y : Space  ⊢ Tendsto (fun n => ENNReal.ofReal (soft n x y)) atTop (𝓝 (coul x y))
    · simp only [soft_eq, ← gau_coul]
      --> ⊢ Tendsto (fun n => ∫⁻ (t : ℝ) in Ioc 0 ↑n, ENNReal.ofReal (gau x y t)) atTop (𝓝 (∫⁻ (t : ℝ) in Ioi 0, ENNReal.ofReal (gau x y t)))
      have := (aecover_Iic (μ := volume.restrict (Ioi (0 : ℝ))) tendsto_natCast_atTop_atTop).lintegral_tendsto_of_nat
        (f := fun t => ENNReal.ofReal (gau x y t)) (by unfold gau; /-> ⊢ AEMeasurable (fun t => ENNReal.ofReal (rexp (-(π * ‖x - y‖ ^ 2 / 4) * t ^ 2))) (volume.restrict (Ioi 0)) -/ fun_prop)
      --> this : Tendsto (fun x_1 => ∫⁻ (x_2 : ℝ) in Iic ↑x_1, ENNReal.ofReal (gau x y x_2) ∂volume.restrict (Ioi 0)) atTop (𝓝 (∫⁻ (x_1 : ℝ) in Ioi 0, ENNReal.ofReal (gau x y x_1)))
      simpa [Iic_inter_Ioi] using this
  have := (ENNReal.tendsto_toReal ENNReal.ofReal_ne_top).comp this
  --> this : Tendsto (ENNReal.toReal ∘ fun T => …) atTop (𝓝 (ENNReal.ofReal W).toReal)
  have p T : 0 ≤ ∫ y, soft T x y ∂μ := integral_nonneg (soft_nonneg T x)
  simpa [Function.comp_def, W0, p] using this

lemma onsager {D : ℝ} (D0 : 0 ≤ D) (hD : ∫⁻ x, ∫⁻ y, coul x y ∂μ ∂μ ≤ ENNReal.ofReal (2 * D)) (T : ℕ) {N : ℕ}
    {x : Conf N} (hx : ∀ i j, i ≠ j → x i ≠ x j) :
    N * ∑ i, ∫ y, soft T (x i) y ∂μ ≤ rep x + (N * T / 2 + N ^ 2 * D) := by
  have g x y : ∫⁻ a, gramE a x * gramE a y ∂gm (Ioc 0 T) = ENNReal.ofReal (soft T x y) := by
    rw [gram_gau measurableSet_Ioc Ioc_subset_Ioi_self, soft_eq]
  have am (a b : ℝ≥0∞) : 2 * (a * b) ≤ a * a + b ^ 2 := by
    induction a using ENNReal.recTopCoe
    --> ⊢ 2 * (∞ * b) ≤ ∞ * ∞ + b ^ 2
    · simp
    --> x✝ : NNReal  ⊢ 2 * (↑x✝ * b) ≤ ↑x✝ * ↑x✝ + b ^ 2
    induction b using ENNReal.recTopCoe
    --> ⊢ 2 * (↑x✝ * ∞) ≤ ↑x✝ * ↑x✝ + ∞ ^ 2
    · simp
    --> ⊢ 2 * (↑x✝¹ * ↑x✝) ≤ ↑x✝¹ * ↑x✝¹ + ↑x✝ ^ 2
    norm_cast
    --> ⊢ 2 * (x✝¹ * x✝) ≤ x✝¹ * x✝¹ + x✝ ^ 2
    rw [← sq, ← mul_assoc]; /-> ⊢ 2 * x✝¹ * x✝ ≤ x✝¹ ^ 2 + x✝ ^ 2 -/ exact two_mul_le_add_sq _ _
  have m := meas_gram_int μ
  --> m : Measurable fun a => ∫⁻ (y : Space), gramE a y ∂μ
  have h := lintegral_mono (μ := gm (Ioc 0 T)) fun a => am (∑ i, gramE a (x i)) (N * ∫⁻ y, gramE a y ∂μ)
  --> h : ∫⁻ (a : ℝ × Space), 2 * ((∑ i, gramE a (x i)) * (↑N * ∫⁻ (y : Space), gramE a y ∂μ)) ∂gm (Ioc 0 ↑T) ≤ ∫⁻ (a : ℝ × Space), (∑ i, gramE a (x i)) * ∑ i, gramE a (x i) + (↑N * ∫⁻ (y : Space), gramE a y ∂μ) ^ 2 ∂gm (Ioc 0 ↑T)
  have h1 : ∫⁻ a, 2 * ((∑ i, gramE a (x i)) * (N * ∫⁻ y, gramE a y ∂μ)) ∂gm (Ioc 0 T) =
      ENNReal.ofReal (2 * (N * ∑ i, ∫ y, soft T (x i) y ∂μ)) := by
    rw [lintegral_const_mul' _ _ (by simp)]
    --> ⊢ 2 * ∫⁻ (a : ℝ × Space), (∑ i, gramE a (x i)) * (↑N * ∫⁻ (y : Space), gramE a y ∂μ) ∂gm (Ioc 0 ↑T) = …
    simp only [mul_left_comm (∑ i, gramE _ (x i))]
    --> ⊢ 2 * ∫⁻ (a : ℝ × Space), ↑N * ((∑ i, gramE a (x i)) * ∫⁻ (y : Space), gramE a y ∂μ) ∂gm (Ioc 0 ↑T) = …
    rw [lintegral_const_mul' _ _ (by simp)]
    --> ⊢ 2 * (↑N * ∫⁻ (a : ℝ × Space), (∑ i, gramE a (x i)) * ∫⁻ (y : Space), gramE a y ∂μ ∂gm (Ioc 0 ↑T)) = …
    simp only [Finset.sum_mul]
    --> ⊢ 2 * (↑N * ∫⁻ (a : ℝ × Space), ∑ i, gramE a (x i) * ∫⁻ (y : Space), gramE a y ∂μ ∂gm (Ioc 0 ↑T)) = …
    rw [lintegral_finsetSum _ fun i _ => by fun_prop, ENNReal.ofReal_mul (by simp), ENNReal.ofReal_mul (by simp),
      ENNReal.ofReal_sum_of_nonneg fun i _ => integral_nonneg (soft_nonneg _ _)]
    --> ⊢ 2 * (↑N * ∑ b, ∫⁻ (a : ℝ × Space), gramE a (x b) * ∫⁻ (y : Space), gramE a y ∂μ ∂gm (Ioc 0 ↑T)) = ENNReal.ofReal 2 * (ENNReal.ofReal ↑N * ∑ i, ENNReal.ofReal (∫ (x_1 : Space), soft T (x i) x_1 ∂μ))
    simp [gram_one, g, softW_eq]
  have h2 : ∫⁻ a, (∑ i, gramE a (x i)) * (∑ i, gramE a (x i)) ∂gm (Ioc 0 T) ≤
      ENNReal.ofReal (2 * rep x) + ENNReal.ofReal (N * T) := by
    simp only [Finset.sum_mul_sum]
    --> ⊢ ∫⁻ (a : ℝ × Space), ∑ i, ∑ j, gramE a (x i) * gramE a (x j) ∂gm (Ioc 0 ↑T) ≤ …
    rw [lintegral_finsetSum _ fun i _ => by fun_prop, ← rep_coul hx,
      show ENNReal.ofReal (N * T) = ∑ _i : Fin N, ENNReal.ofReal T by simp, ← Finset.sum_add_distrib]
    --> ⊢ ∑ b, ∫⁻ (a : ℝ × Space), ∑ j, gramE a (x b) * gramE a (x j) ∂gm (Ioc 0 ↑T) ≤ ∑ x_1, (∑ j ∈ Finset.univ.erase x_1, coul (x x_1) (x j) + ENNReal.ofReal ↑T)
    gcongr with i
    --> i : Fin N;  a✝ : i ∈ Finset.univ
    --> ⊢ ∫⁻ (a : ℝ × Space), ∑ j, gramE a (x i) * gramE a (x j) ∂gm (Ioc 0 ↑T) ≤ ∑ j ∈ Finset.univ.erase i, coul (x i) (x j) + ENNReal.ofReal ↑T
    rw [lintegral_finsetSum _ fun i _ => by fun_prop, ← Finset.sum_erase_add _ _ (Finset.mem_univ i)]
    --> ⊢ ∑ x_1 ∈ Finset.univ.erase i, ∫⁻ (a : ℝ × Space), gramE a (x i) * gramE a (x x_1) ∂gm (Ioc 0 ↑T) + ∫⁻ (a : ℝ × Space), gramE a (x i) * gramE a (x i) ∂gm (Ioc 0 ↑T) ≤ …
    simp only [g]
    --> ⊢ ∑ x_1 ∈ Finset.univ.erase i, ENNReal.ofReal (soft T (x i) (x x_1)) + ENNReal.ofReal (soft T (x i) (x i)) ≤ …
    exact add_le_add (Finset.sum_le_sum fun j _ => soft_coul _ _ _)
      (ENNReal.ofReal_le_ofReal ((le_abs_self _).trans (soft_le _ _ _)))
  have h3 : ∫⁻ a, (N * ∫⁻ y, gramE a y ∂μ) ^ 2 ∂gm (Ioc 0 T) ≤ ENNReal.ofReal (N ^ 2 * (2 * D)) := by
    simp only [mul_pow]
    --> ⊢ ∫⁻ (a : ℝ × Space), ↑N ^ 2 * (∫⁻ (y : Space), gramE a y ∂μ) ^ 2 ∂gm (Ioc 0 ↑T) ≤ ENNReal.ofReal (↑N ^ 2 * (2 * D))
    rw [lintegral_const_mul' _ _ (by simp), gram_two, ENNReal.ofReal_mul (by positivity)]
    --> ⊢ ↑N ^ 2 * ∫⁻ (x : Space), ∫⁻ (y : Space), ∫⁻ (a : ℝ × Space), gramE a x * gramE a y ∂gm (Ioc 0 ↑T) ∂μ ∂μ ≤ ENNReal.ofReal (↑N ^ 2) * ENNReal.ofReal (2 * D)
    refine mul_le_mul' (by simp) (le_trans ?_ hD)
    --> ⊢ … ≤ ∫⁻ (x : Space), ∫⁻ (y : Space), coul x y ∂μ ∂μ
    exact lintegral_mono fun x => lintegral_mono fun y => g x y ▸ soft_coul _ _ _
  rw [h1, lintegral_add_left (by fun_prop)] at h
  --> h : ENNReal.ofReal (2 * (↑N * ∑ i, ∫ (y : Space), soft T (x i) y ∂μ)) ≤ ∫⁻ (a : ℝ × Space), … ∂gm (Ioc 0 ↑T) + ∫⁻ (a : ℝ × Space), … ∂gm (Ioc 0 ↑T)
  have r0 := rep_nonneg x
  --> r0 : 0 ≤ rep x
  have := h.trans (add_le_add h2 h3)
  --> this : ENNReal.ofReal (2 * (↑N * ∑ i, ∫ (y : Space), soft T (x i) y ∂μ)) ≤ ENNReal.ofReal (2 * rep x) + ENNReal.ofReal (↑N * ↑T) + ENNReal.ofReal (↑N ^ 2 * (2 * D))
  rw [← ENNReal.ofReal_add (by positivity) (by positivity), ← ENNReal.ofReal_add (by positivity) (by positivity),
    ENNReal.ofReal_le_ofReal_iff (by positivity)] at this
  --> this : 2 * (↑N * ∑ i, ∫ (y : Space), soft T (x i) y ∂μ) ≤ 2 * rep x + ↑N * ↑T + ↑N ^ 2 * (2 * D)
  linarith

lemma soft_pot {k W : Space → ℝ} (k0 : ∀ x, 0 ≤ k x) (ki : Integrable fun x => k x ^ 5)
    (hW : ∀ x, x ≠ 0 → 0 ≤ W x ∧ ∫⁻ y, coul x y ∂μ = ENNReal.ofReal (W x) ∧ 1 / ‖x‖ - W x ≤ k x ^ 2)
    {r ε I : ℝ} (hr : 0 < r) (hε : 0 < ε) (hI : ∫ x, k x ^ 5 < I) :
    ∃ (T : ℕ) (v : Space → ℝ), CC v ∧ (∀ x, 0 ≤ v x) ∧ ∫ x, v x ^ 5 ≤ I ∧
      ∀ x, cut r x ≤ v x ^ 2 + (∫ y, soft T x y ∂μ) + ε := by
  have hc := cut_cont hr
  --> hc : Continuous (cut r)
  have cb : CC fun x => √(cut r x - ε) := ⟨by fun_prop, HasCompactSupport.intro (isCompact_closedBall 0 (1 / ε))
    fun x hx => by
      --> x : Space;  hx : x ∉ Metric.closedBall 0 (1 / ε)  ⊢ √(cut r x - ε) = 0
      rw [mem_closedBall_zero_iff, not_le] at hx
      --> hx : 1 / ε < ‖x‖
      refine sqrt_eq_zero_of_nonpos (sub_nonpos.2 ((cut_le r x).trans ?_))
      --> ⊢ 1 / ‖x‖ ≤ ε
      exact (one_div_le (lt_trans (by positivity) hx) hε).2 hx.le⟩
  let v (T : ℕ) (x) := √(cut r x - ε - ∫ y, soft T x y ∂μ)
  have le T x : v T x ≤ √(cut r x - ε) := sqrt_le_sqrt (sub_le_self _ (integral_nonneg (soft_nonneg _ _)))
  have v0 T x : 0 ≤ v T x := sqrt_nonneg _
  have cv T : CC (v T) := cb.of ((hc.sub continuous_const).sub (softW_cont μ T)).sqrt
    fun x hx => le_antisymm (hx ▸ le T x) (v0 T x)
  have ae : ∀ᵐ x : Space, x ≠ 0 := by simp [ae_iff]
  have lim : Tendsto (fun T => ∫ x, v T x ^ 5) atTop (𝓝 (∫ x, √(cut r x - ε - W x) ^ 5)) := by
    refine tendsto_integral_of_dominated_convergence (fun x => √(cut r x - ε) ^ 5)
      (fun T => ((cv T).c.pow 5).aestronglyMeasurable) (cb.of (cb.c.pow 5) (by simp)).int
      (fun T => ae_of_all _ fun x => ?_) (ae.mono fun x hx => ?_)
    --> T : ℕ;  x : Space  ⊢ ‖v T x ^ 5‖ ≤ √(cut r x - ε) ^ 5
    · rw [norm_pow, norm_of_nonneg (v0 T x)]; /-> ⊢ v T x ^ 5 ≤ √(cut r x - ε) ^ 5 -/ exact pow_le_pow_left₀ (v0 T x) (le T x) 5
    --> x : Space;  hx : x ≠ 0  ⊢ Tendsto (fun n => v n x ^ 5) atTop (𝓝 (√(cut r x - ε - W x) ^ 5))
    · exact ((softW_lim μ (hW x hx).1 (hW x hx).2.1).const_sub _).sqrt.pow 5
  have : ∫ x, √(cut r x - ε - W x) ^ 5 ≤ ∫ x, k x ^ 5 :=
    integral_mono_of_nonneg (ae_of_all _ fun x => by positivity) ki (ae.mono fun x hx =>
      pow_le_pow_left₀ (sqrt_nonneg _) (sqrt_le_iff.2 ⟨k0 x, by linarith [(hW x hx).2.2, cut_le r x]⟩) 5)
  obtain ⟨T, hT⟩ := (lim.eventually (gt_mem_nhds (this.trans_lt hI))).exists
  --> T : ℕ;  hT : ∫ (x : Space), v T x ^ 5 < I
  refine ⟨T, v T, cv T, v0 T, hT.le, fun x => ?_⟩
  --> x : Space  ⊢ cut r x ≤ v T x ^ 2 + ∫ (y : Space), soft T x y ∂μ + ε
  simp only [v, sq_sqrt']
  --> ⊢ cut r x ≤ max (cut r x - ε - ∫ (y : Space), soft T x y ∂μ) 0 + ∫ (y : Space), soft T x y ∂μ + ε
  linarith [le_max_left (cut r x - ε - ∫ y, soft T x y ∂μ) 0]

/-- Any screening charge `μ` bounds the ionization energy from above by the dual Thomas–Fermi functional. -/
theorem not_claim {k W : Space → ℝ} (k0 : ∀ x, 0 ≤ k x) (ki : Integrable fun x => k x ^ 5)
    (hW : ∀ x, x ≠ 0 → 0 ≤ W x ∧ ∫⁻ y, coul x y ∂μ = ENNReal.ofReal (W x) ∧ 1 / ‖x‖ - W x ≤ k x ^ 2)
    {D b : ℝ} (D0 : 0 ≤ D) (hD : ∫⁻ x, ∫⁻ y, coul x y ∂μ ∂μ ≤ ENNReal.ofReal (2 * D))
    (hb : 2 * c1 * (∫ x, k x ^ 5) + D < b) : ¬Claim b := by
  have c0 := c1_pos
  --> c0 : 0 < c1
  obtain ⟨I, hI, hI'⟩ := exists_between ((lt_div_iff₀' (by positivity)).2 (lt_sub_iff_add_lt.2 hb))
  --> I : ℝ;  hI : ∫ (x : Space), k x ^ 5 < I;  hI' : I < (b - D) / (2 * c1)
  rw [lt_div_iff₀' (by positivity)] at hI'
  --> hI' : 2 * c1 * I < b - D
  obtain ⟨ε, hε, hε'⟩ : ∃ ε, 0 < ε ∧ 2 * c1 * I < b - D - 2 * ε := ⟨(b - D - 2 * c1 * I) / 3, by linarith, by linarith⟩
  obtain ⟨η, hη, hB⟩ := bulk' hε'
  --> η : ℝ;  hη : η > 0
  --> hB : ∀ (k : Space → ℝ), CC k → (∀ (y : Space), 0 ≤ k y) → ∫ (y : Space), k y ^ 5 ≤ I → ∀ᶠ (l : ℝ) in atTop, ∀ (S : ℝ) (n t : Space → ℝ), OB (2 * S) n t → ∫ (y : Space), n y = l ^ 3 * S → (l ^ 2 * ∫ (y : Space), k y ^ 2 * n y) + η * ((∫ (y : Space), t y) + 2 * S * l ^ 5) ≤ (∫ (y : Space), t y) + (b - D - 2 * ε) * l ^ 5 * S
  obtain ⟨r, hr, hC⟩ := core hη
  --> r : ℝ;  hr : r > 0
  --> hC : ∀ (P : ℝ) (n t : Space → ℝ), OB P n t → ∀ (l : ℝ), 0 ≤ l → ∀ᶠ (j : ℕ) in atTop, l ^ 2 * ((∫ (y : Space), cut ((1 / 32) ^ j) y * n y) - ∫ (y : Space), cut r y * n y) ≤ η * ((∫ (y : Space), t y) + P * l ^ 5)
  obtain ⟨T, v, cv, v0, vI, hv⟩ := soft_pot μ k0 ki hW hr hε hI
  --> T : ℕ;  v : Space → ℝ;  cv : CC v;  v0 : ∀ (x : Space), 0 ≤ v x;  vI : ∫ (x : Space), v x ^ 5 ≤ I
  --> hv : ∀ (x : Space), cut r x ≤ v x ^ 2 + ∫ (y : Space), soft T x y ∂μ + ε
  suffices h : ∀ᶠ Z : ℕ in atTop, ∀ up, EnergyAtLeast Z up [((Z : ℝ), 0)] (-b * (Z : ℝ) ^ (7 / 3 : ℝ)) by
    --> h : ∀ᶠ (Z : ℕ) in atTop, ∀ (up : ℕ), EnergyAtLeast Z up [(↑Z, 0)] (-b * ↑Z ^ (7 / 3))
    intro hc
    --> hc : Claim b  ⊢ False
    obtain ⟨Z, ⟨up, h1⟩, h2⟩ := (hc.and h).exists
    --> Z : ℕ;  h2 : ∀ (up : ℕ), EnergyAtLeast Z up [(↑Z, 0)] (-b * ↑Z ^ (7 / 3));  up : ℕ
    --> h1 : ¬EnergyAtLeast Z up [(↑Z, 0)] (-b * ↑Z ^ (7 / 3))
    exact h1 (h2 up)
  apply eventually_cube
  --> ⊢ ∀ᶠ (l : ℝ) in atTop, ∀ (Z : ℕ), 0 < l → ↑Z = l ^ 3 → ↑Z ^ (7 / 3) = l ^ 7 → …
  filter_upwards [hB v cv v0 vI, ((tendsto_pow_atTop three_ne_zero).const_mul_atTop hε).eventually_ge_atTop (T / 2 : ℝ)]
    with l hB hT Z hl hZ h7 up
  --> l : ℝ
  --> hB : ∀ (S : ℝ) (n t : Space → ℝ), OB (2 * S) n t → ∫ (y : Space), n y = l ^ 3 * S → (l ^ 2 * ∫ (y : Space), v y ^ 2 * n y) + … ≤ …
  --> hT : ↑T / 2 ≤ ε * l ^ 3;  Z : ℕ;  hl : 0 < l;  hZ : ↑Z = l ^ 3;  h7 : ↑Z ^ (7 / 3) = l ^ 7;  up : ℕ
  rw [h7, energy_iff _ _ _ hl]
  --> ⊢ EA Z up l (-b * l ^ 7)
  intro ψ hψ ha
  --> ψ : Conf Z → ℝ;  hψ : SC ψ;  ha : Anti up ψ
  --> ⊢ -b * l ^ 7 * ∫ (x : Conf Z), ψ x ^ 2 ≤ (l ^ 2 * ∫ (x : Fin Z → Space), kinetic ψ x) + l * ((∫ (x : Conf Z), rep x * ψ x ^ 2) - ↑Z * ∫ (x : Conf Z), att x * ψ x ^ 2)
  obtain _ | n := Z
  --> hZ : ↑0 = l ^ 3;  h7 : ↑0 ^ (7 / 3) = l ^ 7;  ψ : Conf 0 → ℝ
  --> ⊢ -b * l ^ 7 * ∫ (x : Conf 0), ψ x ^ 2 ≤ (l ^ 2 * ∫ (x : Fin 0 → Space), kinetic ψ x) + l * ((∫ (x : Conf 0), rep x * ψ x ^ 2) - ↑0 * ∫ (x : Conf 0), att x * ψ x ^ 2)
  · exact absurd hZ (by simpa using (pow_pos hl 3).ne)
  --> n : ℕ;  hZ : ↑(n + 1) = l ^ 3;  h7 : ↑(n + 1) ^ (7 / 3) = l ^ 7;  ψ : Conf (n + 1) → ℝ
  --> ⊢ -b * l ^ 7 * ∫ (x : Conf (n + 1)), ψ x ^ 2 ≤ (l ^ 2 * ∫ (x : Fin (n + 1) → Space), kinetic ψ x) + l * ((∫ (x : Conf (n + 1)), rep x * ψ x ^ 2) - ↑(n + 1) * ∫ (x : Conf (n + 1)), att x * ψ x ^ 2)
  obtain ⟨d, t, h, ht, hd⟩ := exists_OB hψ ha
  --> d t : Space → ℝ;  h : OB (2 * ∫ (x : Conf (n + 1)), ψ x ^ 2) d t
  --> ht : ∫ (y : Space), t y = ∫ (x : Fin (n + 1) → Space), kinetic ψ x
  --> hd : ∀ (w : Space → ℝ), Continuous w → ∫ (y : Space), w y * d y = ∫ (x : Conf (n + 1)), (∑ i, w (x i)) * ψ x ^ 2
  have cW := softW_cont μ T
  --> cW : Continuous fun x => ∫ (y : Space), soft T x y ∂μ
  have hn : ∫ y, d y = l ^ 3 * ∫ x, ψ x ^ 2 := by
    rw [← hZ]; /-> ⊢ ∫ (y : Space), d y = ↑(n + 1) * ∫ (x : Conf (n + 1)), ψ x ^ 2 -/ simpa [integral_const_mul] using hd (fun _ => 1) continuous_const
  have a1 := hB _ d t h hn
  --> a1 : (l ^ 2 * ∫ (y : Space), v y ^ 2 * d y) + η * ((∫ (y : Space), t y) + (2 * ∫ (x : Conf (n + 1)), ψ x ^ 2) * l ^ 5) ≤ (∫ (y : Space), t y) + (b - D - 2 * ε) * l ^ 5 * ∫ (x : Conf (n + 1)), ψ x ^ 2
  have lim : Tendsto (fun j : ℕ => ∫ y, cut ((1 / 32) ^ j) y * d y) atTop (𝓝 (∫ x, att x * ψ x ^ 2)) := by
    have c (j : ℕ) := cut_cont (r := (1 / 32) ^ j) (by positivity)
    --> c : ∀ (j : ℕ), Continuous (cut ((1 / 32) ^ j))
    simp only [hd _ (c _)]
    --> ⊢ Tendsto (fun j => ∫ (x : Conf (n + 1)), (∑ i, cut ((1 / 32) ^ j) (x i)) * ψ x ^ 2) atTop …
    refine tendsto_integral_of_dominated_convergence _ (fun j => ?_) (int_att hψ.cc.sq)
      (fun j => ae_of_all _ fun x => ?_) (ae_of_all _ fun x => (tendsto_finsetSum _ fun i _ => ?_).mul_const _)
    --> j : ℕ  ⊢ AEStronglyMeasurable (fun x => (∑ i, cut ((1 / 32) ^ j) (x i)) * ψ x ^ 2) volume
    · have := c j
      --> this : Continuous (cut ((1 / 32) ^ j))
      exact (hψ.cc.sq.mul (by fun_prop)).c.aestronglyMeasurable
    --> j : ℕ;  x : Conf (n + 1)  ⊢ ‖(∑ i, cut ((1 / 32) ^ j) (x i)) * ψ x ^ 2‖ ≤ att x * ψ x ^ 2
    · rw [norm_of_nonneg (by unfold cut; positivity), att]
      --> ⊢ (∑ i, cut ((1 / 32) ^ j) (x i)) * ψ x ^ 2 ≤ (∑ i, 1 / ‖x i‖) * ψ x ^ 2
      gcongr; /-> i : Fin (n + 1);  a✝ : i ∈ Finset.univ  ⊢ cut ((1 / 32) ^ j) (x i) ≤ 1 / ‖x i‖ -/ exact cut_le _ _
    --> x : Conf (n + 1);  i : Fin (n + 1);  x✝ : i ∈ Finset.univ
    --> ⊢ Tendsto (fun n => cut ((1 / 32) ^ n) (x i)) atTop (𝓝 (1 / ‖x i‖))
    · rcases (norm_nonneg (x i)).eq_or_lt with h | h
      --> h : 0 = ‖x i‖
      · simp [cut, ← h]
      --> h : 0 < ‖x i‖
      refine tendsto_const_nhds.congr' ?_
      --> ⊢ (fun x_1 => 1 / ‖x i‖) =ᶠ[atTop] fun n => cut ((1 / 32) ^ n) (x i)
      filter_upwards [(tendsto_pow_atTop_nhds_zero_of_lt_one (r := (1 / 32 : ℝ)) (by norm_num)
        (by norm_num)).eventually (gt_mem_nhds h)] with j hj using (cut_eq hj.le).symm
  have a2 := le_of_tendsto ((lim.sub_const _).const_mul _) (hC _ d t h l hl.le)
  --> a2 : l ^ 2 * ((∫ (x : Conf (n + 1)), att x * ψ x ^ 2) - ∫ (y : Space), cut r y * d y) ≤ η * ((∫ (y : Space), t y) + (2 * ∫ (x : Conf (n + 1)), ψ x ^ 2) * l ^ 5)
  have a3 : ∫ y, cut r y * d y ≤ (∫ y, v y ^ 2 * d y) + (∫ x, (∫ y, soft T x y ∂μ) * d x) + ε * ∫ y, d y := by
    have i1 := (h.cn.mul cv.sq.c).int (μ := volume)
    --> i1 : Integrable (fun x => v x ^ 2 * d x) volume
    have i2 := (h.cn.mul cW).int (μ := volume)
    --> i2 : Integrable (fun x => (∫ (y : Space), soft T x y ∂μ) * d x) volume
    rw [← integral_const_mul, ← integral_add i1 i2, ← integral_add (i1.fun_add i2) (h.cn.int.const_mul _)]
    --> ⊢ ∫ (y : Space), cut r y * d y ≤ ∫ (a : Space), v a ^ 2 * d a + (∫ (y : Space), soft T a y ∂μ) * d a + ε * d a
    refine integral_mono (h.cn.mul (cut_cont hr)).int ((i1.add i2).add (h.cn.int.const_mul _)) fun y => ?_
    --> y : Space  ⊢ cut r y * d y ≤ v y ^ 2 * d y + (∫ (y_1 : Space), soft T y y_1 ∂μ) * d y + ε * d y
    simp only [← add_mul]
    --> ⊢ cut r y * d y ≤ (v y ^ 2 + ∫ (y_1 : Space), soft T y y_1 ∂μ + ε) * d y
    exact mul_le_mul_of_nonneg_right (hv y) (h.n0 y)
  have a4 : l ^ 3 * ∫ x, (∫ y, soft T x y ∂μ) * d x ≤
      (∫ x, rep x * ψ x ^ 2) + (l ^ 3 * T / 2 + (l ^ 3) ^ 2 * D) * ∫ x, ψ x ^ 2 := by
    rw [hd _ cW, ← integral_const_mul, ← integral_const_mul,
      ← integral_add (int_rep hψ.cc.sq) (hψ.cc.sq.int.const_mul _), ← hZ]
    --> ⊢ ∫ (a : Conf (n + 1)), ↑(n + 1) * ((∑ i, ∫ (y : Space), soft T (a i) y ∂μ) * ψ a ^ 2) ≤ ∫ (a : Conf (n + 1)), rep a * ψ a ^ 2 + (↑(n + 1) * ↑T / 2 + ↑(n + 1) ^ 2 * D) * ψ a ^ 2
    refine integral_mono_ae ((hψ.cc.sq.mul (continuous_finsetSum _ fun i _ =>
      cW.comp (continuous_apply i))).int.const_mul _)
      ((int_rep hψ.cc.sq).add (hψ.cc.sq.int.const_mul _)) ((ae_distinct _).mono fun x hx => ?_)
    --> x : Conf (n + 1);  hx : ∀ (i j : Fin (n + 1)), i ≠ j → x i ≠ x j  ⊢ (fun a => …) x ≤ (fun a => …) x
    simp only [← add_mul, ← mul_assoc]
    --> ⊢ (↑(n + 1) * ∑ i, ∫ (y : Space), soft T (x i) y ∂μ) * ψ x ^ 2 ≤ (rep x + …) * ψ x ^ 2
    exact mul_le_mul_of_nonneg_right (onsager μ D0 hD T hx) (sq_nonneg _)
  rw [hZ, ← ht]
  --> ⊢ … ≤ (l ^ 2 * ∫ (y : Space), t y) + l * (… - l ^ 3 * …)
  rw [hn] at a3
  --> a3 : ∫ (y : Space), cut r y * d y ≤ … + ε * (l ^ 3 * ∫ (x : Conf (n + 1)), ψ x ^ 2)
  linarith [mul_le_mul_of_nonneg_left (add_le_add a1 a2) (sq_nonneg l), mul_le_mul_of_nonneg_left a3 (pow_pos hl 4).le,
    mul_le_mul_of_nonneg_left a4 hl.le, mul_le_mul_of_nonneg_left hT (by positivity : 0 ≤ l ^ 4 * ∫ x, ψ x ^ 2)]
end

end TF
end
/-! ## The energy of a Slater determinant -/
noncomputable section
namespace TF
open MeasureTheory Filter Topology Real Finset
open scoped ENNReal ComplexConjugate

variable {N : ℕ}

def perms (N up : ℕ) : Finset (Equiv.Perm (Fin N)) := univ.filter fun σ => ∀ i, (σ i).val < up ↔ i.val < up
def sg (σ : Equiv.Perm (Fin N)) : ℝ := ((Equiv.Perm.sign σ : ℤ) : ℝ)
def sl (up : ℕ) (f : Fin N → Fin N → Space → ℂ) (x : Conf N) : ℂ := ∑ σ ∈ perms N up, sg σ * ∏ l, f l (σ l) (x l)
def ip (w : Space → ℝ) (f g : Space → ℂ) : ℂ := ∫ y, w y * (conj (f y) * g y)
def kinC (f : Space → ℂ) : ℝ := ∑ k, (∫ y, ‖fderiv ℝ f y (ev k)‖ ^ 2) / 2
abbrev dens (ρ : Space → ℝ) : Measure Space := volume.withDensity fun y => ENNReal.ofReal (ρ y)

lemma mem_perms {up : ℕ} {σ : Equiv.Perm (Fin N)} : σ ∈ perms N up ↔ ∀ i, (σ i).val < up ↔ i.val < up := by
  simp [perms]
lemma sg_sq (σ : Equiv.Perm (Fin N)) : sg σ * sg σ = 1 := by
  rcases Int.units_eq_one_or (Equiv.Perm.sign σ) with h | h <;> simp [sg, h]
lemma sg_swap (σ : Equiv.Perm (Fin N)) {i j : Fin N} (h : i ≠ j) : sg (σ * Equiv.swap i j) = -sg σ := by
  simp [sg, h]
lemma ip_self (w f) : ip w f f = ((∫ y, w y * ‖f y‖ ^ 2 : ℝ) : ℂ) := by
  rw [← integral_complex_ofReal]; /-> ⊢ ip w f f = ∫ (x : Space), ↑(w x * ‖f x‖ ^ 2) -/ simp [ip, Complex.conj_mul']
lemma ip_conj (w f g) : ip w g f = conj (ip w f g) := by
  simp [ip, ← integral_conj, mul_comm]

lemma sl_int (up : ℕ) {f : Fin N → Fin N → Space → ℂ} (hf : ∀ l a, CC (f l a)) (w : Fin N → Space → ℝ)
    (hw : ∀ l, LocallyIntegrable (w l)) : ∫ x, (∏ l, w l (x l)) * ‖sl up f x‖ ^ 2 =
      ∑ σ ∈ perms N up, ∑ τ ∈ perms N up, sg σ * sg τ * (∏ l, ip (w l) (f l (σ l)) (f l (τ l))).re := by
  have e x : (((∏ l, w l (x l)) * ‖sl up f x‖ ^ 2 : ℝ) : ℂ) = ∑ σ ∈ perms N up, ∑ τ ∈ perms N up,
      ((sg σ * sg τ : ℝ) : ℂ) * ∏ l, w l (x l) * (conj (f l (σ l) (x l)) * f l (τ l) (x l)) := by
    push_cast
    --> ⊢ (∏ i, ↑(w i (x i))) * ↑‖sl up f x‖ ^ 2 = ∑ x_1 ∈ perms N up, ∑ x_2 ∈ perms N up, ↑(sg x_1) * ↑(sg x_2) * ∏ l, ↑(w l (x l)) * ((starRingEnd ℂ) (f l (x_1 l) (x l)) * f l (x_2 l) (x l))
    rw [← Complex.conj_mul', sl, map_sum, sum_mul_sum]
    --> ⊢ (∏ i, ↑(w i (x i))) * ∑ i ∈ perms N up, ∑ j ∈ perms N up, (starRingEnd ℂ) (↑(sg i) * ∏ l, f l (i l) (x l)) * (↑(sg j) * ∏ l, f l (j l) (x l)) = …
    simp only [mul_sum, prod_mul_distrib, map_mul, map_prod, Complex.conj_ofReal]
    --> ⊢ ∑ x_1 ∈ perms N up, ∑ i ∈ perms N up, (∏ i, ↑(w i (x i))) * ((↑(sg x_1) * ∏ x_2, (starRingEnd ℂ) (f x_2 (x_1 x_2) (x x_2))) * (↑(sg i) * ∏ l, f l (i l) (x l))) = ∑ x_1 ∈ perms N up, ∑ x_2 ∈ perms N up, ↑(sg x_1) * ↑(sg x_2) * ((∏ i, ↑(w i (x i))) * ((∏ x_3, (starRingEnd ℂ) (f x_3 (x_1 x_3) (x x_3))) * ∏ x_3, f x_3 (x_2 x_3) (x x_3)))
    exact sum_congr rfl fun _ _ => sum_congr rfl fun _ _ => by ring
  have i (σ τ : Equiv.Perm (Fin N)) :
      Integrable fun x : Conf N => ∏ l, w l (x l) * (conj (f l (σ l) (x l)) * f l (τ l) (x l)) := by
    refine Integrable.fintype_prod (f := fun l y => w l y * (conj (f l (σ l) y) * f l (τ l) y)) fun l => ?_
    --> l : Fin N  ⊢ Integrable (fun y => ↑(w l y) * ((starRingEnd ℂ) (f l (σ l) y) * f l (τ l) y)) volume
    exact (hw l).integrable_smul_right_of_hasCompactSupport
      ((Complex.continuous_conj.comp (hf l (σ l)).c).mul (hf l (τ l)).c) (hf l (τ l)).s.mul_left
  rw [← Complex.ofReal_re (∫ x, _), ← integral_complex_ofReal]
  --> ⊢ (∫ (x : Conf N), ↑((∏ l, w l (x l)) * ‖sl up f x‖ ^ 2)).re = …
  simp only [e]
  --> ⊢ (∫ (x : Conf N), ∑ σ ∈ perms N up, ∑ τ ∈ perms N up, ↑(sg σ * sg τ) * ∏ l, ↑(w l (x l)) * ((starRingEnd ℂ) (f l (σ l) (x l)) * f l (τ l) (x l))).re = …
  rw [integral_finsetSum _ fun σ _ => integrable_finsetSum _ fun τ _ => (i σ τ).const_mul _, Complex.re_sum]
  --> ⊢ ∑ i ∈ perms N up, (∫ (a : Conf N), ∑ i_1 ∈ perms N up, ↑(sg i * sg i_1) * ∏ l, ↑(w l (a l)) * ((starRingEnd ℂ) (f l (i l) (a l)) * f l (i_1 l) (a l))).re = …
  refine sum_congr rfl fun σ _ => ?_
  --> σ : Equiv.Perm (Fin N);  x✝ : σ ∈ perms N up
  --> ⊢ (∫ (a : Conf N), ∑ i ∈ perms N up, ↑(sg σ * sg i) * ∏ l, ↑(w l (a l)) * ((starRingEnd ℂ) (f l (σ l) (a l)) * f l (i l) (a l))).re = …
  rw [integral_finsetSum _ fun τ _ => (i σ τ).const_mul _, Complex.re_sum]
  --> ⊢ ∑ i ∈ perms N up, (∫ (a : Conf N), …).re = …
  refine sum_congr rfl fun τ _ => ?_
  --> τ : Equiv.Perm (Fin N);  x✝ : τ ∈ perms N up
  --> ⊢ (∫ (a : Conf N), ↑(sg σ * sg τ) * ∏ l, ↑(w l (a l)) * ((starRingEnd ℂ) (f l (σ l) (a l)) * f l (τ l) (a l))).re = …
  rw [integral_const_mul, Complex.re_ofReal_mul,
    integral_fintype_prod_volume_eq_prod (fun l y => w l y * (conj (f l (σ l) y) * f l (τ l) y))]
  --> ⊢ sg σ * sg τ * (∏ i, ∫ (x : Space), ↑(w i x) * ((starRingEnd ℂ) (f i (σ i) x) * f i (τ i) x)).re = …
  rfl

structure Orb (up : ℕ) (φ : Fin N → Space → ℂ) : Prop where
  sc : ∀ a, SC (φ a)
  on : ∀ a b : Fin N, (a.val < up ↔ b.val < up) → ip (fun _ => 1) (φ a) (φ b) = if a = b then 1 else 0

section
variable {up : ℕ} {φ : Fin N → Space → ℂ} (h : Orb up φ)
include h

lemma Orb.on' {σ τ} (hσ : σ ∈ perms N up) (hτ : τ ∈ perms N up) (l : Fin N) :
    ip (fun _ => 1) (φ (σ l)) (φ (τ l)) = if σ l = τ l then 1 else 0 :=
  h.on _ _ ((mem_perms.1 hσ l).trans (mem_perms.1 hτ l).symm)

lemma Orb.one (i : Fin N) {g : Fin N → Space → ℂ} (hg : ∀ a, CC (g a)) {w : Space → ℝ} (hw : LocallyIntegrable w) :
    ∫ x, w (x i) * ‖sl up (fun l => if l = i then g else φ) x‖ ^ 2 = ∑ σ ∈ perms N up, ∫ y, w y * ‖g (σ i) y‖ ^ 2 := by
  have := sl_int up (f := fun l => if l = i then g else φ) (fun l a => by split_ifs; /-> l a : Fin N;  h✝ : l = i  ⊢ CC (g a) -/ exacts [hg a, (h.sc a).cc])
    (fun l => if l = i then w else fun _ => 1) (fun l => by split_ifs; /-> l : Fin N;  h✝ : l = i  ⊢ LocallyIntegrable w volume -/ exacts [hw, locallyIntegrable_const _])
  --> this : ∫ (x : Conf N), (∏ l, (if l = i then w else fun x => 1) (x l)) * ‖sl up (fun l => if l = i then g else φ) x‖ ^ 2 = ∑ σ ∈ perms N up, ∑ τ ∈ perms N up, sg σ * sg τ * (∏ l, ip (if l = i then w else fun x => 1) ((if l = i then g else φ) (σ l)) ((if l = i then g else φ) (τ l))).re
  refine Eq.trans (by simp [ite_apply]) (this.trans (sum_congr rfl fun σ hσ => ?_))
  --> σ : Equiv.Perm (Fin N);  hσ : σ ∈ perms N up
  --> ⊢ ∑ τ ∈ perms N up, sg σ * sg τ * (∏ l, ip (if l = i then w else fun x => 1) ((if l = i then g else φ) (σ l)) ((if l = i then g else φ) (τ l))).re = …
  rw [sum_eq_single_of_mem σ hσ, sg_sq, Fintype.prod_eq_single i]
  --> ⊢ 1 * (ip (if i = i then w else fun x => 1) ((if i = i then g else φ) (σ i)) ((if i = i then g else φ) (σ i))).re = …
  · simp only [if_true, ip_self, one_mul, Complex.ofReal_re]
  --> ⊢ ∀ (x : Fin N), x ≠ i → ip (if x = i then w else fun x => 1) ((if x = i then g else φ) (σ x)) ((if x = i then g else φ) (σ x)) = 1
  · intro l hl; /-> l : Fin N;  hl : l ≠ i  ⊢ ip (if l = i then w else fun x => 1) ((if l = i then g else φ) (σ l)) ((if l = i then g else φ) (σ l)) = 1 -/ simp [hl, h.on' hσ hσ]
  --> ⊢ ∀ b ∈ perms N up, b ≠ σ → sg σ * sg b * (∏ l, ip (if l = i then w else fun x => 1) ((if l = i then g else φ) (σ l)) ((if l = i then g else φ) (b l))).re = 0
  · intro τ hτ hne
    --> τ : Equiv.Perm (Fin N);  hτ : τ ∈ perms N up;  hne : τ ≠ σ
    --> ⊢ sg σ * sg τ * (∏ l, ip (if l = i then w else fun x => 1) ((if l = i then g else φ) (σ l)) ((if l = i then g else φ) (τ l))).re = 0
    obtain ⟨l, h1, h2⟩ : ∃ l, l ≠ i ∧ σ l ≠ τ l := by
      by_contra! H
      --> H : ∀ (l : Fin N), l ≠ i → σ l = τ l  ⊢ False
      refine hne (Equiv.ext fun l => ?_)
      --> l : Fin N  ⊢ τ l = σ l
      obtain ⟨m, hm⟩ := σ.surjective (τ l)
      --> m : Fin N;  hm : σ m = τ l
      have := τ.injective (a₁ := m) (a₂ := l)
      --> this : τ m = τ l → m = l
      grind
    rw [prod_eq_zero (mem_univ l) (by simp [h1, h.on' hσ hτ, h2])]; /-> ⊢ sg σ * sg τ * Complex.re 0 = 0 -/ simp

lemma Orb.two {i j : Fin N} (hij : i ≠ j) {w : Space → ℝ} (hw : LocallyIntegrable w) :
    ∫ x, w (x i) * w (x j) * ‖sl up (fun _ => φ) x‖ ^ 2 ≤
      ∑ σ ∈ perms N up, (∫ y, w y * ‖φ (σ i) y‖ ^ 2) * ∫ y, w y * ‖φ (σ j) y‖ ^ 2 := by
  have := sl_int up (f := fun _ => φ) (fun l a => (h.sc a).cc)
    (fun l => if l = i ∨ l = j then w else fun _ => 1) (fun l => by split_ifs; /-> l : Fin N;  h✝ : l = i ∨ l = j  ⊢ LocallyIntegrable w volume -/ exacts [hw, locallyIntegrable_const _])
  --> this : ∫ (x : Conf N), (∏ l, (if l = i ∨ l = j then w else fun x => 1) (x l)) * ‖sl up (fun x => φ) x‖ ^ 2 = ∑ σ ∈ perms N up, ∑ τ ∈ perms N up, sg σ * sg τ * (∏ l, ip (if l = i ∨ l = j then w else fun x => 1) (φ (σ l)) (φ (τ l))).re
  refine le_of_eq_of_le ?_ (this.trans_le (sum_le_sum fun σ hσ => ?_))
  --> ⊢ … = ∫ (x : Conf N), (∏ l, (if l = i ∨ l = j then w else fun x => 1) (x l)) * ‖sl up (fun x => φ) x‖ ^ 2
  · congr 1; funext x
    --> x : Conf N
    --> ⊢ w (x i) * w (x j) * ‖sl up (fun x => φ) x‖ ^ 2 = (∏ l, (if l = i ∨ l = j then w else fun x => 1) (x l)) * ‖sl up (fun x => φ) x‖ ^ 2
    rw [Fintype.prod_eq_mul i j hij (by simp +contextual)]; /-> ⊢ … = (if i = i ∨ i = j then w else fun x => 1) (x i) * (if j = i ∨ j = j then w else fun x => 1) (x j) * ‖sl up (fun x => φ) x‖ ^ 2 -/ simp
  --> σ : Equiv.Perm (Fin N);  hσ : σ ∈ perms N up
  --> ⊢ ∑ τ ∈ perms N up, sg σ * sg τ * (∏ l, ip (if l = i ∨ l = j then w else fun x => 1) (φ (σ l)) (φ (τ l))).re ≤ …
  rw [← add_sum_erase _ _ hσ]
  --> ⊢ sg σ * sg σ * (∏ l, ip … (φ (σ l)) (φ (σ l))).re + ∑ x ∈ (perms N up).erase σ, sg σ * sg x * (∏ l, ip (if l = i ∨ l = j then w else fun x => 1) (φ (σ l)) (φ (x l))).re ≤ …
  refine add_le_of_le_of_nonpos (le_of_eq ?_) (sum_nonpos fun τ hτ => ?_)
  --> ⊢ sg σ * sg σ * (∏ l, ip (if l = i ∨ l = j then w else fun x => 1) (φ (σ l)) (φ (σ l))).re = (∫ (y : Space), w y * ‖φ (σ i) y‖ ^ 2) * ∫ (y : Space), w y * ‖φ (σ j) y‖ ^ 2
  · rw [sg_sq, Fintype.prod_eq_mul i j hij (by simp +contextual [h.on' hσ hσ])]
    --> ⊢ 1 * (ip (if i = i ∨ i = j then w else fun x => 1) (φ (σ i)) (φ (σ i)) * ip (if j = i ∨ j = j then w else fun x => 1) (φ (σ j)) (φ (σ j))).re = …
    simp [ip_self]
  --> τ : Equiv.Perm (Fin N);  hτ : τ ∈ (perms N up).erase σ
  --> ⊢ sg σ * sg τ * (∏ l, ip (if l = i ∨ l = j then w else fun x => 1) (φ (σ l)) (φ (τ l))).re ≤ 0
  obtain ⟨hne, hτ⟩ := mem_erase.1 hτ
  --> hne : τ ≠ σ;  hτ : τ ∈ perms N up
  by_cases! H : ∃ l, l ≠ i ∧ l ≠ j ∧ σ l ≠ τ l
  --> H : ∃ l, l ≠ i ∧ l ≠ j ∧ σ l ≠ τ l
  · obtain ⟨l, h1, h2, h3⟩ := H
    --> l : Fin N;  h1 : l ≠ i;  h2 : l ≠ j;  h3 : σ l ≠ τ l
    rw [prod_eq_zero (mem_univ l) (by simp [h1, h.on' hσ hτ, h2, h3])]; /-> ⊢ sg σ * sg τ * Complex.re 0 ≤ 0 -/ simp
  --> H : ∀ (l : Fin N), l ≠ i → l ≠ j → σ l = τ l
  have e : τ = σ * Equiv.swap i j := by
    obtain ⟨m, hm⟩ := σ.surjective (τ i)
    --> m : Fin N;  hm : σ m = τ i
    obtain ⟨n, hn⟩ := σ.surjective (τ j)
    --> n : Fin N;  hn : σ n = τ j
    obtain ⟨o, ho⟩ := not_forall.1 (mt Equiv.ext hne)
    --> o : Fin N;  ho : ¬τ o = σ o
    have := τ.injective (a₁ := m) (a₂ := i)
    --> this : τ m = τ i → m = i
    have := τ.injective (a₁ := n) (a₂ := j)
    --> this : τ n = τ j → n = j
    have := τ.injective (a₁ := i) (a₂ := j)
    --> this : τ i = τ j → i = j
    have h1 : τ i = σ i ∨ τ i = σ j := by have := H m; /-> this : m ≠ i → m ≠ j → σ m = τ m -/ grind only
    have h2 : τ j = σ i ∨ τ j = σ j := by have := H n; /-> this : n ≠ i → n ≠ j → σ n = τ n -/ grind only
    refine Equiv.ext fun l => ?_
    --> l : Fin N  ⊢ τ l = (σ * Equiv.swap i j) l
    simp only [Equiv.Perm.mul_apply, Equiv.swap_apply_def]
    --> ⊢ τ l = σ (if l = i then j else if l = j then i else l)
    have := H o; have := H l
    --> this✝ : o ≠ i → o ≠ j → σ o = τ o;  this : l ≠ i → l ≠ j → σ l = τ l
    grind only
  rw [Fintype.prod_eq_mul i j hij (fun l hl => by
    --> l : Fin N;  hl : l ≠ i ∧ l ≠ j
    --> ⊢ ip (if l = i ∨ l = j then w else fun x => 1) (φ (σ l)) (φ (τ l)) = 1
    rw [if_neg (not_or.2 hl), h.on' hσ hτ, if_pos (H l hl.1 hl.2)]), e, sg_swap _ hij, mul_neg, sg_sq]
  --> ⊢ -1 * (ip (if i = i ∨ i = j then w else fun x => 1) (φ (σ i)) (φ ((σ * Equiv.swap i j) i)) * ip (if j = i ∨ j = j then w else fun x => 1) (φ (σ j)) (φ ((σ * Equiv.swap i j) j))).re ≤ 0
  simp only [true_or, or_true, if_true, Equiv.Perm.mul_apply, Equiv.swap_apply_left, Equiv.swap_apply_right]
  --> ⊢ -1 * (ip w (φ (σ i)) (φ (σ j)) * ip w (φ (σ j)) (φ (σ i))).re ≤ 0
  rw [ip_conj w (φ (σ i)) (φ (σ j)), Complex.mul_conj]
  --> ⊢ -1 * (↑(Complex.normSq (ip w (φ (σ i)) (φ (σ j))))).re ≤ 0
  simp [Complex.normSq_nonneg]

lemma Orb.smooth : SC (sl up fun _ => φ) := by
  refine ⟨ContDiff.sum fun σ _ => contDiff_const.mul (contDiff_prod fun l _ => (h.sc _).d.comp (by fun_prop)),
    HasCompactSupport.intro (isCompact_univ_pi fun _ => isCompact_iUnion fun a => (h.sc a).s) fun x hx => ?_⟩
  --> x : Conf N;  hx : x ∉ Set.univ.pi fun x => ⋃ i, tsupport (φ i)  ⊢ sl up (fun x => φ) x = 0
  simp only [Set.mem_univ_pi, Set.mem_iUnion, not_forall, not_exists] at hx
  --> hx : ∃ x_1, ∀ (x_2 : Fin N), x x_1 ∉ tsupport (φ x_2)
  obtain ⟨l, hl⟩ := hx
  --> l : Fin N;  hl : ∀ (x_1 : Fin N), x l ∉ tsupport (φ x_1)
  exact sum_eq_zero fun σ _ => mul_eq_zero_of_right _
    (prod_eq_zero (mem_univ l) (image_eq_zero_of_notMem_tsupport (hl _)))

lemma Orb.anti : Anti up (sl up fun _ => φ) := by
  intro i j hij hs x
  --> i j : Fin N;  hij : i ≠ j;  hs : ↑i < up ↔ ↑j < up;  x : Fin N → Space
  --> ⊢ sl up (fun x => φ) (x ∘ ⇑(Equiv.swap i j)) = -sl up (fun x => φ) x
  simp only [sl, ← sum_neg_distrib]
  --> ⊢ ∑ x_1 ∈ perms N up, ↑(sg x_1) * ∏ x_2, φ (x_1 x_2) ((x ∘ ⇑(Equiv.swap i j)) x_2) = ∑ x_1 ∈ perms N up, -(↑(sg x_1) * ∏ x_2, φ (x_1 x_2) (x x_2))
  have m σ (hσ : σ ∈ perms N up) : σ * Equiv.swap i j ∈ perms N up := mem_perms.2 fun l => by
    --> σ : Equiv.Perm (Fin N);  hσ : σ ∈ perms N up;  l : Fin N  ⊢ ↑((σ * Equiv.swap i j) l) < up ↔ ↑l < up
    rw [Equiv.Perm.mul_apply, mem_perms.1 hσ, Equiv.swap_apply_def]; /-> ⊢ ↑(if l = i then j else if l = j then i else l) < up ↔ ↑l < up -/ grind
  refine sum_nbij' (· * Equiv.swap i j) (· * Equiv.swap i j) m m (by simp) (by simp) fun σ _ => ?_
  --> σ : Equiv.Perm (Fin N);  x✝ : σ ∈ perms N up
  --> ⊢ ↑(sg σ) * ∏ x_1, φ (σ x_1) ((x ∘ ⇑(Equiv.swap i j)) x_1) = -(↑(sg (σ * Equiv.swap i j)) * ∏ x_1, φ ((σ * Equiv.swap i j) x_1) (x x_1))
  rw [sg_swap _ hij, ← Equiv.prod_comp (Equiv.swap i j)]
  --> ⊢ ↑(sg σ) * ∏ i_1, φ (σ ((Equiv.swap i j) i_1)) ((x ∘ ⇑(Equiv.swap i j)) ((Equiv.swap i j) i_1)) = -(↑(-sg σ) * …)
  simp

lemma Orb.der (i : Fin N) (v : Space) (x : Conf N) : fderiv ℝ (sl up fun _ => φ) x (Pi.single i v) =
    sl up (fun l => if l = i then fun a y => fderiv ℝ (φ a) y v else φ) x := by
  have : HasFDerivAt (sl up fun _ => φ) _ x := HasFDerivAt.fun_sum fun (σ : Equiv.Perm (Fin N)) (_ : σ ∈ perms N up) =>
    (HasFDerivAt.finsetProd (u := univ) fun l _ =>
      ((h.sc (σ l)).diff (x l)).hasFDerivAt.comp x (hasFDerivAt_apply (𝕜 := ℝ) l x)).const_mul (sg σ : ℂ)
  --> this : HasFDerivAt (sl up fun x => φ) (∑ i ∈ perms N up, ↑(sg i) • ∑ i_1, (∏ j ∈ univ.erase i_1, (fun x => φ) j (i j) (x j)) • fderiv ℝ (φ (i i_1)) (x i_1) ∘SL ContinuousLinearMap.proj i_1) x
  rw [this.fderiv, sl, _root_.sum_apply]
  --> ⊢ ∑ i_1 ∈ perms N up, (↑(sg i_1) • ∑ i, (∏ j ∈ univ.erase i, (fun x => φ) j (i_1 j) (x j)) • fderiv ℝ (φ (i_1 i)) (x i) ∘SL ContinuousLinearMap.proj i) (Pi.single i v) = ∑ σ ∈ perms N up, ↑(sg σ) * ∏ l, (if l = i then fun a y => (fderiv ℝ (φ a) y) v else φ) (σ l) (x l)
  refine sum_congr rfl fun σ _ => ?_
  --> σ : Equiv.Perm (Fin N);  x✝ : σ ∈ perms N up
  --> ⊢ (↑(sg σ) • ∑ i, (∏ j ∈ univ.erase i, (fun x => φ) j (σ j) (x j)) • fderiv ℝ (φ (σ i)) (x i) ∘SL ContinuousLinearMap.proj i) (Pi.single i v) = …
  rw [_root_.smul_apply, _root_.sum_apply, Fintype.sum_eq_single i (by simp +contextual),
    ← prod_erase_mul _ _ (mem_univ i)]
  --> ⊢ ↑(sg σ) • (… • …) (Pi.single i v) = ↑(sg σ) * ((∏ x_1 ∈ univ.erase i, (if x_1 = i then fun a y => (fderiv ℝ (φ a) y) v else φ) (σ x_1) (x x_1)) * (if i = i then fun a y => (fderiv ℝ (φ a) y) v else φ) (σ i) (x i))
  simp only [_root_.smul_apply, smul_eq_mul]
  --> ⊢ ↑(sg σ) * ((∏ x_1 ∈ univ.erase i, φ (σ x_1) (x x_1)) * (fderiv ℝ (φ (σ i)) (x i) ∘SL ContinuousLinearMap.proj i) (Pi.single i v)) = ↑(sg σ) * (… * (if True then fun a y => (fderiv ℝ (φ a) y) v else φ) (σ i) (x i))
  congr 2
  --> ⊢ ∏ x_1 ∈ univ.erase i, φ (σ x_1) (x x_1) = ∏ x_1 ∈ univ.erase i, …
  · exact prod_congr rfl fun l hl => by simp [ne_of_mem_erase hl]
  --> ⊢ (fderiv ℝ (φ (σ i)) (x i) ∘SL ContinuousLinearMap.proj i) (Pi.single i v) = (if True then fun a y => (fderiv ℝ (φ a) y) v else φ) (σ i) (x i)
  · simp

lemma Orb.repulsion {ρ : Space → ℝ} (mρ : Measurable ρ) {c D : ℝ} (c0 : 0 ≤ c) (D0 : 0 ≤ D)
    (hρ : ∀ y, ∑ a, ‖φ a y‖ ^ 2 ≤ c * ρ y) (hD : ∫⁻ x, ∫⁻ y, coul x y ∂dens ρ ∂dens ρ ≤ ENNReal.ofReal (2 * D)) :
    ∫ x, rep x * ‖sl up (fun _ => φ) x‖ ^ 2 ≤ (perms N up).card * (c ^ 2 * D) := by
  have cΨ := h.smooth.cc.nsq
  --> cΨ : CC fun x => ‖sl up (fun x => φ) x‖ ^ 2
  have mΨ := cΨ.c.measurable.ennreal_ofReal
  --> mΨ : Measurable fun x => ENNReal.ofReal (‖sl up (fun x => φ) x‖ ^ 2)
  have key α : ∫⁻ x, (∑ i, ∑ j ∈ univ.erase i, gramE α (x i) * gramE α (x j)) * ENNReal.ofReal (‖sl up (fun _ => φ) x‖ ^ 2) ≤
      (perms N up).card * (ENNReal.ofReal c * ∫⁻ y, gramE α y ∂dens ρ) ^ 2 := by
    have cg : Continuous (gram α) := by unfold gram; /-> ⊢ Continuous fun x => √(α.1 ^ 3) * rexp (-(π * α.1 ^ 2 / 2) * ‖x - α.2‖ ^ 2) -/ fun_prop
    have g0 := gram_nonneg α
    --> g0 : ∀ (x : Space), 0 ≤ gram α x
    let A a := ∫ y, gram α y * ‖φ a y‖ ^ 2
    have A0 a : 0 ≤ A a := integral_nonneg fun y => mul_nonneg (g0 y) (sq_nonneg _)
    have i1 i j : Integrable fun x : Conf N => gram α (x i) * gram α (x j) * ‖sl up (fun _ => φ) x‖ ^ 2 :=
      (cΨ.mul (by fun_prop)).int
    --> i1 : ∀ (i j : Fin N), Integrable (fun x => gram α (x i) * gram α (x j) * ‖sl up (fun x => φ) x‖ ^ 2) volume
    have h1 : ∫ x, ∑ i, ∑ j ∈ univ.erase i, gram α (x i) * gram α (x j) * ‖sl up (fun _ => φ) x‖ ^ 2 ≤
        (perms N up).card * (∑ a, A a) ^ 2 := by
      rw [integral_finsetSum _ fun i _ => integrable_finsetSum _ fun j _ => i1 i j]
      --> ⊢ ∑ i, ∫ (a : Conf N), ∑ i_1 ∈ univ.erase i, gram α (a i) * gram α (a i_1) * ‖sl up (fun x => φ) a‖ ^ 2 ≤ ↑(#(perms N up)) * (∑ a, A a) ^ 2
      calc _ ≤ ∑ i, ∑ σ ∈ perms N up, ∑ j, A (σ i) * A (σ j) := sum_le_sum fun i _ => by
              --> i : Fin N;  x✝ : i ∈ univ  ⊢ … ≤ ∑ σ ∈ perms N up, ∑ j, A (σ i) * A (σ j)
              rw [integral_finsetSum _ fun j _ => i1 i j, sum_comm]
              --> ⊢ ∑ i_1 ∈ univ.erase i, ∫ (a : Conf N), … ≤ ∑ y, ∑ x ∈ perms N up, A (x i) * A (x y)
              exact (sum_le_sum fun j hj => h.two (ne_of_mem_erase hj).symm cg.locallyIntegrable).trans
                (sum_le_univ_sum_of_nonneg fun j => sum_nonneg fun σ _ => mul_nonneg (A0 _) (A0 _))
        _ = _ := by rw [sum_comm]; /-> ⊢ ∑ y ∈ perms N up, ∑ x, ∑ j, A (y x) * A (y j) = ↑(#(perms N up)) * (∑ a, A a) ^ 2 -/ simp [← sum_mul_sum, Equiv.sum_comp, sq]
    --> h1 : ∫ (x : Conf N), ∑ i, ∑ j ∈ univ.erase i, gram α (x i) * gram α (x j) * ‖sl up (fun x => φ) x‖ ^ 2 ≤ ↑(#(perms N up)) * (∑ a, A a) ^ 2
    have h2 : ENNReal.ofReal (∑ a, A a) ≤ ENNReal.ofReal c * ∫⁻ y, gramE α y ∂dens ρ := by
      have i2 a : Integrable fun y => gram α y * ‖φ a y‖ ^ 2 := ((h.sc a).cc.nsq.mul cg).int
      rw [← integral_finsetSum _ fun a _ => i2 a, ofReal_integral_eq_lintegral_ofReal
        (integrable_finsetSum _ fun a _ => i2 a) (ae_of_all _ fun y => by unfold gram; /-> y : Space  ⊢ 0 y ≤ (fun a => ∑ i, √(α.1 ^ 3) * rexp (-(π * α.1 ^ 2 / 2) * ‖a - α.2‖ ^ 2) * ‖φ i a‖ ^ 2) y -/ positivity),
        lintegral_withDensity_eq_lintegral_mul _ (by fun_prop) (by fun_prop), ← lintegral_const_mul' _ _ (by simp)]
      --> ⊢ ∫⁻ (x : Space), ENNReal.ofReal (∑ i, gram α x * ‖φ i x‖ ^ 2) ≤ ∫⁻ (a : Space), ENNReal.ofReal c * ((fun y => ENNReal.ofReal (ρ y)) * gramE α) a ∂volume
      refine lintegral_mono fun y => ?_
      --> y : Space  ⊢ ENNReal.ofReal (∑ i, gram α y * ‖φ i y‖ ^ 2) ≤ ENNReal.ofReal c * … y
      rw [← mul_sum, ENNReal.ofReal_mul (g0 y), Pi.mul_apply, ← mul_assoc, ← ENNReal.ofReal_mul c0, mul_comm]
      --> ⊢ ENNReal.ofReal (∑ i, ‖φ i y‖ ^ 2) * ENNReal.ofReal (gram α y) ≤ ENNReal.ofReal (c * ρ y) * gramE α y
      exact mul_le_mul' (ENNReal.ofReal_le_ofReal (hρ y)) le_rfl
    have h3 := ENNReal.ofReal_le_ofReal h1
    --> h3 : ENNReal.ofReal (∫ (x : Conf N), ∑ i, ∑ j ∈ univ.erase i, gram α (x i) * gram α (x j) * ‖sl up (fun x => φ) x‖ ^ 2) ≤ ENNReal.ofReal (↑(#(perms N up)) * (∑ a, A a) ^ 2)
    rw [ofReal_integral_eq_lintegral_ofReal (integrable_finsetSum _ fun i _ => integrable_finsetSum _ fun j _ => i1 i j)
      (ae_of_all _ fun y => by unfold gram; positivity), ENNReal.ofReal_mul (by positivity),
      ENNReal.ofReal_pow (sum_nonneg fun a _ => A0 a), ENNReal.ofReal_natCast] at h3
    --> h3 : ∫⁻ (x : Conf N), ENNReal.ofReal (∑ i, ∑ i_1 ∈ univ.erase i, gram α (x i) * gram α (x i_1) * ‖sl up (fun x => φ) x‖ ^ 2) ≤ ↑(#(perms N up)) * ENNReal.ofReal (∑ i, A i) ^ 2
    refine le_of_eq_of_le (lintegral_congr fun x => ?_) (h3.trans (by gcongr))
    --> x : Conf N
    --> ⊢ … = ENNReal.ofReal (∑ i, ∑ i_1 ∈ univ.erase i, gram α (x i) * gram α (x i_1) * ‖sl up (fun x => φ) x‖ ^ 2)
    rw [sum_mul, ENNReal.ofReal_sum_of_nonneg fun _ _ => by unfold gram; /-> x✝¹ : Fin N;  x✝ : x✝¹ ∈ univ  ⊢ 0 ≤ ∑ i ∈ univ.erase x✝¹, √(α.1 ^ 3) * rexp (-(π * α.1 ^ 2 / 2) * ‖x x✝¹ - α.2‖ ^ 2) * (√(α.1 ^ 3) * rexp (-(π * α.1 ^ 2 / 2) * ‖x i - α.2‖ ^ 2)) * ‖sl up (fun x => φ) x‖ ^ 2 -/ positivity]
    --> ⊢ ∑ i, (∑ j ∈ univ.erase i, gramE α (x i) * gramE α (x j)) * … = ∑ i, ENNReal.ofReal (∑ i_1 ∈ univ.erase i, …)
    refine sum_congr rfl fun i _ => ?_
    --> i : Fin N;  x✝ : i ∈ univ
    --> ⊢ (∑ j ∈ univ.erase i, gramE α (x i) * gramE α (x j)) * ENNReal.ofReal (‖sl up (fun x => φ) x‖ ^ 2) = ENNReal.ofReal (∑ i_1 ∈ univ.erase i, gram α (x i) * gram α (x i_1) * ‖sl up (fun x => φ) x‖ ^ 2)
    rw [sum_mul, ENNReal.ofReal_sum_of_nonneg fun _ _ => by unfold gram; /-> x✝ : x✝¹ ∈ univ.erase i  ⊢ 0 ≤ √(α.1 ^ 3) * rexp (-(π * α.1 ^ 2 / 2) * ‖x i - α.2‖ ^ 2) * (√(α.1 ^ 3) * rexp (-(π * α.1 ^ 2 / 2) * ‖x x✝¹ - α.2‖ ^ 2)) * ‖sl up (fun x => φ) x‖ ^ 2 -/ positivity]
    --> ⊢ ∑ i_1 ∈ univ.erase i, gramE α (x i) * gramE α (x i_1) * … = ∑ i_1 ∈ univ.erase i, ENNReal.ofReal (gram α (x i) * gram α (x i_1) * ‖sl up (fun x => φ) x‖ ^ 2)
    simp only [mul_assoc, ENNReal.ofReal_mul (g0 _), gramE]
  --> key : ∀ (α : ℝ × Space), ∫⁻ (x : Conf N), (∑ i, ∑ j ∈ univ.erase i, gramE α (x i) * gramE α (x j)) * ENNReal.ofReal (‖sl up (fun x => φ) x‖ ^ 2) ≤ ↑(#(perms N up)) * (ENNReal.ofReal c * ∫⁻ (y : Space), gramE α y ∂dens ρ) ^ 2
  have h4 := lintegral_mono (μ := gm (Set.Ioi 0)) key
  --> h4 : ∫⁻ (a : ℝ × Space), ∫⁻ (x : Conf N), (∑ i, ∑ j ∈ univ.erase i, gramE a (x i) * gramE a (x j)) * ENNReal.ofReal (‖sl up (fun x => φ) x‖ ^ 2) ∂gm (Set.Ioi 0) ≤ ∫⁻ (a : ℝ × Space), ↑(#(perms N up)) * (ENNReal.ofReal c * ∫⁻ (y : Space), gramE a y ∂dens ρ) ^ 2 ∂gm (Set.Ioi 0)
  simp only [mul_pow] at h4
  --> h4 : … ≤ ∫⁻ (a : ℝ × Space), ↑(#(perms N up)) * (ENNReal.ofReal c ^ 2 * (∫⁻ (y : Space), gramE a y ∂dens ρ) ^ 2) ∂gm (Set.Ioi 0)
  rw [lintegral_const_mul' _ _ (by simp), lintegral_const_mul' _ _ (by simp), gram_two,
    lintegral_lintegral_swap (by exact (Measurable.mul (by fun_prop) (mΨ.comp measurable_snd)).aemeasurable)] at h4
  --> h4 : ∫⁻ (y : Conf N), ∫⁻ (x : ℝ × Space), (∑ i, ∑ j ∈ univ.erase i, gramE x (y i) * gramE x (y j)) * ENNReal.ofReal (‖sl up (fun x => φ) y‖ ^ 2) ∂gm (Set.Ioi 0) ≤ ↑(#(perms N up)) * (ENNReal.ofReal c ^ 2 * ∫⁻ (x : Space), ∫⁻ (y : Space), ∫⁻ (a : ℝ × Space), gramE a x * gramE a y ∂gm (Set.Ioi 0) ∂dens ρ ∂dens ρ)
  simp only [gram_coul] at h4
  --> h4 : … ≤ ↑(#(perms N up)) * (ENNReal.ofReal c ^ 2 * ∫⁻ (x : Space), ∫⁻ (y : Space), coul x y ∂dens ρ ∂dens ρ)
  suffices ENNReal.ofReal (∫ x, 2 * (rep x * ‖sl up (fun _ => φ) x‖ ^ 2)) ≤
      ENNReal.ofReal ((perms N up).card * (c ^ 2 * (2 * D))) by
    --> this : ENNReal.ofReal (∫ (x : Conf N), 2 * (rep x * ‖sl up (fun x => φ) x‖ ^ 2)) ≤ ENNReal.ofReal (↑(#(perms N up)) * (c ^ 2 * (2 * D)))
    rw [ENNReal.ofReal_le_ofReal_iff (by positivity), integral_const_mul] at this
    --> this : 2 * ∫ (a : Conf N), rep a * ‖sl up (fun x => φ) a‖ ^ 2 ≤ ↑(#(perms N up)) * (c ^ 2 * (2 * D))
    linarith
  --> ⊢ ENNReal.ofReal (∫ (x : Conf N), 2 * (rep x * ‖sl up (fun x => φ) x‖ ^ 2)) ≤ ENNReal.ofReal (↑(#(perms N up)) * (c ^ 2 * (2 * D)))
  rw [ofReal_integral_eq_lintegral_ofReal ((int_rep cΨ).const_mul 2) (ae_of_all _ fun x => by unfold rep; /-> x : Conf N  ⊢ 0 x ≤ (fun x => 2 * ((∑ i, ∑ j < i, 1 / ‖x i - x j‖) * ‖sl up (fun x => φ) x‖ ^ 2)) x -/ positivity),
    ENNReal.ofReal_mul (by positivity), ENNReal.ofReal_mul (by positivity), ENNReal.ofReal_pow c0, ENNReal.ofReal_natCast]
  --> ⊢ ∫⁻ (x : Conf N), ENNReal.ofReal (2 * …) ≤ ↑(#(perms N up)) * (ENNReal.ofReal c ^ 2 * ENNReal.ofReal (2 * D))
  refine le_of_eq_of_le (lintegral_congr_ae ((ae_distinct N).mono fun x hx => ?_)) (h4.trans (by gcongr))
  --> x : Conf N;  hx : ∀ (i j : Fin N), i ≠ j → x i ≠ x j
  --> ⊢ (fun x => …) x = ∫⁻ (x_1 : ℝ × Space), (∑ i, ∑ j ∈ univ.erase i, gramE x_1 (x i) * gramE x_1 (x j)) * ENNReal.ofReal (‖sl up (fun x => φ) x‖ ^ 2) ∂gm (Set.Ioi 0)
  dsimp only
  --> ⊢ ENNReal.ofReal (2 * (rep x * ‖sl up (fun x => φ) x‖ ^ 2)) = ∫⁻ (x_1 : ℝ × Space), (∑ i, ∑ j ∈ univ.erase i, gramE x_1 (x i) * gramE x_1 (x j)) * ENNReal.ofReal (‖sl up (fun x => φ) x‖ ^ 2) ∂gm (Set.Ioi 0)
  rw [lintegral_mul_const' _ _ ENNReal.ofReal_ne_top, ← mul_assoc, ENNReal.ofReal_mul' (by positivity), ← rep_coul hx,
    lintegral_finsetSum _ fun _ _ => by fun_prop]
  --> ⊢ (∑ i, ∑ j ∈ univ.erase i, coul (x i) (x j)) * … = (∑ b, ∫⁻ (a : ℝ × Space), ∑ j ∈ univ.erase b, gramE a (x b) * gramE a (x j) ∂gm (Set.Ioi 0)) * ENNReal.ofReal (‖sl up (fun x => φ) x‖ ^ 2)
  congr 1
  --> ⊢ ∑ i, … = ∑ b, …
  refine sum_congr rfl fun i _ => ?_
  --> i : Fin N;  x✝ : i ∈ univ
  --> ⊢ … = ∫⁻ (a : ℝ × Space), ∑ j ∈ univ.erase i, gramE a (x i) * gramE a (x j) ∂gm (Set.Ioi 0)
  rw [lintegral_finsetSum _ fun _ _ => by fun_prop]
  --> ⊢ … = ∑ b ∈ univ.erase i, ∫⁻ (a : ℝ × Space), gramE a (x i) * gramE a (x b) ∂gm (Set.Ioi 0)
  simp only [gram_coul]
end

lemma EA.complex {up : ℕ} {l E : ℝ} (h : EA N up l E) {Ψ : Conf N → ℂ} (hΨ : SC Ψ) (ha : Anti up Ψ) :
    E * ∫ x, ‖Ψ x‖ ^ 2 ≤ l ^ 2 * (∑ i, ∑ k, (∫ x, ‖fderiv ℝ Ψ x (Pi.single i (ev k))‖ ^ 2) / 2) +
      l * ((∫ x, rep x * ‖Ψ x‖ ^ 2) - N * ∫ x, att x * ‖Ψ x‖ ^ 2) := by
  have s (L : ℂ →L[ℝ] ℝ) : SC (L ∘ Ψ) := ⟨L.contDiff.comp hΨ.d, hΨ.s.comp_left L.map_zero⟩
  have a (L : ℂ →L[ℝ] ℝ) := h _ (s L) fun i j hij hs x => by simp [ha i j hij hs x]
  --> a : ∀ (L : ℂ →L[ℝ] ℝ), E * ∫ (x : Conf N), (⇑L ∘ Ψ) x ^ 2 ≤ (l ^ 2 * ∫ (x : Fin N → Space), kinetic (⇑L ∘ Ψ) x) + l * ((∫ (x : Conf N), rep x * (⇑L ∘ Ψ) x ^ 2) - ↑N * ∫ (x : Conf N), att x * (⇑L ∘ Ψ) x ^ 2)
  have n (z : ℂ) : ‖z‖ ^ 2 = z.re ^ 2 + z.im ^ 2 := by rw [Complex.sq_norm, Complex.normSq_apply]; /-> ⊢ z.re * z.re + z.im * z.im = z.re ^ 2 + z.im ^ 2 -/ ring
  have e1 := integral_add (μ := volume) (s Complex.reCLM).cc.sq.int (s Complex.imCLM).cc.sq.int
  --> e1 : ∫ (a : Conf N), (⇑Complex.reCLM ∘ Ψ) a ^ 2 + (⇑Complex.imCLM ∘ Ψ) a ^ 2 = (∫ (a : Conf N), (⇑Complex.reCLM ∘ Ψ) a ^ 2) + ∫ (a : Conf N), (⇑Complex.imCLM ∘ Ψ) a ^ 2
  have e2 := integral_add (int_rep (s Complex.reCLM).cc.sq) (int_rep (s Complex.imCLM).cc.sq)
  --> e2 : ∫ (a : Conf N), rep a * (⇑Complex.reCLM ∘ Ψ) a ^ 2 + rep a * (⇑Complex.imCLM ∘ Ψ) a ^ 2 = (∫ (a : Conf N), rep a * (⇑Complex.reCLM ∘ Ψ) a ^ 2) + ∫ (a : Conf N), rep a * (⇑Complex.imCLM ∘ Ψ) a ^ 2
  have e3 := integral_add (int_att (s Complex.reCLM).cc.sq) (int_att (s Complex.imCLM).cc.sq)
  --> e3 : ∫ (a : Conf N), att a * (⇑Complex.reCLM ∘ Ψ) a ^ 2 + att a * (⇑Complex.imCLM ∘ Ψ) a ^ 2 = (∫ (a : Conf N), att a * (⇑Complex.reCLM ∘ Ψ) a ^ 2) + ∫ (a : Conf N), att a * (⇑Complex.imCLM ∘ Ψ) a ^ 2
  have e4 : ∑ i, ∑ k, (∫ x, ‖fderiv ℝ Ψ x (Pi.single i (ev k))‖ ^ 2) / 2 =
      (∫ x, kinetic (Complex.reCLM ∘ Ψ) x) + ∫ x, kinetic (Complex.imCLM ∘ Ψ) x := by
    have i v := ((hΨ.der v).nsq.int (μ := volume)).div_const 2
    --> i : ∀ (v : Conf N), Integrable (fun x => ‖(fderiv ℝ Ψ x) v‖ ^ 2 / 2) volume
    simp only [← integral_div, ← integral_finsetSum _ fun k _ => i (Pi.single _ (ev k))]
    --> ⊢ ∑ x, ∫ (a : Conf N), ∑ i, ‖(fderiv ℝ Ψ a) (Pi.single x (ev i))‖ ^ 2 / 2 = …
    rw [← integral_add (cc_kinetic (s _)).int (cc_kinetic (s _)).int,
      ← integral_finsetSum _ fun _ _ => integrable_finsetSum _ fun _ _ => i _]
    --> ⊢ ∫ (a : Conf N), ∑ i, ∑ i_1, ‖(fderiv ℝ Ψ a) (Pi.single i (ev i_1))‖ ^ 2 / 2 = ∫ (a : Fin N → Space), kinetic (⇑Complex.reCLM ∘ Ψ) a + kinetic (⇑Complex.imCLM ∘ Ψ) a ∂volume
    have d (L : ℂ →L[ℝ] ℝ) x := (L.hasFDerivAt.comp x (hΨ.diff x).hasFDerivAt).fderiv
    --> d : ∀ (L : ℂ →L[ℝ] ℝ) (x : Conf N), fderiv ℝ (⇑L ∘ Ψ) x = L ∘SL fderiv ℝ Ψ x
    simp [kinetic, d, n, add_div, sum_add_distrib]
  have a1 := a Complex.reCLM
  --> a1 : E * ∫ (x : Conf N), (⇑Complex.reCLM ∘ Ψ) x ^ 2 ≤ (l ^ 2 * ∫ (x : Fin N → Space), kinetic (⇑Complex.reCLM ∘ Ψ) x) + l * ((∫ (x : Conf N), rep x * (⇑Complex.reCLM ∘ Ψ) x ^ 2) - ↑N * ∫ (x : Conf N), att x * (⇑Complex.reCLM ∘ Ψ) x ^ 2)
  have a2 := a Complex.imCLM
  --> a2 : E * ∫ (x : Conf N), (⇑Complex.imCLM ∘ Ψ) x ^ 2 ≤ (l ^ 2 * ∫ (x : Fin N → Space), kinetic (⇑Complex.imCLM ∘ Ψ) x) + l * ((∫ (x : Conf N), rep x * (⇑Complex.imCLM ∘ Ψ) x ^ 2) - ↑N * ∫ (x : Conf N), att x * (⇑Complex.imCLM ∘ Ψ) x ^ 2)
  simp only [Function.comp_apply, Complex.reCLM_apply, Complex.imCLM_apply, ← mul_add, ← n] at e1 e2 e3 a1 a2
  --> a1 : E * ∫ (x : Conf N), (Ψ x).re ^ 2 ≤ … + l * ((∫ (x : Conf N), rep x * (Ψ x).re ^ 2) - ↑N * ∫ (x : Conf N), att x * (Ψ x).re ^ 2)
  --> a2 : E * ∫ (x : Conf N), (Ψ x).im ^ 2 ≤ … + l * ((∫ (x : Conf N), rep x * (Ψ x).im ^ 2) - ↑N * ∫ (x : Conf N), att x * (Ψ x).im ^ 2)
  --> e1 : ∫ (a : Conf N), ‖Ψ a‖ ^ 2 = (∫ (a : Conf N), (Ψ a).re ^ 2) + ∫ (a : Conf N), (Ψ a).im ^ 2
  --> e2 : ∫ (a : Conf N), rep a * ‖Ψ a‖ ^ 2 = (∫ (a : Conf N), rep a * (Ψ a).re ^ 2) + ∫ (a : Conf N), rep a * (Ψ a).im ^ 2
  --> e3 : ∫ (a : Conf N), att a * ‖Ψ a‖ ^ 2 = (∫ (a : Conf N), att a * (Ψ a).re ^ 2) + ∫ (a : Conf N), att a * (Ψ a).im ^ 2
  rw [e1, e2, e3, e4]
  --> ⊢ E * ((∫ (a : Conf N), (Ψ a).re ^ 2) + ∫ (a : Conf N), (Ψ a).im ^ 2) ≤ l ^ 2 * ((∫ (x : Fin N → Space), kinetic (⇑Complex.reCLM ∘ Ψ) x) + ∫ (x : Fin N → Space), kinetic (⇑Complex.imCLM ∘ Ψ) x) + l * (((∫ (a : Conf N), rep a * (Ψ a).re ^ 2) + ∫ (a : Conf N), rep a * (Ψ a).im ^ 2) - ↑N * ((∫ (a : Conf N), att a * (Ψ a).re ^ 2) + ∫ (a : Conf N), att a * (Ψ a).im ^ 2))
  linarith

lemma Orb.energy {up : ℕ} {φ : Fin N → Space → ℂ} (h : Orb up φ) (hN : 0 < N) {ρ : Space → ℝ} (mρ : Measurable ρ)
    {c D l E : ℝ} (c0 : 0 ≤ c) (D0 : 0 ≤ D) (hl : 0 ≤ l) (hρ : ∀ y, ∑ a, ‖φ a y‖ ^ 2 ≤ c * ρ y)
    (hD : ∫⁻ x, ∫⁻ y, coul x y ∂dens ρ ∂dens ρ ≤ ENNReal.ofReal (2 * D)) (hE : EA N up l E) :
    E ≤ l ^ 2 * ∑ a, kinC (φ a) + l * (c ^ 2 * D - N * ∑ a, ∫ y, 1 / ‖y‖ * ‖φ a y‖ ^ 2) := by
  have a := hE.complex h.smooth h.anti
  --> a : E * ∫ (x : Conf N), ‖sl up (fun x => φ) x‖ ^ 2 ≤ l ^ 2 * ∑ i, ∑ k, (∫ (x : Conf N), ‖(fderiv ℝ (sl up fun x => φ) x) (Pi.single i (ev k))‖ ^ 2) / 2 + l * ((∫ (x : Conf N), rep x * ‖sl up (fun x => φ) x‖ ^ 2) - ↑N * ∫ (x : Conf N), att x * ‖sl up (fun x => φ) x‖ ^ 2)
  have tot (F : Fin N → ℝ) : ∑ i, ∑ σ ∈ perms N up, F (σ i) = (perms N up).card * ∑ a, F a := by
    rw [sum_comm]; /-> ⊢ ∑ y ∈ perms N up, ∑ x, F (y x) = ↑(#(perms N up)) * ∑ a, F a -/ simp [Equiv.sum_comp]
  have one (i : Fin N) (w : Space → ℝ) (hw : LocallyIntegrable w) :
      ∫ x, w (x i) * ‖sl up (fun _ => φ) x‖ ^ 2 = ∑ σ ∈ perms N up, ∫ y, w y * ‖φ (σ i) y‖ ^ 2 := by
    simpa only [ite_self] using h.one i (g := φ) (fun a => (h.sc a).cc) hw
  --> one : ∀ (i : Fin N) (w : Space → ℝ), LocallyIntegrable w volume → ∫ (x : Conf N), w (x i) * ‖sl up (fun x => φ) x‖ ^ 2 = ∑ σ ∈ perms N up, ∫ (y : Space), w y * ‖φ (σ i) y‖ ^ 2
  have e1 : ∫ x, ‖sl up (fun _ => φ) x‖ ^ 2 = (perms N up).card := by
    have n a : ∫ y, ‖φ a y‖ ^ 2 = 1 := by simpa [ip_self] using h.on a a Iff.rfl
    simpa [n] using one ⟨0, hN⟩ (fun _ => 1) (locallyIntegrable_const 1)
  --> e1 : ∫ (x : Conf N), ‖sl up (fun x => φ) x‖ ^ 2 = ↑(#(perms N up))
  have e2 : ∫ x, att x * ‖sl up (fun _ => φ) x‖ ^ 2 = (perms N up).card * ∑ a, ∫ y, 1 / ‖y‖ * ‖φ a y‖ ^ 2 := by
    simp only [att, sum_mul]
    --> ⊢ ∫ (x : Conf N), ∑ i, 1 / ‖x i‖ * ‖sl up (fun x => φ) x‖ ^ 2 = …
    rw [integral_finsetSum _ fun i _ => int_nuc h.smooth.cc.nsq i, ← tot fun a => ∫ y, 1 / ‖y‖ * ‖φ a y‖ ^ 2]
    --> ⊢ ∑ i, ∫ (a : Conf N), 1 / ‖a i‖ * ‖sl up (fun x => φ) a‖ ^ 2 = ∑ i, ∑ σ ∈ perms N up, ∫ (y : Space), 1 / ‖y‖ * ‖φ (σ i) y‖ ^ 2
    simp only [one _ (fun y => 1 / ‖y‖) locInt_inv]
  --> e2 : ∫ (x : Conf N), att x * ‖sl up (fun x => φ) x‖ ^ 2 = ↑(#(perms N up)) * ∑ a, ∫ (y : Space), 1 / ‖y‖ * ‖φ a y‖ ^ 2
  have e3 : ∑ i, ∑ k, (∫ x, ‖fderiv ℝ (sl up fun _ => φ) x (Pi.single i (ev k))‖ ^ 2) / 2 =
      (perms N up).card * ∑ a, kinC (φ a) := by
    rw [← tot fun a => kinC (φ a)]
    --> ⊢ … = ∑ i, ∑ σ ∈ perms N up, kinC (φ (σ i))
    refine sum_congr rfl fun i _ => ?_
    --> i : Fin N;  x✝ : i ∈ univ  ⊢ … = ∑ σ ∈ perms N up, kinC (φ (σ i))
    simp only [kinC, h.der]
    --> ⊢ ∑ x, (∫ (x_1 : Conf N), ‖sl up (fun l => if l = i then fun a y => (fderiv ℝ (φ a) y) (ev x) else φ) x_1‖ ^ 2) / 2 = ∑ σ ∈ perms N up, ∑ k, (∫ (y : Space), ‖(fderiv ℝ (φ (σ i)) y) (ev k)‖ ^ 2) / 2
    rw [sum_comm]
    --> ⊢ … = ∑ y, ∑ x ∈ perms N up, (∫ (y_1 : Space), ‖(fderiv ℝ (φ (x i)) y_1) (ev y)‖ ^ 2) / 2
    refine sum_congr rfl fun k _ => ?_
    --> k : Fin 3;  x✝ : k ∈ univ
    --> ⊢ (∫ (x : Conf N), ‖sl up (fun l => if l = i then fun a y => (fderiv ℝ (φ a) y) (ev k) else φ) x‖ ^ 2) / 2 = ∑ x ∈ perms N up, (∫ (y : Space), ‖(fderiv ℝ (φ (x i)) y) (ev k)‖ ^ 2) / 2
    have := h.one i (g := fun a y => fderiv ℝ (φ a) y (ev k)) (fun a => (h.sc a).der (ev k)) (w := fun _ => 1)
      (locallyIntegrable_const 1)
    --> this : ∫ (x : Conf N), 1 * ‖sl up (fun l => if l = i then fun a y => (fderiv ℝ (φ a) y) (ev k) else φ) x‖ ^ 2 = ∑ σ ∈ perms N up, ∫ (y : Space), 1 * ‖(fderiv ℝ (φ (σ i)) y) (ev k)‖ ^ 2
    simp only [one_mul] at this
    --> this : ∫ (x : Conf N), … = ∑ x ∈ perms N up, ∫ (y : Space), ‖(fderiv ℝ (φ (x i)) y) (ev k)‖ ^ 2
    rw [this, sum_div]
  --> e3 : ∑ i, ∑ k, (∫ (x : Conf N), ‖(fderiv ℝ (sl up fun x => φ) x) (Pi.single i (ev k))‖ ^ 2) / 2 = ↑(#(perms N up)) * ∑ a, kinC (φ a)
  rw [e1, e2, e3] at a
  --> a : E * ↑(#(perms N up)) ≤ l ^ 2 * (↑(#(perms N up)) * ∑ a, kinC (φ a)) + l * (… - ↑N * (↑(#(perms N up)) * ∑ a, ∫ (y : Space), 1 / ‖y‖ * ‖φ a y‖ ^ 2))
  have p : (0 : ℝ) < (perms N up).card := Nat.cast_pos.2 (card_pos.2 ⟨1, by simp [perms]⟩)
  refine le_of_mul_le_mul_left ?_ p
  --> ⊢ ↑(#(perms N up)) * E ≤ ↑(#(perms N up)) * (l ^ 2 * ∑ a, kinC (φ a) + …)
  linarith [mul_le_mul_of_nonneg_left (h.repulsion mρ c0 D0 hρ hD) hl]

lemma slater {ι : Type} [DecidableEq ι] (I : Finset ι) (hI : I.card = N) (hN : 0 < N) (s : ι → Bool)
    (φ : ι → Space → ℂ) (sc : ∀ a, SC (φ a))
    (on : ∀ a b, s a = s b → ip (fun _ => 1) (φ a) (φ b) = if a = b then 1 else 0)
    {ρ : Space → ℝ} (mρ : Measurable ρ) {c D l E : ℝ} (c0 : 0 ≤ c) (D0 : 0 ≤ D) (hl : 0 < l)
    (hρ : ∀ y, ∑ a ∈ I, ‖φ a y‖ ^ 2 ≤ c * ρ y) (hD : ∫⁻ x, ∫⁻ y, coul x y ∂dens ρ ∂dens ρ ≤ ENNReal.ofReal (2 * D))
    (hE : l ^ 2 * ∑ a ∈ I, kinC (φ a) + l * (c ^ 2 * D - N * ∑ a ∈ I, ∫ y, 1 / ‖y‖ * ‖φ a y‖ ^ 2) < E) :
    ∃ up, ¬EnergyAtLeast N up [((N : ℝ), 0)] E := by
  obtain ⟨up, e, he⟩ : ∃ (up : ℕ) (e : Fin N ≃ I), ∀ i, s (e i) = true ↔ i.val < up := by
    let e := finSumFinEquiv.symm.trans (((Fintype.equivFin {a : I // s a = true}).symm.sumCongr
      (Fintype.equivFin {a : I // ¬s a = true}).symm).trans (Equiv.sumCompl _))
    have := Fintype.card_congr e
    --> this : Fintype.card (Fin (Fintype.card { a // s ↑a = true } + Fintype.card { a // ¬s ↑a = true })) = Fintype.card ↥I
    rw [Fintype.card_fin, Fintype.card_coe, hI] at this
    --> this : Fintype.card { a // s ↑a = true } + Fintype.card { a // ¬s ↑a = true } = N
    rw [← this]
    --> ⊢ ∃ up e, ∀ (i : Fin (Fintype.card { a // s ↑a = true } + Fintype.card { a // ¬s ↑a = true })), s ↑(e i) = true ↔ ↑i < up
    refine ⟨Fintype.card {a : I // s a = true}, e, Fin.addCases (fun i => ?_) fun i => ?_⟩
    --> i : Fin (Fintype.card { a // s ↑a = true })
    --> ⊢ s ↑(e (Fin.castAdd (Fintype.card { a // ¬s ↑a = true }) i)) = true ↔ ↑(Fin.castAdd (Fintype.card { a // ¬s ↑a = true }) i) < Fintype.card { a // s ↑a = true }
    · simp only [e, Equiv.trans_apply, finSumFinEquiv_symm_apply_castAdd]
      --> ⊢ s ↑((Equiv.sumCompl fun a => s ↑a = true) (((Fintype.equivFin { a // s ↑a = true }).symm.sumCongr (Fintype.equivFin { a // ¬s ↑a = true }).symm) (Sum.inl i))) = true ↔ …
      exact iff_of_true ((Fintype.equivFin {a : I // s a = true}).symm i).2 i.2
    --> i : Fin (Fintype.card { a // ¬s ↑a = true })
    --> ⊢ s ↑(e (Fin.natAdd (Fintype.card { a // s ↑a = true }) i)) = true ↔ ↑(Fin.natAdd (Fintype.card { a // s ↑a = true }) i) < Fintype.card { a // s ↑a = true }
    · simp only [e, Equiv.trans_apply, finSumFinEquiv_symm_apply_natAdd]
      --> ⊢ s ↑((Equiv.sumCompl fun a => s ↑a = true) (((Fintype.equivFin { a // s ↑a = true }).symm.sumCongr (Fintype.equivFin { a // ¬s ↑a = true }).symm) (Sum.inr i))) = true ↔ …
      exact iff_of_false ((Fintype.equivFin {a : I // ¬s a = true}).symm i).2 (by simp)
  have o : Orb up fun i => φ (e i) := ⟨fun a => sc _, fun a b hab => by
    --> a b : Fin N;  hab : ↑a < up ↔ ↑b < up
    --> ⊢ ip (fun x => 1) (φ ↑(e a)) (φ ↑(e b)) = if a = b then 1 else 0
    rw [on _ _ (Bool.eq_iff_iff.2 (by rwa [he, he]))]; /-> ⊢ (if ↑(e a) = ↑(e b) then 1 else 0) = if a = b then 1 else 0 -/ simp⟩
  have t (F : ι → ℝ) : ∑ a ∈ I, F a = ∑ i, F (e i) := by rw [← sum_coe_sort, ← e.sum_comp]
  simp only [t] at hρ hE
  --> hρ : ∀ (y : Space), ∑ i, ‖φ (↑(e i)) y‖ ^ 2 ≤ c * ρ y
  --> hE : l ^ 2 * ∑ i, kinC (φ ↑(e i)) + l * (c ^ 2 * D - ↑N * ∑ i, ∫ (y : Space), 1 / ‖y‖ * ‖φ (↑(e i)) y‖ ^ 2) < E
  exact ⟨up, fun H => hE.not_ge (o.energy hN mρ c0 D0 hl.le hρ hD ((energy_iff _ _ _ hl).1 H))⟩

end TF
end
/-! ## Fermi seas in small boxes attain the Thomas–Fermi functional -/
noncomputable section
namespace TF
open MeasureTheory Filter Topology Real Finset
open scoped ENNReal ComplexConjugate

lemma exists_flat (a : ℝ) {L θ : ℝ} (hL : 0 < L) (hθ : 1 < θ) : ∃ χ : ℝ → ℝ, SC χ ∧ ∫ t, χ t ^ 2 = 1 ∧
    (∀ t, χ t ^ 2 ≤ θ / L) ∧ ∀ t, χ t ≠ 0 → t ∈ Set.Ioo a (a + L) := by
  have θ0 : 0 < θ := by linarith
  let b : ContDiffBump (a + L / 2) := ⟨L / 2 / θ, L / 2, by positivity, div_lt_self (by positivity) hθ⟩
  have hb : SC b := ⟨b.contDiff, b.hasCompactSupport⟩
  have h1 : L / θ ≤ ∫ t, b t ^ 2 := by
    refine le_trans (le_of_eq ?_) (setIntegral_le_integral (s := Metric.closedBall (a + L / 2) b.rIn) hb.cc.sq.int
      (ae_of_all _ fun t => sq_nonneg _))
    --> ⊢ L / θ = ∫ (x : ℝ) in Metric.closedBall (a + L / 2) b.rIn, ↑b x ^ 2
    rw [setIntegral_congr_fun (g := fun _ => 1) measurableSet_closedBall fun t ht => by
      --> t : ℝ;  ht : t ∈ Metric.closedBall (a + L / 2) b.rIn  ⊢ ↑b t ^ 2 = (fun x => 1) t
      simp [b.one_of_mem_closedBall ht], setIntegral_const, Real.volume_real_closedBall b.rIn_pos.le]
    --> ⊢ L / θ = (2 * b.rIn) • 1
    simp only [b, smul_eq_mul]; /-> ⊢ L / θ = 2 * (L / 2 / θ) * 1 -/ ring
  have h0 : 0 < ∫ t, b t ^ 2 := lt_of_lt_of_le (by positivity) h1
  refine ⟨fun t => b t * (√(∫ t, b t ^ 2))⁻¹, ⟨hb.d.mul contDiff_const, hb.s.mul_right⟩, ?_, fun t => ?_, fun t ht => ?_⟩
  --> ⊢ ∫ (t : ℝ), (fun t => ↑b t * (√(∫ (t : ℝ), ↑b t ^ 2))⁻¹) t ^ 2 = 1
  · simp only [mul_pow, integral_mul_const, inv_pow, sq_sqrt h0.le, mul_inv_cancel₀ h0.ne']
  --> t : ℝ  ⊢ (fun t => ↑b t * (√(∫ (t : ℝ), ↑b t ^ 2))⁻¹) t ^ 2 ≤ θ / L
  · simp only [mul_pow, inv_pow, sq_sqrt h0.le]
    --> ⊢ ↑b t ^ 2 * (∫ (t : ℝ), ↑b t ^ 2)⁻¹ ≤ θ / L
    refine (mul_le_of_le_one_left (by positivity) (pow_le_one₀ b.nonneg b.le_one)).trans ?_
    --> ⊢ (∫ (t : ℝ), ↑b t ^ 2)⁻¹ ≤ θ / L
    rw [← inv_div L θ]; /-> ⊢ (∫ (t : ℝ), ↑b t ^ 2)⁻¹ ≤ (L / θ)⁻¹ -/ gcongr
  --> t : ℝ;  ht : (fun t => ↑b t * (√(∫ (t : ℝ), ↑b t ^ 2))⁻¹) t ≠ 0
  · have : t ∈ Function.support b := left_ne_zero_of_mul ht
    rw [b.support_eq, Real.ball_eq_Ioo] at this
    --> this : t ∈ Set.Ioo (a + L / 2 - b.rOut) (a + L / 2 + b.rOut)
    simp only [b, Set.mem_Ioo] at this
    --> this : a + L / 2 - L / 2 < t ∧ t < a + L / 2 + L / 2
    constructor <;> linarith

lemma box1 (a : ℝ) {L θ : ℝ} (hL : 0 < L) (hθ : 1 < θ) : ∃ (C : ℝ) (φ : ℤ → ℝ → ℂ), (∀ k, SC (φ k)) ∧
    (∀ k t, φ k t ≠ 0 → t ∈ Set.Ioo a (a + L)) ∧ (∀ k t, ‖φ k t‖ ^ 2 ≤ θ / L) ∧
    (∀ k m, ∫ t, conj (φ k t) * φ m t = if k = m then 1 else 0) ∧
    ∀ k, ∫ t, ‖deriv (φ k) t‖ ^ 2 ≤ (2 * π * (θ / L)) ^ 2 * (k ^ 2 + C) := by
  obtain ⟨χ, hχ, h1, h2, h3⟩ := exists_flat a hL hθ
  --> χ : ℝ → ℝ;  hχ : SC χ;  h1 : ∫ (t : ℝ), χ t ^ 2 = 1;  h2 : ∀ (t : ℝ), χ t ^ 2 ≤ θ / L
  --> h3 : ∀ (t : ℝ), χ t ≠ 0 → t ∈ Set.Ioo a (a + L)
  have θ0 : 0 < θ := by linarith
  obtain ⟨F, dF, F0, F1⟩ : ∃ F : ℝ → ℝ, (∀ t, HasDerivAt F (χ t ^ 2) t) ∧ F a = 0 ∧ F (a + L) = 1 :=
    ⟨fun t => ∫ s in a..t, χ s ^ 2, fun t => (hχ.cc.sq.c.integral_hasStrictDerivAt a t).hasDerivAt, by simp,
      (intervalIntegral.integral_eq_integral_of_support_subset fun t ht =>
        Set.Ioo_subset_Ioc_self (h3 t (by simpa using ht))).trans h1⟩
  have sF : ContDiff ℝ (⊤ : ℕ∞) F := contDiff_infty_iff_deriv.2 ⟨fun t => (dF t).differentiableAt, by
    --> ⊢ ContDiff ℝ (↑⊤) (deriv F)
    rw [funext fun t => (dF t).deriv]; /-> ⊢ ContDiff ℝ ↑⊤ fun t => χ t ^ 2 -/ exact hχ.d.pow 2⟩
  let e (k : ℤ) (t : ℝ) := Complex.exp (k * (2 * π * Complex.I) * F t)
  have de k t : HasDerivAt (e k) (e k t * (k * (2 * π * Complex.I) * (χ t ^ 2 : ℝ))) t :=
    ((dF t).ofReal_comp.const_mul _).cexp
  have se k : ContDiff ℝ (⊤ : ℕ∞) (e k) := (contDiff_const.mul (Complex.ofRealCLM.contDiff.comp sF)).cexp
  have ne k t : ‖e k t‖ = 1 := by simp [e, Complex.norm_exp]
  refine ⟨(∫ t, deriv χ t ^ 2) / (2 * π * (θ / L)) ^ 2, fun k t => χ t * e k t,
    fun k => ⟨(Complex.ofRealCLM.contDiff.comp hχ.d).mul (se k), (hχ.s.comp_left Complex.ofReal_zero).mul_right⟩,
    fun k t ht => h3 t (by simpa using left_ne_zero_of_mul ht), fun k t => by simpa [ne] using h2 t,
    fun k m => ?_, fun k => ?_⟩
  --> k m : ℤ
  --> ⊢ ∫ (t : ℝ), (starRingEnd ℂ) ((fun k t => ↑(χ t) * e k t) k t) * (fun k t => ↑(χ t) * e k t) m t = if k = m then 1 else 0
  · have p t : conj (χ t * e k t) * (χ t * e m t) = e (m - k) t * (χ t ^ 2 : ℝ) := by
      rw [map_mul, mul_mul_mul_comm, mul_comm]
      --> ⊢ (starRingEnd ℂ) (e k t) * e m t * ((starRingEnd ℂ) ↑(χ t) * ↑(χ t)) = e (m - k) t * ↑(χ t ^ 2)
      simp only [e, ← Complex.exp_conj, ← Complex.exp_add]
      --> ⊢ Complex.exp ((starRingEnd ℂ) (↑k * (2 * ↑π * Complex.I) * ↑(F t)) + ↑m * (2 * ↑π * Complex.I) * ↑(F t)) * ((starRingEnd ℂ) ↑(χ t) * ↑(χ t)) = Complex.exp (↑(m - k) * (2 * ↑π * Complex.I) * ↑(F t)) * ↑(χ t ^ 2)
      congr 1
      --> ⊢ Complex.exp ((starRingEnd ℂ) (↑k * (2 * ↑π * Complex.I) * ↑(F t)) + ↑m * (2 * ↑π * Complex.I) * ↑(F t)) = Complex.exp (↑(m - k) * (2 * ↑π * Complex.I) * ↑(F t))
      · congr 1; simp [map_ofNat]; /-> ⊢ -… + ↑m * (2 * ↑π * Complex.I) * ↑(F t) = (↑m - ↑k) * (2 * ↑π * Complex.I) * ↑(F t) -/ ring
      --> ⊢ (starRingEnd ℂ) ↑(χ t) * ↑(χ t) = ↑(χ t ^ 2)
      · simp [sq]
    simp only [p]
    --> ⊢ ∫ (t : ℝ), e (m - k) t * ↑(χ t ^ 2) = if k = m then 1 else 0
    split_ifs with hk
    --> hk : k = m  ⊢ ∫ (t : ℝ), e (m - k) t * ↑(χ t ^ 2) = 1
    · simp only [hk, e, sub_self, Int.cast_zero, zero_mul, Complex.exp_zero, one_mul]
      --> ⊢ ∫ (t : ℝ), ↑(χ t ^ 2) = 1
      rw [integral_complex_ofReal, h1]; /-> ⊢ ↑1 = 1 -/ rfl
    --> hk : ¬k = m  ⊢ ∫ (t : ℝ), e (m - k) t * ↑(χ t ^ 2) = 0
    have c0 : ((m - k : ℤ) : ℂ) ≠ 0 := by norm_cast; /-> ⊢ ¬m - k = 0 -/ omega
    generalize m - k = j at *
    --> j : ℤ;  p : ∀ (t : ℝ), (starRingEnd ℂ) (↑(χ t) * e k t) * (↑(χ t) * e m t) = e j t * ↑(χ t ^ 2)
    --> c0 : ↑j ≠ 0  ⊢ ∫ (t : ℝ), e j t * ↑(χ t ^ 2) = 0
    rw [← intervalIntegral.integral_eq_integral_of_support_subset (a := a) (b := a + L) fun t ht =>
        Set.Ioo_subset_Ioc_self (h3 t (by simpa using right_ne_zero_of_mul ht)),
      intervalIntegral.integral_eq_sub_of_hasDerivAt (f := fun t => e j t / (j * (2 * π * Complex.I)))
        (fun t _ => ((de j t).div_const _).congr_deriv (by field_simp))
        (Continuous.intervalIntegrable (by exact (se j).continuous.mul (Complex.continuous_ofReal.comp hχ.cc.sq.c)) _ _)]
    --> ⊢ e j (a + L) / (↑j * (2 * ↑π * Complex.I)) - e j a / (↑j * (2 * ↑π * Complex.I)) = 0
    simp [e, F0, F1]
  --> k : ℤ
  --> ⊢ ∫ (t : ℝ), ‖deriv ((fun k t => ↑(χ t) * e k t) k) t‖ ^ 2 ≤ (2 * π * (θ / L)) ^ 2 * (↑k ^ 2 + (∫ (t : ℝ), deriv χ t ^ 2) / (2 * π * (θ / L)) ^ 2)
  · have i1 : Integrable fun t => deriv χ t ^ 2 := (hχ.der 1).sq.int
    have i2 := (hχ.cc.sq.int (μ := volume)).const_mul ((2 * π * k) ^ 2 * (θ / L) ^ 2)
    --> i2 : Integrable (fun x => (2 * π * ↑k) ^ 2 * (θ / L) ^ 2 * χ x ^ 2) volume
    refine (integral_mono_of_nonneg (ae_of_all _ fun t => by positivity) (i1.fun_add i2) (ae_of_all _ fun t => ?_)).trans_eq ?_
    --> t : ℝ  ⊢ … ≤ (fun i => deriv χ i ^ 2 + (2 * π * ↑k) ^ 2 * (θ / L) ^ 2 * χ i ^ 2) t
    · have : HasDerivAt (fun t => χ t * e k t) (e k t * ((deriv χ t : ℝ) + (2 * π * k * χ t ^ 2 * χ t : ℝ) * Complex.I)) t :=
        ((hχ.diff t).hasDerivAt.ofReal_comp.mul (de k t)).congr_deriv (by push_cast; /-> ⊢ ↑(deriv χ t) * e k t + ↑(χ t) * (e k t * (↑k * (2 * ↑π * Complex.I) * ↑(χ t) ^ 2)) = e k t * (↑(deriv χ t) + 2 * ↑π * ↑k * ↑(χ t) ^ 2 * ↑(χ t) * Complex.I) -/ ring)
      dsimp only
      --> ⊢ ‖deriv (fun t => ↑(χ t) * e k t) t‖ ^ 2 ≤ deriv χ t ^ 2 + (2 * π * ↑k) ^ 2 * (θ / L) ^ 2 * χ t ^ 2
      rw [this.deriv, norm_mul, ne, one_mul, Complex.sq_norm, Complex.normSq_add_mul_I, mul_pow, mul_pow _ (χ t ^ 2)]
      --> ⊢ deriv χ t ^ 2 + (2 * π * ↑k) ^ 2 * (χ t ^ 2) ^ 2 * χ t ^ 2 ≤ …
      gcongr; /-> ⊢ χ t ^ 2 ≤ θ / L -/ exact h2 t
    --> ⊢ ∫ (a : ℝ), deriv χ a ^ 2 + (2 * π * ↑k) ^ 2 * (θ / L) ^ 2 * χ a ^ 2 = …
    · rw [integral_add i1 i2, integral_const_mul, h1]
      --> ⊢ (∫ (a : ℝ), deriv χ a ^ 2) + (2 * π * ↑k) ^ 2 * (θ / L) ^ 2 * 1 = …
      field_simp; /-> ⊢ (∫ (a : ℝ), deriv χ a ^ 2) * L ^ 2 + 2 ^ 2 * π ^ 2 * ↑k ^ 2 * θ ^ 2 = 2 ^ 2 * π ^ 2 * ↑k ^ 2 * θ ^ 2 + (∫ (a : ℝ), deriv χ a ^ 2) * L ^ 2 -/ ring

abbrev Lat := Fin 3 → ℤ
def idx (L : ℝ) (x : Space) : Lat := fun j => ⌊x j / L⌋
def lsq (k : Lat) : ℝ := ∑ j, (k j : ℝ) ^ 2
lemma lsq_nonneg (k) : 0 ≤ lsq k := by unfold lsq; /-> ⊢ 0 ≤ ∑ j, ↑(k j) ^ 2 -/ positivity

lemma integral_prod3 {𝕜 : Type*} [RCLike 𝕜] (f : Fin 3 → ℝ → 𝕜) : ∫ x : Space, ∏ j, f j (x j) = ∏ j, ∫ t, f j t := by
  rw [← integral_fintype_prod_volume_eq_prod, ← (PiLp.volume_preserving_ofLp (Fin 3)).integral_comp
    (MeasurableEquiv.toLp 2 _).symm.measurableEmbedding]

lemma box3 {L θ : ℝ} (hL : 0 < L) (hθ : 1 < θ) (c : Lat) : ∃ (C : ℝ) (Φ : Lat → Space → ℂ), (∀ k, SC (Φ k)) ∧
    (∀ k x, idx L x ≠ c → Φ k x = 0) ∧ (∀ k x, ‖Φ k x‖ ^ 2 ≤ (θ / L) ^ 3) ∧
    (∀ k m, ip (fun _ => 1) (Φ k) (Φ m) = if k = m then 1 else 0) ∧
    ∀ k, kinC (Φ k) ≤ 2 * (π * (θ / L)) ^ 2 * (lsq k + C) := by
  choose C φ sc su bd on ki using fun j => box1 (c j * L) hL hθ
  --> C : Fin 3 → ℝ;  φ : Fin 3 → ℤ → ℝ → ℂ;  sc : ∀ (j : Fin 3) (k : ℤ), SC (φ j k)
  --> su : ∀ (j : Fin 3) (k : ℤ) (t : ℝ), φ j k t ≠ 0 → t ∈ Set.Ioo (↑(c j) * L) (↑(c j) * L + L)
  --> bd : ∀ (j : Fin 3) (k : ℤ) (t : ℝ), ‖φ j k t‖ ^ 2 ≤ θ / L
  --> on : ∀ (j : Fin 3) (k m : ℤ), ∫ (t : ℝ), (starRingEnd ℂ) (φ j k t) * φ j m t = if k = m then 1 else 0
  --> ki : ∀ (j : Fin 3) (k : ℤ), ∫ (t : ℝ), ‖deriv (φ j k) t‖ ^ 2 ≤ (2 * π * (θ / L)) ^ 2 * (↑k ^ 2 + C j)
  have pr (j : Fin 3) := (EuclideanSpace.proj (𝕜 := ℝ) j).contDiff (n := (⊤ : ℕ∞))
  --> pr : ∀ (j : Fin 3), ContDiff ℝ ↑⊤ ⇑(EuclideanSpace.proj j)
  refine ⟨∑ j, C j, fun k x => ∏ j, φ j (k j) (x j), fun k => ⟨contDiff_prod fun j _ => (sc j _).d.comp (pr j), ?_⟩,
    fun k x hx => ?_, fun k x => ?_, fun k m => ?_, fun k => ?_⟩
  --> k : Lat  ⊢ HasCompactSupport ((fun k x => ∏ j, φ j (k j) (x.ofLp j)) k)
  · refine HasCompactSupport.intro ((isCompact_univ_pi fun j => (sc j (k j)).s).image (PiLp.continuous_toLp 2 _))
      fun x hx => ?_
    --> x : Space;  hx : x ∉ WithLp.toLp 2 '' Set.univ.pi fun j => tsupport (φ j (k j))
    --> ⊢ (fun k x => ∏ j, φ j (k j) (x.ofLp j)) k x = 0
    by_contra H
    --> H : ¬(fun k x => ∏ j, φ j (k j) (x.ofLp j)) k x = 0  ⊢ False
    exact hx ⟨x.ofLp, fun j _ => subset_tsupport _ (prod_ne_zero_iff.1 H j (mem_univ j)), rfl⟩
  --> k : Lat;  x : Space;  hx : idx L x ≠ c  ⊢ (fun k x => ∏ j, φ j (k j) (x.ofLp j)) k x = 0
  · by_contra H
    --> H : ¬(fun k x => ∏ j, φ j (k j) (x.ofLp j)) k x = 0  ⊢ False
    refine hx (funext fun j => Int.floor_eq_iff.2 ?_)
    --> j : Fin 3  ⊢ ↑(c j) ≤ x.ofLp j / L ∧ x.ofLp j / L < ↑(c j) + 1
    obtain ⟨h1, h2⟩ := su j _ _ (prod_ne_zero_iff.1 H j (mem_univ j))
    --> h1 : ↑(c j) * L < x.ofLp j;  h2 : x.ofLp j < ↑(c j) * L + L
    rw [le_div_iff₀ hL, div_lt_iff₀ hL]
    --> ⊢ ↑(c j) * L ≤ x.ofLp j ∧ x.ofLp j < (↑(c j) + 1) * L
    constructor <;> linarith
  --> k : Lat;  x : Space  ⊢ ‖(fun k x => ∏ j, φ j (k j) (x.ofLp j)) k x‖ ^ 2 ≤ (θ / L) ^ 3
  · rw [norm_prod, ← prod_pow]
    --> ⊢ ∏ x_1, ‖φ x_1 (k x_1) (x.ofLp x_1)‖ ^ 2 ≤ (θ / L) ^ 3
    exact (prod_le_prod (fun _ _ => by positivity) fun j _ => bd j _ _).trans_eq (by rw [prod_const]; /-> ⊢ (θ / L) ^ #univ = (θ / L) ^ 3 -/ rfl)
  --> k m : Lat
  --> ⊢ ip (fun x => 1) ((fun k x => ∏ j, φ j (k j) (x.ofLp j)) k) ((fun k x => ∏ j, φ j (k j) (x.ofLp j)) m) = if k = m then 1 else 0
  · simp only [ip, Complex.ofReal_one, one_mul, map_prod, ← prod_mul_distrib]
    --> ⊢ ∫ (y : Space), ∏ x, (starRingEnd ℂ) (φ x (k x) (y.ofLp x)) * φ x (m x) (y.ofLp x) = if k = m then 1 else 0
    rw [integral_prod3 fun j t => conj (φ j (k j) t) * φ j (m j) t]
    --> ⊢ ∏ j, ∫ (t : ℝ), (starRingEnd ℂ) (φ j (k j) t) * φ j (m j) t = if k = m then 1 else 0
    simp [on, Fintype.prod_boole, funext_iff]
  --> k : Lat
  --> ⊢ kinC ((fun k x => ∏ j, φ j (k j) (x.ofLp j)) k) ≤ 2 * (π * (θ / L)) ^ 2 * (lsq k + ∑ j, C j)
  · rw [kinC, lsq, ← sum_add_distrib, mul_sum]
    --> ⊢ ∑ k_1, (∫ (y : Space), ‖(fderiv ℝ … y) (ev k_1)‖ ^ 2) / 2 ≤ ∑ i, 2 * (π * (θ / L)) ^ 2 * (↑(k i) ^ 2 + C i)
    refine sum_le_sum fun i _ => ?_
    --> i : Fin 3;  x✝ : i ∈ univ  ⊢ (∫ (y : Space), ‖… (ev i)‖ ^ 2) / 2 ≤ …
    have d (x : Space) : fderiv ℝ (fun x : Space => ∏ j, φ j (k j) (x j)) x (ev i) =
        ∏ j, (if j = i then deriv (φ j (k j)) else φ j (k j)) (x j) := by
      have : HasFDerivAt (fun x : Space => ∏ j, φ j (k j) (x j)) _ x := HasFDerivAt.finsetProd (u := univ) fun j _ =>
        ((sc j (k j)).diff (x j)).hasFDerivAt.comp x (EuclideanSpace.proj (𝕜 := ℝ) j).hasFDerivAt
      --> this : HasFDerivAt (fun x => ∏ j, φ j (k j) (x.ofLp j)) (∑ i, (∏ j ∈ univ.erase i, φ j (k j) (x.ofLp j)) • fderiv ℝ (φ i (k i)) (x.ofLp i) ∘SL EuclideanSpace.proj i) x
      rw [this.fderiv, _root_.sum_apply, Fintype.sum_eq_single i (by simp +contextual), ← prod_erase_mul _ _ (mem_univ i)]
      --> ⊢ ((∏ j ∈ univ.erase i, φ j (k j) (x.ofLp j)) • fderiv ℝ (φ i (k i)) (x.ofLp i) ∘SL EuclideanSpace.proj i) (ev i) = (∏ x_1 ∈ univ.erase i, (if x_1 = i then deriv (φ x_1 (k x_1)) else φ x_1 (k x_1)) (x.ofLp x_1)) * (if i = i then deriv (φ i (k i)) else φ i (k i)) (x.ofLp i)
      simp only [_root_.smul_apply, smul_eq_mul]
      --> ⊢ (∏ x_1 ∈ univ.erase i, φ x_1 (k x_1) (x.ofLp x_1)) * (fderiv ℝ (φ i (k i)) (x.ofLp i) ∘SL EuclideanSpace.proj i) (ev i) = … * (if True then deriv (φ i (k i)) else φ i (k i)) (x.ofLp i)
      congr 1
      --> ⊢ ∏ x_1 ∈ univ.erase i, φ x_1 (k x_1) (x.ofLp x_1) = ∏ x_1 ∈ univ.erase i, …
      · exact prod_congr rfl fun l hl => by simp [ne_of_mem_erase hl]
      --> ⊢ (fderiv ℝ (φ i (k i)) (x.ofLp i) ∘SL EuclideanSpace.proj i) (ev i) = (if True then deriv (φ i (k i)) else φ i (k i)) (x.ofLp i)
      · simp
    have n j : ∫ t, ‖φ j (k j) t‖ ^ 2 = 1 := by
      apply Complex.ofReal_injective
      --> ⊢ ↑(∫ (t : ℝ), ‖φ j (k j) t‖ ^ 2) = ↑1
      rw [← integral_complex_ofReal]
      --> ⊢ ∫ (x : ℝ), ↑(‖φ j (k j) x‖ ^ 2) = ↑1
      simpa [Complex.conj_mul'] using on j (k j) (k j)
    simp only [d, norm_prod, ← prod_pow]
    --> ⊢ (∫ (y : Space), ∏ x, ‖(if x = i then deriv (φ x (k x)) else φ x (k x)) (y.ofLp x)‖ ^ 2) / 2 ≤ …
    rw [integral_prod3 fun j t => ‖(if j = i then deriv (φ j (k j)) else φ j (k j)) t‖ ^ 2,
      Fintype.prod_eq_single i (by simp +contextual [n]), if_pos rfl]
    --> ⊢ (∫ (t : ℝ), ‖deriv (φ i (k i)) t‖ ^ 2) / 2 ≤ 2 * (π * (θ / L)) ^ 2 * (↑(k i) ^ 2 + C i)
    linarith [ki i (k i)]

lemma step_int {L : ℝ} (hL : 0 < L) (S : Finset Lat) (a : Lat → ℝ) :
    Integrable (fun x => if idx L x ∈ S then a (idx L x) else 0) ∧
      ∫ x, (if idx L x ∈ S then a (idx L x) else 0) = L ^ 3 * ∑ c ∈ S, a c := by
  have e (c : Lat) : idx L ⁻¹' {c} = WithLp.ofLp ⁻¹' Set.univ.pi fun j => Set.Ico (c j * L) ((c j + 1) * L) := by
    ext x; /-> x : Space  ⊢ x ∈ idx L ⁻¹' {c} ↔ x ∈ WithLp.ofLp ⁻¹' Set.univ.pi fun j => Set.Ico (↑(c j) * L) ((↑(c j) + 1) * L) -/ simp [idx, funext_iff, Int.floor_eq_iff, le_div_iff₀ hL, div_lt_iff₀ hL]
  have mp := PiLp.volume_preserving_ofLp (Fin 3)
  --> mp : MeasurePreserving WithLp.ofLp volume volume
  have m c : MeasurableSet (idx L ⁻¹' {c}) := e c ▸ mp.measurable (MeasurableSet.univ_pi fun _ => measurableSet_Ico)
  have v c : volume (idx L ⁻¹' {c}) = ENNReal.ofReal L ^ 3 := by
    rw [e, mp.measure_preimage (MeasurableSet.univ_pi fun _ => measurableSet_Ico).nullMeasurableSet, Real.volume_pi_Ico]
    --> ⊢ ∏ i, ENNReal.ofReal ((↑(c i) + 1) * L - ↑(c i) * L) = ENNReal.ofReal L ^ 3
    simp [add_mul]
  have s x : (if idx L x ∈ S then a (idx L x) else 0) = ∑ c ∈ S, (idx L ⁻¹' {c}).indicator (fun _ => a c) x := by
    simp [Set.indicator]
  --> s : ∀ (x : Space), (if idx L x ∈ S then a (idx L x) else 0) = ∑ c ∈ S, (idx L ⁻¹' {c}).indicator (fun x => a c) x
  have i c : Integrable ((idx L ⁻¹' {c}).indicator fun _ => a c) :=
    (integrable_indicator_iff (m c)).2 (integrableOn_const (by simp [v]))
  --> i : ∀ (c : Lat), Integrable ((idx L ⁻¹' {c}).indicator fun x => a c) volume
  simp only [s]
  --> ⊢ Integrable (fun x => ∑ c ∈ S, (idx L ⁻¹' {c}).indicator (fun x => a c) x) volume ∧ ∫ (x : Space), ∑ c ∈ S, (idx L ⁻¹' {c}).indicator (fun x => a c) x = L ^ 3 * ∑ c ∈ S, a c
  refine ⟨integrable_finsetSum _ fun c _ => i c, ?_⟩
  --> ⊢ ∫ (x : Space), ∑ c ∈ S, (idx L ⁻¹' {c}).indicator (fun x => a c) x = L ^ 3 * ∑ c ∈ S, a c
  rw [integral_finsetSum _ fun c _ => i c, mul_sum]
  --> ⊢ ∑ i ∈ S, ∫ (a_1 : Space), (idx L ⁻¹' {i}).indicator (fun x => a i) a_1 = ∑ i ∈ S, L ^ 3 * a i
  simp [integral_indicator_const _ (m _), Measure.real, v, hL.le]

lemma idx_finite {L : ℝ} (hL : 0 < L) (R : ℝ) : (idx L '' Metric.closedBall 0 R).Finite := by
  refine (Set.finite_Icc (fun _ => ⌊-R / L⌋ : Lat) (fun _ => ⌊R / L⌋)).subset ?_
  --> ⊢ idx L '' Metric.closedBall 0 R ⊆ Set.Icc (fun x => ⌊-R / L⌋) fun x => ⌊R / L⌋
  rintro _ ⟨x, hx, rfl⟩
  --> x : Space;  hx : x ∈ Metric.closedBall 0 R  ⊢ idx L x ∈ Set.Icc (fun x => ⌊-R / L⌋) fun x => ⌊R / L⌋
  have h j := abs_le.1 ((PiLp.norm_apply_le x j).trans (mem_closedBall_zero_iff.1 hx))
  --> h : ∀ (j : Fin 3), -R ≤ x.ofLp j ∧ x.ofLp j ≤ R
  constructor <;> intro j <;> dsimp only [idx] <;> gcongr
  --> j : Fin 3  ⊢ -R ≤ x.ofLp j
  exacts [(h j).1, (h j).2]

lemma norm_le_two {x : Space} {L : ℝ} (h : ∀ j, |x j| ≤ L) : ‖x‖ ≤ 2 * L := by
  have L0 := (abs_nonneg _).trans (h 0)
  --> L0 : 0 ≤ L
  have s j : x j ^ 2 ≤ L ^ 2 := sq_le_sq.2 ((h j).trans (le_abs_self _))
  refine le_of_sq_le_sq ?_ (by positivity)
  --> ⊢ ‖x‖ ^ 2 ≤ (2 * L) ^ 2
  simp only [EuclideanSpace.norm_sq_eq, Fin.sum_univ_three, norm_eq_abs, sq_abs]
  --> ⊢ x.ofLp 0 ^ 2 + x.ofLp 1 ^ 2 + x.ofLp 2 ^ 2 ≤ (2 * L) ^ 2
  nlinarith [s 0, s 1, s 2]

lemma fermi {R : ℝ} (hR : 0 ≤ R) :
    ∃ K : Finset Lat, K.card = ⌈4 * π / 3 * R ^ 3⌉₊ ∧ ∑ k ∈ K, lsq k ≤ 4 * π / 5 * (R + 6) ^ 5 := by
  let K := (idx_finite one_pos R).toFinset
  let pt (k : Lat) : Space := WithLp.toLp 2 fun j => (k j : ℝ)
  have near x : ‖x - pt (idx 1 x)‖ ≤ 2 * 1 := norm_le_two fun j => by
    --> x : Space;  j : Fin 3  ⊢ |(x - pt (idx 1 x)).ofLp j| ≤ 1
    simp [pt, idx, Int.abs_fract, (Int.fract_lt_one _).le]
  have near' x := abs_le.1 ((abs_norm_sub_norm_le _ _).trans (near x))
  --> near' : ∀ (x : Space), -(2 * 1) ≤ ‖x‖ - ‖pt (idx 1 x)‖ ∧ ‖x‖ - ‖pt (idx 1 x)‖ ≤ 2 * 1
  have iB {f : ℝ → ℝ} (hf : Continuous f) (R : ℝ) : Integrable ((Metric.closedBall (0 : Space) R).indicator fun x => f ‖x‖) :=
    (integrable_indicator_iff measurableSet_closedBall).2
      ((hf.comp continuous_norm).continuousOn.integrableOn_compact (isCompact_closedBall _ _))
  have h1 := integral_mono (iB (continuous_const (y := 1)) R) (step_int one_pos K fun _ => 1).1 fun x => by
    --> x : Space  ⊢ (Metric.closedBall 0 R).indicator (fun x => 1) x ≤ if idx 1 x ∈ K then 1 else 0
    by_cases hx : x ∈ Metric.closedBall 0 R
    --> hx : x ∈ Metric.closedBall 0 R
    · have : idx 1 x ∈ K := (Set.Finite.mem_toFinset _).2 ⟨x, hx, rfl⟩
      simp [hx, this]
    --> hx : x ∉ Metric.closedBall 0 R
    · rw [Set.indicator_of_notMem hx]; dsimp only; /-> ⊢ 0 ≤ if idx 1 x ∈ K then 1 else 0 -/ positivity
  --> h1 : ∫ (x : Space), (Metric.closedBall 0 R).indicator (fun x => 1) x ≤ ∫ (x : Space), if idx 1 x ∈ K then 1 else 0
  have h2 := integral_mono (step_int one_pos K lsq).1 (iB (f := fun r => (r + 2) ^ 2) (by fun_prop) (R + 4)) fun x => by
    --> x : Space
    --> ⊢ (if idx 1 x ∈ K then lsq (idx 1 x) else 0) ≤ (Metric.closedBall 0 (R + 4)).indicator (fun x => (‖x‖ + 2) ^ 2) x
    dsimp only
    split_ifs with hx
    --> hx : idx 1 x ∈ K
    --> ⊢ lsq (idx 1 x) ≤ (Metric.closedBall 0 (R + 4)).indicator (fun x => (‖x‖ + 2) ^ 2) x
    · obtain ⟨y, hy, e⟩ := (Set.Finite.mem_toFinset _).1 hx
      --> y : Space;  hy : y ∈ Metric.closedBall 0 R;  e : idx 1 y = idx 1 x
      have := near' y
      --> this : -(2 * 1) ≤ ‖y‖ - ‖pt (idx 1 y)‖ ∧ ‖y‖ - ‖pt (idx 1 y)‖ ≤ 2 * 1
      rw [e] at this
      --> this : -(2 * 1) ≤ ‖y‖ - ‖pt (idx 1 x)‖ ∧ ‖y‖ - ‖pt (idx 1 x)‖ ≤ 2 * 1
      rw [mem_closedBall_zero_iff] at hy
      --> hy : ‖y‖ ≤ R
      rw [Set.indicator_of_mem (mem_closedBall_zero_iff.2 (by linarith [near' x])),
        show lsq (idx 1 x) = ‖pt (idx 1 x)‖ ^ 2 by simp [lsq, pt, EuclideanSpace.norm_sq_eq]]
      --> ⊢ ‖pt (idx 1 x)‖ ^ 2 ≤ (‖x‖ + 2) ^ 2
      gcongr; /-> ⊢ ‖pt (idx 1 x)‖ ≤ ‖x‖ + 2 -/ linarith [near' x]
    --> hx : idx 1 x ∉ K  ⊢ 0 ≤ (Metric.closedBall 0 (R + 4)).indicator (fun x => (‖x‖ + 2) ^ 2) x
    · exact Set.indicator_nonneg (fun _ _ => sq_nonneg _) _
  --> h2 : (∫ (x : Space), if idx 1 x ∈ K then lsq (idx 1 x) else 0) ≤ ∫ (x : Space), (Metric.closedBall 0 (R + 4)).indicator (fun x => (‖x‖ + 2) ^ 2) x
  rw [(step_int one_pos K fun _ => 1).2, integral_indicator measurableSet_closedBall, radial_ball (fun _ => 1) hR] at h1
  --> h1 : 4 * π * ∫ (r : ℝ) in 0..R, r ^ 2 * 1 ≤ 1 ^ 3 * ∑ c ∈ K, 1
  rw [(step_int one_pos K lsq).2, integral_indicator measurableSet_closedBall,
    radial_ball (fun r => (r + 2) ^ 2) (by positivity)] at h2
  --> h2 : 1 ^ 3 * ∑ c ∈ K, lsq c ≤ 4 * π * ∫ (r : ℝ) in 0..R + 4, r ^ 2 * (r + 2) ^ 2
  norm_num at h1 h2
  --> h1 : 4 * π * (R ^ 3 / 3) ≤ ↑(#K)
  --> h2 : ∑ c ∈ K, lsq c ≤ 4 * π * ∫ (r : ℝ) in 0..R + 4, r ^ 2 * (r + 2) ^ 2
  obtain ⟨K', hK, hc⟩ := exists_subset_card_eq (s := K) (n := ⌈4 * π / 3 * R ^ 3⌉₊) (Nat.ceil_le.2 (by linarith))
  --> K' : Finset Lat;  hK : K' ⊆ K;  hc : #K' = ⌈4 * π / 3 * R ^ 3⌉₊
  refine ⟨K', hc, (sum_le_sum_of_subset_of_nonneg hK fun k _ _ => lsq_nonneg k).trans (h2.trans ?_)⟩
  --> ⊢ 4 * π * ∫ (r : ℝ) in 0..R + 4, r ^ 2 * (r + 2) ^ 2 ≤ 4 * π / 5 * (R + 6) ^ 5
  have : ∫ r in 0..R + 4, r ^ 2 * (r + 2) ^ 2 ≤ ∫ r in 0..R + 4, (r + 2) ^ 4 :=
    intervalIntegral.integral_mono_on (by positivity) (Continuous.intervalIntegrable (by fun_prop) _ _)
      (Continuous.intervalIntegrable (by fun_prop) _ _) fun r hr => by nlinarith [hr.1, sq_nonneg (r + 2)]
  rw [intervalIntegral.integral_comp_add_right (fun r => r ^ 4), integral_pow] at this
  --> this : ∫ (r : ℝ) in 0..R + 4, r ^ 2 * (r + 2) ^ 2 ≤ ((R + 4 + 2) ^ (4 + 1) - (0 + 2) ^ (4 + 1)) / (↑4 + 1)
  norm_num at this
  --> this : ∫ (r : ℝ) in 0..R + 4, r ^ 2 * (r + 2) ^ 2 ≤ ((R + 4 + 2) ^ 5 - 32) / 5
  nlinarith [pi_pos]

lemma fermi' {R θ : ℝ} (hR : 0 ≤ R) (hθ : 1 < θ) (C : ℝ) : ∀ᶠ l : ℝ in atTop, ∃ K : Finset Lat,
    l ^ 3 * (4 * π / 3 * R ^ 3) ≤ K.card ∧ K.card ≤ l ^ 3 * (θ * (4 * π / 3 * R ^ 3)) ∧
      ∑ k ∈ K, (lsq k + C) ≤ l ^ 5 * (θ * (4 * π / 5 * R ^ 5)) := by
  rcases hR.eq_or_lt with rfl | hR
  --> hR : 0 ≤ 0
  --> ⊢ ∀ᶠ (l : ℝ) in atTop, ∃ K, l ^ 3 * (4 * π / 3 * 0 ^ 3) ≤ ↑(#K) ∧ ↑(#K) ≤ l ^ 3 * (θ * (4 * π / 3 * 0 ^ 3)) ∧ ∑ k ∈ K, (lsq k + C) ≤ l ^ 5 * (θ * (4 * π / 5 * 0 ^ 5))
  · exact .of_forall fun l => ⟨∅, by simp⟩
  --> hR : 0 < R
  have c1 : Continuous fun h : ℝ => 4 * π / 3 * R ^ 3 + h ^ 3 := by fun_prop
  have c2 : Continuous fun h : ℝ => 4 * π / 5 * (R + 6 * h) ^ 5 + h ^ 2 * (θ * (4 * π / 3 * R ^ 3)) * |C| := by fun_prop
  have e1 := (c1.tendsto 0).eventually (gt_mem_nhds (a := θ * (4 * π / 3 * R ^ 3))
    (lt_of_eq_of_lt (by simp) (lt_mul_of_one_lt_left (by positivity) hθ)))
  --> e1 : ∀ᶠ (x : ℝ) in 𝓝 0, 4 * π / 3 * R ^ 3 + x ^ 3 < θ * (4 * π / 3 * R ^ 3)
  have e2 := (c2.tendsto 0).eventually (gt_mem_nhds (a := θ * (4 * π / 5 * R ^ 5))
    (lt_of_eq_of_lt (by simp) (lt_mul_of_one_lt_left (by positivity) hθ)))
  --> e2 : ∀ᶠ (x : ℝ) in 𝓝 0, 4 * π / 5 * (R + 6 * x) ^ 5 + x ^ 2 * (θ * (4 * π / 3 * R ^ 3)) * |C| < θ * (4 * π / 5 * R ^ 5)
  filter_upwards [tendsto_inv_atTop_zero.eventually e1, tendsto_inv_atTop_zero.eventually e2, eventually_gt_atTop 0]
    with l h1 h2 hl
  --> l : ℝ;  h1 : 4 * π / 3 * R ^ 3 + l⁻¹ ^ 3 < θ * (4 * π / 3 * R ^ 3)
  --> h2 : 4 * π / 5 * (R + 6 * l⁻¹) ^ 5 + l⁻¹ ^ 2 * (θ * (4 * π / 3 * R ^ 3)) * |C| < θ * (4 * π / 5 * R ^ 5)
  --> hl : 0 < l
  obtain ⟨K, hc, hs⟩ := fermi (R := l * R) (by positivity)
  --> K : Finset Lat;  hc : #K = ⌈4 * π / 3 * (l * R) ^ 3⌉₊
  --> hs : ∑ k ∈ K, lsq k ≤ 4 * π / 5 * (l * R + 6) ^ 5
  have up : K.card ≤ l ^ 3 * (θ * (4 * π / 3 * R ^ 3)) := by
    rw [hc]
    --> ⊢ ↑⌈4 * π / 3 * (l * R) ^ 3⌉₊ ≤ l ^ 3 * (θ * (4 * π / 3 * R ^ 3))
    exact (Nat.ceil_lt_add_one (by positivity)).le.trans
      (le_of_eq_of_le (by field_simp) (mul_le_mul_of_nonneg_left h1.le (by positivity)))
  refine ⟨K, hc ▸ le_of_eq_of_le (by ring) (Nat.le_ceil _), up, ?_⟩
  --> ⊢ ∑ k ∈ K, (lsq k + C) ≤ l ^ 5 * (θ * (4 * π / 5 * R ^ 5))
  rw [sum_add_distrib, sum_const, nsmul_eq_mul]
  --> ⊢ ∑ x ∈ K, lsq x + ↑(#K) * C ≤ l ^ 5 * (θ * (4 * π / 5 * R ^ 5))
  refine (add_le_add hs (mul_le_mul_of_nonneg up (le_abs_self C) (by positivity) (by positivity))).trans ?_
  --> ⊢ 4 * π / 5 * (l * R + 6) ^ 5 + l ^ 3 * (θ * (4 * π / 3 * R ^ 3)) * |C| ≤ l ^ 5 * (θ * (4 * π / 5 * R ^ 5))
  exact le_of_eq_of_le (by field_simp) (mul_le_mul_of_nonneg_left h2.le (by positivity))

lemma claim_step {ρ : Space → ℝ} (mρ : Measurable ρ) {D L γ b : ℝ} (D0 : 0 ≤ D) (hL : 0 < L) (γ0 : 0 ≤ γ)
    (hD : ∫⁻ x, ∫⁻ y, coul x y ∂dens ρ ∂dens ρ ≤ ENNReal.ofReal (2 * D)) (S : Finset Lat) (q w : Lat → ℝ)
    (q0 : ∀ c, 0 ≤ q c) (w0 : ∀ c, 0 ≤ w c) (hq : ∀ x, 8 * π / 3 * q (idx L x) ^ 3 ≤ γ * ρ x)
    (hw : ∀ x, w (idx L x) ≤ 1 / ‖x‖) (h1 : 8 * π / 3 * (L ^ 3 * ∑ c ∈ S, q c ^ 3) = 1)
    (hb : b < 8 * π / 3 * (L ^ 3 * ∑ c ∈ S, q c ^ 3 * w c) - 16 * π ^ 3 / 5 * (L ^ 3 * ∑ c ∈ S, q c ^ 5) - γ ^ 2 * D) :
    Claim b := by
  generalize hA : 8 * π / 3 * (L ^ 3 * ∑ c ∈ S, q c ^ 3 * w c) = A at hb
  --> A : ℝ;  hA : 8 * π / 3 * (L ^ 3 * ∑ c ∈ S, q c ^ 3 * w c) = A
  --> hb : b < A - 16 * π ^ 3 / 5 * (L ^ 3 * ∑ c ∈ S, q c ^ 5) - γ ^ 2 * D
  generalize hT : 16 * π ^ 3 / 5 * (L ^ 3 * ∑ c ∈ S, q c ^ 5) = T at hb
  --> T : ℝ;  hT : 16 * π ^ 3 / 5 * (L ^ 3 * ∑ c ∈ S, q c ^ 5) = T;  hb : b < A - T - γ ^ 2 * D
  have : Continuous fun θ : ℝ => A - (θ - 1) * (∑ c ∈ S, w c) - θ ^ 3 * T - (θ ^ 4 * γ) ^ 2 * D := by fun_prop
  obtain ⟨θ, hθ, hb⟩ := ((this.tendsto 1).eventually (lt_mem_nhds (a := b) (by simpa using hb))).exists_gt
  --> θ : ℝ;  hθ : 1 < θ;  hb : b < A - (θ - 1) * ∑ c ∈ S, w c - θ ^ 3 * T - (θ ^ 4 * γ) ^ 2 * D
  have θ0 : 0 < θ := by linarith
  choose C Φ sc su bd on ki using box3 hL hθ
  --> C : Lat → ℝ;  Φ : Lat → Lat → Space → ℂ;  sc : ∀ (c k : Lat), SC (Φ c k)
  --> su : ∀ (c k : Lat) (x : Space), idx L x ≠ c → Φ c k x = 0
  --> bd : ∀ (c k : Lat) (x : Space), ‖Φ c k x‖ ^ 2 ≤ (θ / L) ^ 3
  --> on : ∀ (c k m : Lat), ip (fun x => 1) (Φ c k) (Φ c m) = if k = m then 1 else 0
  --> ki : ∀ (c k : Lat), kinC (Φ c k) ≤ 2 * (π * (θ / L)) ^ 2 * (lsq k + C c)
  have ev := (eventually_all_finset S).2 fun c _ => fermi' (mul_nonneg hL.le (q0 c)) hθ (C c)
  --> ev : ∀ᶠ (x : ℝ) in atTop, ∀ i ∈ S, ∃ K, x ^ 3 * (4 * π / 3 * (L * q i) ^ 3) ≤ ↑(#K) ∧ ↑(#K) ≤ x ^ 3 * (θ * (4 * π / 3 * (L * q i) ^ 3)) ∧ ∑ k ∈ K, (lsq k + C i) ≤ x ^ 5 * (θ * (4 * π / 5 * (L * q i) ^ 5))
  apply eventually_cube
  --> ⊢ ∀ᶠ (l : ℝ) in atTop, ∀ (Z : ℕ), 0 < l → ↑Z = l ^ 3 → ↑Z ^ (7 / 3) = l ^ 7 → ∃ up, ¬EnergyAtLeast Z up [(↑Z, 0)] (-b * ↑Z ^ (7 / 3))
  filter_upwards [ev] with l hK Z hl hZ h7
  --> l : ℝ
  --> hK : ∀ i ∈ S, ∃ K, l ^ 3 * (4 * π / 3 * (L * q i) ^ 3) ≤ ↑(#K) ∧ ↑(#K) ≤ l ^ 3 * (θ * (4 * π / 3 * (L * q i) ^ 3)) ∧ ∑ k ∈ K, (lsq k + C i) ≤ l ^ 5 * (θ * (4 * π / 5 * (L * q i) ^ 5))
  --> Z : ℕ;  hl : 0 < l;  hZ : ↑Z = l ^ 3;  h7 : ↑Z ^ (7 / 3) = l ^ 7
  choose! K K1 K2 K3 using hK
  --> K : Lat → Finset Lat;  K1 : ∀ i ∈ S, l ^ 3 * (4 * π / 3 * (L * q i) ^ 3) ≤ ↑(#(K i))
  --> K2 : ∀ i ∈ S, ↑(#(K i)) ≤ l ^ 3 * (θ * (4 * π / 3 * (L * q i) ^ 3))
  --> K3 : ∀ i ∈ S, ∑ k ∈ K i, (lsq k + C i) ≤ l ^ 5 * (θ * (4 * π / 5 * (L * q i) ^ 5))
  let J : Finset (Σ _ : Lat, Lat × Bool) := S.sigma fun c => K c ×ˢ univ
  have sJ (F : Lat → Lat → ℝ) : ∑ a ∈ J, F a.1 a.2.1 = ∑ c ∈ S, 2 * ∑ k ∈ K c, F c k := by
    simp [J, sum_sigma, sum_product, mul_sum]
  have cJ : (J.card : ℝ) = ∑ c ∈ S, 2 * ((K c).card : ℝ) := by simpa using sJ fun _ _ => 1
  have J1 : l ^ 3 * 1 ≤ (J.card : ℝ) := by
    rw [cJ, ← h1]; simp only [mul_sum]
    --> ⊢ ∑ i ∈ S, l ^ 3 * (8 * π / 3 * (L ^ 3 * q i ^ 3)) ≤ ∑ c ∈ S, 2 * ↑(#(K c))
    exact sum_le_sum fun c hc => by linarith [K1 c hc]
  have J2 : (J.card : ℝ) ≤ θ * l ^ 3 * 1 := by
    rw [cJ, ← h1]; simp only [mul_sum]
    --> ⊢ ∑ c ∈ S, 2 * ↑(#(K c)) ≤ ∑ i ∈ S, θ * l ^ 3 * (8 * π / 3 * (L ^ 3 * q i ^ 3))
    exact sum_le_sum fun c hc => by linarith [K2 c hc]
  obtain ⟨I, hIJ, hI⟩ := exists_subset_card_eq (s := J) (n := Z) (by rw [← Nat.cast_le (α := ℝ)]; /-> ⊢ ↑Z ≤ ↑(#J) -/ linarith)
  --> I : Finset ((_ : Lat) × Lat × Bool);  hIJ : I ⊆ J;  hI : #I = Z
  refine slater I hI (by rw [← Nat.cast_pos (α := ℝ), hZ]; positivity) (fun a => a.2.2) (fun a => Φ a.1 a.2.1)
    (fun a => sc _ _) ?_ mρ (c := l ^ 3 * θ ^ 4 * γ) (by positivity) D0 hl (fun y => ?_) hD ?_
  --> ⊢ ∀ (a b : (_ : Lat) × Lat × Bool), a.snd.2 = b.snd.2 → ip (fun x => 1) (Φ a.fst a.snd.1) (Φ b.fst b.snd.1) = if a = b then 1 else 0
  · rintro ⟨c, k, s⟩ ⟨d, m, t⟩ (rfl : s = t)
    --> c k : Lat;  s : Bool;  d m : Lat
    --> ⊢ ip (fun x => 1) (Φ ⟨c, (k, s)⟩.fst ⟨c, (k, s)⟩.snd.1) (Φ ⟨d, (m, s)⟩.fst ⟨d, (m, s)⟩.snd.1) = if ⟨c, (k, s)⟩ = ⟨d, (m, s)⟩ then 1 else 0
    by_cases h : c = d
    --> h : c = d
    · subst h; /-> ⊢ ip (fun x => 1) … (Φ ⟨c, (m, s)⟩.fst ⟨c, (m, s)⟩.snd.1) = if ⟨c, (k, s)⟩ = ⟨c, (m, s)⟩ then 1 else 0 -/ simp [on]
    --> h : ¬c = d
    have z y : conj (Φ c k y) * Φ d m y = 0 := by
      by_cases hy : idx L y = c
      --> hy : idx L y = c
      · simp [su d m y (hy ▸ h)]
      --> hy : ¬idx L y = c
      · simp [su c k y hy]
    simp [ip, z, h]
  --> y : Space  ⊢ ∑ a ∈ I, ‖Φ a.fst a.snd.1 y‖ ^ 2 ≤ l ^ 3 * θ ^ 4 * γ * ρ y
  · refine (sum_le_sum_of_subset_of_nonneg hIJ fun _ _ _ => by positivity).trans ?_
    --> ⊢ ∑ i ∈ J, ‖Φ i.fst i.snd.1 y‖ ^ 2 ≤ l ^ 3 * θ ^ 4 * γ * ρ y
    rw [sJ fun c k => ‖Φ c k y‖ ^ 2, mul_assoc]
    --> ⊢ ∑ c ∈ S, 2 * ∑ k ∈ K c, ‖Φ c k y‖ ^ 2 ≤ l ^ 3 * θ ^ 4 * (γ * ρ y)
    refine le_trans ?_ (mul_le_mul_of_nonneg_left (hq y) (by positivity))
    --> ⊢ ∑ c ∈ S, 2 * ∑ k ∈ K c, ‖Φ c k y‖ ^ 2 ≤ l ^ 3 * θ ^ 4 * (8 * π / 3 * q (idx L y) ^ 3)
    by_cases hy : idx L y ∈ S
    --> hy : idx L y ∈ S
    · rw [sum_eq_single_of_mem _ hy fun c _ hc => by simp [su c _ y hc.symm]]
      --> ⊢ 2 * ∑ k ∈ K (idx L y), ‖Φ (idx L y) k y‖ ^ 2 ≤ l ^ 3 * θ ^ 4 * (8 * π / 3 * q (idx L y) ^ 3)
      calc _ ≤ 2 * ∑ _k ∈ K (idx L y), (θ / L) ^ 3 := by gcongr 2; /-> k : Lat;  a✝ : k ∈ K (idx L y)  ⊢ ‖Φ (idx L y) k y‖ ^ 2 ≤ (θ / L) ^ 3 -/ exact bd _ _ _
        _ ≤ 2 * (l ^ 3 * (θ * (4 * π / 3 * (L * q (idx L y)) ^ 3)) * (θ / L) ^ 3) := by
          rw [sum_const, nsmul_eq_mul]; gcongr; /-> ⊢ ↑(#(K (idx L y))) ≤ l ^ 3 * (θ * (4 * π / 3 * (L * q (idx L y)) ^ 3)) -/ exact K2 _ hy
        _ = _ := by field_simp; /-> ⊢ 2 * 4 * q (idx L y) ^ 3 = q (idx L y) ^ 3 * 8 -/ ring
    --> hy : idx L y ∉ S
    · rw [sum_eq_zero fun c hc => by simp [su c _ y fun h => hy (h ▸ hc)]]
      --> ⊢ 0 ≤ l ^ 3 * θ ^ 4 * (8 * π / 3 * q (idx L y) ^ 3)
      have := q0 (idx L y)
      --> this : 0 ≤ q (idx L y)
      positivity
  --> ⊢ l ^ 2 * ∑ a ∈ I, kinC (Φ a.fst a.snd.1) + l * ((l ^ 3 * θ ^ 4 * γ) ^ 2 * D - ↑Z * ∑ a ∈ I, ∫ (y : Space), 1 / ‖y‖ * ‖Φ a.fst a.snd.1 y‖ ^ 2) < -b * ↑Z ^ (7 / 3)
  have a1 : ∑ a ∈ I, kinC (Φ a.1 a.2.1) ≤ l ^ 5 * θ ^ 3 * T := by
    refine (sum_le_sum_of_subset_of_nonneg hIJ fun _ _ _ => by unfold kinC; positivity).trans ?_
    --> ⊢ ∑ i ∈ J, kinC (Φ i.fst i.snd.1) ≤ l ^ 5 * θ ^ 3 * T
    rw [sJ fun c k => kinC (Φ c k), ← hT, mul_sum, mul_sum, mul_sum]
    --> ⊢ ∑ c ∈ S, 2 * ∑ k ∈ K c, kinC (Φ c k) ≤ ∑ i ∈ S, l ^ 5 * θ ^ 3 * (16 * π ^ 3 / 5 * (L ^ 3 * q i ^ 5))
    refine sum_le_sum fun c hc => ?_
    --> c : Lat;  hc : c ∈ S
    --> ⊢ 2 * ∑ k ∈ K c, kinC (Φ c k) ≤ l ^ 5 * θ ^ 3 * (16 * π ^ 3 / 5 * (L ^ 3 * q c ^ 5))
    have := sum_le_sum fun k (_ : k ∈ K c) => ki c k
    --> this : ∑ i ∈ K c, kinC (Φ c i) ≤ ∑ i ∈ K c, 2 * (π * (θ / L)) ^ 2 * (lsq i + C c)
    rw [← mul_sum] at this
    --> this : ∑ i ∈ K c, kinC (Φ c i) ≤ 2 * (π * (θ / L)) ^ 2 * ∑ i ∈ K c, (lsq i + C c)
    refine (mul_le_mul_of_nonneg_left (this.trans (mul_le_mul_of_nonneg_left (K3 c hc) (by positivity)))
      zero_le_two).trans_eq ?_
    --> ⊢ 2 * (2 * (π * (θ / L)) ^ 2 * (l ^ 5 * (θ * (4 * π / 5 * (L * q c) ^ 5)))) = …
    field_simp; /-> ⊢ 2 ^ 2 * 4 * q c ^ 5 = q c ^ 5 * 16 -/ ring
  have a2 : ∑ a ∈ I, w a.1 ≤ ∑ a ∈ I, ∫ y, 1 / ‖y‖ * ‖Φ a.1 a.2.1 y‖ ^ 2 := sum_le_sum fun a _ => by
    --> a : (_ : Lat) × Lat × Bool;  x✝ : a ∈ I  ⊢ w a.fst ≤ ∫ (y : Space), 1 / ‖y‖ * ‖Φ a.fst a.snd.1 y‖ ^ 2
    have n : ∫ y, ‖Φ a.1 a.2.1 y‖ ^ 2 = 1 := by simpa [ip_self] using on a.1 a.2.1 a.2.1
    have cc := (sc a.1 a.2.1).cc.nsq
    --> cc : CC fun x => ‖Φ a.fst a.snd.1 x‖ ^ 2
    refine le_of_eq_of_le (by rw [integral_const_mul, n, mul_one])
      (integral_mono (cc.int.const_mul (w a.1)) cc.int_inv fun y => ?_)
    --> y : Space  ⊢ w a.fst * ‖Φ a.fst a.snd.1 y‖ ^ 2 ≤ 1 / ‖y‖ * ‖Φ a.fst a.snd.1 y‖ ^ 2
    by_cases hy : idx L y = a.1
    --> hy : idx L y = a.fst
    · exact mul_le_mul_of_nonneg_right (hy ▸ hw y) (by positivity)
    --> hy : ¬idx L y = a.fst
    · simp [su _ _ _ hy]
  have a3 : l ^ 3 * A ≤ ∑ a ∈ J, w a.1 := by
    rw [sJ fun c _ => w c, ← hA, mul_sum, mul_sum, mul_sum]
    --> ⊢ ∑ i ∈ S, l ^ 3 * (8 * π / 3 * (L ^ 3 * (q i ^ 3 * w i))) ≤ ∑ c ∈ S, 2 * ∑ k ∈ K c, w c
    refine sum_le_sum fun c hc => ?_
    --> c : Lat;  hc : c ∈ S  ⊢ l ^ 3 * (8 * π / 3 * (L ^ 3 * (q c ^ 3 * w c))) ≤ 2 * ∑ k ∈ K c, w c
    rw [sum_const, nsmul_eq_mul]
    --> ⊢ l ^ 3 * (8 * π / 3 * (L ^ 3 * (q c ^ 3 * w c))) ≤ 2 * (↑(#(K c)) * w c)
    linarith [mul_le_mul_of_nonneg_right (K1 c hc) (w0 c)]
  have a4 : ∑ a ∈ I, (∑ c ∈ S, w c - w a.1) ≤ ∑ a ∈ J, (∑ c ∈ S, w c - w a.1) :=
    sum_le_sum_of_subset_of_nonneg hIJ fun a ha _ => sub_nonneg.2 (single_le_sum (fun c _ => w0 c) (mem_sigma.1 ha).1)
  simp only [sum_sub_distrib, sum_const, nsmul_eq_mul, hI, hZ] at a4
  --> a4 : l ^ 3 * ∑ c ∈ S, w c - ∑ x ∈ I, w x.fst ≤ ↑(#J) * ∑ c ∈ S, w c - ∑ x ∈ J, w x.fst
  have a5 : l ^ 3 * (A - (θ - 1) * ∑ c ∈ S, w c) ≤ ∑ a ∈ I, ∫ y, 1 / ‖y‖ * ‖Φ a.1 a.2.1 y‖ ^ 2 := by
    linarith [mul_le_mul_of_nonneg_right J2 (sum_nonneg fun c (_ : c ∈ S) => w0 c)]
  rw [h7, hZ]
  --> ⊢ … + l * ((l ^ 3 * θ ^ 4 * γ) ^ 2 * D - l ^ 3 * …) < -b * l ^ 7
  linarith [mul_lt_mul_of_pos_left hb (pow_pos hl 7), mul_le_mul_of_nonneg_left a5 (pow_pos hl 4).le,
    mul_le_mul_of_nonneg_left a1 (pow_pos hl 2).le]

def low (L : ℝ) (f : Space → ℝ) (c : Lat) : ℝ := sInf (f '' (idx L ⁻¹' {c}))

lemma low_nonneg {f : Space → ℝ} (hf : ∀ x, 0 ≤ f x) (L c) : 0 ≤ low L f c :=
  Real.sInf_nonneg (by rintro _ ⟨x, -, rfl⟩; /-> x : Space  ⊢ 0 ≤ f x -/ exact hf x)
lemma low_le {f : Space → ℝ} (hf : ∀ x, 0 ≤ f x) (L x) : low L f (idx L x) ≤ f x :=
  csInf_le ⟨0, by rintro _ ⟨x, -, rfl⟩; exact hf x⟩ ⟨x, rfl, rfl⟩

lemma low_lim {f : Space → ℝ} (hf : ∀ x, 0 ≤ f x) {x : Space} (hx : ContinuousAt f x) {L : ℕ → ℝ} (L0 : ∀ n, 0 < L n)
    (hL : Tendsto L atTop (𝓝 0)) : Tendsto (fun n => low (L n) f (idx (L n) x)) atTop (𝓝 (f x)) := by
  refine tendsto_order.2 ⟨fun a ha => ?_, fun a ha => .of_forall fun n => (low_le hf _ _).trans_lt ha⟩
  --> a : ℝ;  ha : a < f x  ⊢ ∀ᶠ (b : ℕ) in atTop, a < low (L b) f (idx (L b) x)
  obtain ⟨b, h1, h2⟩ := exists_between ha
  --> b : ℝ;  h1 : a < b;  h2 : b < f x
  obtain ⟨δ, hδ, h⟩ := Metric.eventually_nhds_iff.1 (hx.eventually (lt_mem_nhds h2))
  --> δ : ℝ;  hδ : δ > 0;  h : ∀ ⦃y : Space⦄, dist y x < δ → b < f y
  filter_upwards [hL.eventually (gt_mem_nhds (half_pos hδ))] with n hn
  --> n : ℕ;  hn : L n < δ / 2  ⊢ a < low (L n) f (idx (L n) x)
  refine h1.trans_le (le_csInf ⟨f x, x, rfl, rfl⟩ ?_)
  --> ⊢ ∀ b_1 ∈ f '' idx (L n) ⁻¹' {idx (L n) x}, b ≤ b_1
  rintro _ ⟨y, hy, rfl⟩
  --> y : Space;  hy : y ∈ idx (L n) ⁻¹' {idx (L n) x}  ⊢ b ≤ f y
  have : ‖y - x‖ ≤ 2 * L n := norm_le_two fun j => by
    --> j : Fin 3  ⊢ |(y - x).ofLp j| ≤ L n
    have := Int.abs_sub_lt_one_of_floor_eq_floor (congrFun (Set.mem_singleton_iff.1 hy) j)
    --> this : |y.ofLp j / L n - x.ofLp j / L n| < 1
    rw [← sub_div, abs_div, abs_of_pos (L0 n), div_lt_one (L0 n)] at this
    --> this : |y.ofLp j - x.ofLp j| < L n
    exact this.le
  exact (h (by rw [dist_eq_norm]; linarith)).le

/-- Any local Fermi radius `p` bounds the ionization energy from below by the Thomas–Fermi functional. -/
theorem claim {p ρ : Space → ℝ} (mρ : Measurable ρ) (p0 : ∀ x, 0 ≤ p x) (pc : ∀ x, x ≠ 0 → ContinuousAt p x)
    (hρ : ∀ x, 8 * π / 3 * p x ^ 3 = ρ x) (h1 : ∫ x, ρ x = 1) (i5 : Integrable fun x => p x ^ 5)
    (ia : Integrable fun x => ρ x * (1 / ‖x‖)) {D b : ℝ} (D0 : 0 ≤ D)
    (hD : ∫⁻ x, ∫⁻ y, coul x y ∂dens ρ ∂dens ρ ≤ ENNReal.ofReal (2 * D))
    (hb : b < (∫ x, ρ x * (1 / ‖x‖)) - 16 * π ^ 3 / 5 * (∫ x, p x ^ 5) - D) : Claim b := by
  obtain ⟨L, -, L0, hL⟩ := exists_seq_strictAnti_tendsto (0 : ℝ)
  --> L : ℕ → ℝ;  L0 : ∀ (n : ℕ), 0 < L n;  hL : Tendsto L atTop (𝓝 0)
  let S (n : ℕ) := (idx_finite (L0 n) n).toFinset
  let w (x : Space) := 1 / ‖x‖
  have w0 x : 0 ≤ w x := by positivity
  have ae : ∀ᵐ x : Space, x ≠ 0 := by simp [ae_iff]
  have lim (i j : ℕ) (h : Integrable fun x => p x ^ i * w x ^ j) : Tendsto
      (fun n => L n ^ 3 * ∑ c ∈ S n, low (L n) p c ^ i * low (L n) w c ^ j) atTop (𝓝 (∫ x, p x ^ i * w x ^ j)) := by
    have s n := step_int (L0 n) (S n) fun c => low (L n) p c ^ i * low (L n) w c ^ j
    --> s : ∀ (n : ℕ), Integrable (fun x => if idx (L n) x ∈ S n then low (L n) p (idx (L n) x) ^ i * low (L n) w (idx (L n) x) ^ j else 0) volume ∧ (∫ (x : Space), if idx (L n) x ∈ S n then low (L n) p (idx (L n) x) ^ i * low (L n) w (idx (L n) x) ^ j else 0) = L n ^ 3 * ∑ c ∈ S n, low (L n) p c ^ i * low (L n) w c ^ j
    refine (tendsto_integral_of_dominated_convergence _ (fun n => (s n).1.1) h (fun n => ae_of_all _ fun x => ?_)
      (ae.mono fun x hx => ?_)).congr fun n => (s n).2
    --> n : ℕ;  x : Space
    --> ⊢ ‖if idx (L n) x ∈ S n then low (L n) p (idx (L n) x) ^ i * low (L n) w (idx (L n) x) ^ j else 0‖ ≤ p x ^ i * w x ^ j
    · have := low_nonneg p0 (L n) (idx (L n) x)
      --> this : 0 ≤ low (L n) p (idx (L n) x)
      have := low_nonneg w0 (L n) (idx (L n) x)
      --> this : 0 ≤ low (L n) w (idx (L n) x)
      have := p0 x
      --> this : 0 ≤ p x
      rw [norm_of_nonneg (by positivity)]
      --> ⊢ (if idx (L n) x ∈ S n then … else 0) ≤ p x ^ i * w x ^ j
      split_ifs
      --> h✝ : idx (L n) x ∈ S n
      --> ⊢ low (L n) p (idx (L n) x) ^ i * low (L n) w (idx (L n) x) ^ j ≤ p x ^ i * w x ^ j
      · gcongr; /-> ⊢ low (L n) p (idx (L n) x) ≤ p x -/ exacts [low_le p0 _ _, low_le w0 _ _]
      --> h✝ : idx (L n) x ∉ S n  ⊢ 0 ≤ p x ^ i * w x ^ j
      · positivity
    --> x : Space;  hx : x ≠ 0
    --> ⊢ Tendsto (fun n => if idx (L n) x ∈ S n then low (L n) p (idx (L n) x) ^ i * low (L n) w (idx (L n) x) ^ j else 0) atTop (𝓝 (p x ^ i * w x ^ j))
    · refine (((low_lim p0 (pc x hx) L0 hL).pow i).mul ((low_lim w0
        (continuousAt_const.div continuous_norm.continuousAt (norm_ne_zero_iff.2 hx)) L0 hL).pow j)).congr' ?_
      --> ⊢ (fun x_1 => low (L x_1) p (idx (L x_1) x) ^ i * low (L x_1) w (idx (L x_1) x) ^ j) =ᶠ[atTop] fun n => …
      filter_upwards [tendsto_natCast_atTop_atTop.eventually_ge_atTop ‖x‖] with n hn
      --> n : ℕ;  hn : ‖x‖ ≤ ↑n
      --> ⊢ … = if idx (L n) x ∈ S n then low (L n) p (idx (L n) x) ^ i * low (L n) w (idx (L n) x) ^ j else 0
      have : idx (L n) x ∈ S n := (Set.Finite.mem_toFinset _).2 ⟨x, mem_closedBall_zero_iff.2 hn, rfl⟩
      rw [if_pos this]
  have hp x : p x ^ 3 = (8 * π / 3)⁻¹ * ρ x := by rw [← hρ]; /-> ⊢ p x ^ 3 = (8 * π / 3)⁻¹ * (8 * π / 3 * p x ^ 3) -/ field_simp
  have l1 := (lim 3 0 (by simpa only [pow_zero, mul_one, hp] using (integrable_of_integral_eq_one h1).const_mul _)).const_mul (8 * π / 3)
  --> l1 : Tendsto (fun x => 8 * π / 3 * (L x ^ 3 * ∑ c ∈ S x, low (L x) p c ^ 3 * low (L x) w c ^ 0)) atTop (𝓝 (8 * π / 3 * ∫ (x : Space), p x ^ 3 * w x ^ 0))
  have l2 := (lim 3 1 (by simpa only [pow_one, hp, mul_assoc] using ia.const_mul _)).const_mul (8 * π / 3)
  --> l2 : Tendsto (fun x => 8 * π / 3 * (L x ^ 3 * ∑ c ∈ S x, low (L x) p c ^ 3 * low (L x) w c ^ 1)) atTop (𝓝 (8 * π / 3 * ∫ (x : Space), p x ^ 3 * w x ^ 1))
  have l3 := (lim 5 0 (by simpa using i5)).const_mul (16 * π ^ 3 / 5)
  --> l3 : Tendsto (fun x => 16 * π ^ 3 / 5 * (L x ^ 3 * ∑ c ∈ S x, low (L x) p c ^ 5 * low (L x) w c ^ 0)) atTop (𝓝 (16 * π ^ 3 / 5 * ∫ (x : Space), p x ^ 5 * w x ^ 0))
  rw [← integral_const_mul] at l1 l2
  --> l1 : Tendsto … atTop (𝓝 (∫ (a : Space), 8 * π / 3 * (p a ^ 3 * w a ^ 0)))
  --> l2 : Tendsto … atTop (𝓝 (∫ (a : Space), 8 * π / 3 * (p a ^ 3 * w a ^ 1)))
  simp only [pow_zero, mul_one, pow_one, ← mul_assoc _ (p _ ^ 3), hρ, h1] at l1 l2 l3
  --> l1 : Tendsto (fun x => 8 * π / 3 * (L x ^ 3 * ∑ x_1 ∈ S x, low (L x) p x_1 ^ 3)) atTop (𝓝 1)
  --> l2 : Tendsto (fun x => 8 * π / 3 * (L x ^ 3 * ∑ x_1 ∈ S x, low (L x) p x_1 ^ 3 * low (L x) w x_1)) atTop (𝓝 (∫ (a : Space), ρ a * w a))
  --> l3 : Tendsto (fun x => 16 * π ^ 3 / 5 * (L x ^ 3 * ∑ x_1 ∈ S x, low (L x) p x_1 ^ 5)) atTop (𝓝 (16 * π ^ 3 / 5 * ∫ (x : Space), p x ^ 5))
  have lκ := (l1.inv₀ one_ne_zero).rpow_const (p := ((3 : ℕ) : ℝ)⁻¹) (Or.inr (by positivity))
  --> lκ : Tendsto (fun a => (8 * π / 3 * (L a ^ 3 * ∑ x ∈ S a, low (L a) p x ^ 3))⁻¹ ^ (↑3)⁻¹) atTop (𝓝 (1⁻¹ ^ (↑3)⁻¹))
  have lE := (((lκ.pow 3).mul l2).sub ((lκ.pow 5).mul l3)).sub (((lκ.pow 3).pow 2).mul_const D)
  simp only [inv_one, one_rpow, one_pow, one_mul] at lE
  obtain ⟨n, hm, hE⟩ := ((l1.eventually (lt_mem_nhds one_pos)).and (lE.eventually (lt_mem_nhds hb))).exists
  --> n : ℕ;  hm : 0 < 8 * π / 3 * (L n ^ 3 * ∑ x ∈ S n, low (L n) p x ^ 3)
  --> hE : b < ((8 * π / 3 * (L n ^ 3 * ∑ x ∈ S n, low (L n) p x ^ 3))⁻¹ ^ (↑3)⁻¹) ^ 3 * (8 * π / 3 * (L n ^ 3 * ∑ x ∈ S n, low (L n) p x ^ 3 * low (L n) w x)) - ((8 * π / 3 * (L n ^ 3 * ∑ x ∈ S n, low (L n) p x ^ 3))⁻¹ ^ (↑3)⁻¹) ^ 5 * (16 * π ^ 3 / 5 * (L n ^ 3 * ∑ x ∈ S n, low (L n) p x ^ 5)) - (((8 * π / 3 * (L n ^ 3 * ∑ x ∈ S n, low (L n) p x ^ 3))⁻¹ ^ (↑3)⁻¹) ^ 3) ^ 2 * D
  have κ3 := Real.rpow_inv_natCast_pow (n := 3) (inv_pos.2 hm).le three_ne_zero
  --> κ3 : ((8 * π / 3 * (L n ^ 3 * ∑ x ∈ S n, low (L n) p x ^ 3))⁻¹ ^ (↑3)⁻¹) ^ 3 = (8 * π / 3 * (L n ^ 3 * ∑ x ∈ S n, low (L n) p x ^ 3))⁻¹
  have κ0 := Real.rpow_nonneg (inv_pos.2 hm).le ((3 : ℕ) : ℝ)⁻¹
  --> κ0 : 0 ≤ (8 * π / 3 * (L n ^ 3 * ∑ x ∈ S n, low (L n) p x ^ 3))⁻¹ ^ (↑3)⁻¹
  generalize (8 * π / 3 * (L n ^ 3 * ∑ c ∈ S n, low (L n) p c ^ 3))⁻¹ ^ ((3 : ℕ) : ℝ)⁻¹ = κ at hE κ3 κ0
  --> κ : ℝ;  hE : b < κ ^ 3 * … - κ ^ 5 * … - (κ ^ 3) ^ 2 * D
  --> κ3 : κ ^ 3 = (8 * π / 3 * (L n ^ 3 * ∑ x ∈ S n, low (L n) p x ^ 3))⁻¹;  κ0 : 0 ≤ κ
  refine claim_step mρ (γ := κ ^ 3) D0 (L0 n) (by positivity) hD (S n) (fun c => κ * low (L n) p c) (low (L n) w)
    (fun c => mul_nonneg κ0 (low_nonneg p0 _ _)) (low_nonneg w0 _) (fun x => ?_) (low_le w0 _) ?_ ?_
  --> x : Space  ⊢ 8 * π / 3 * (κ * low (L n) p (idx (L n) x)) ^ 3 ≤ κ ^ 3 * ρ x
  · rw [← hρ, mul_left_comm, mul_pow]
    --> ⊢ 8 * π / 3 * (κ ^ 3 * low (L n) p (idx (L n) x) ^ 3) ≤ 8 * π / 3 * (κ ^ 3 * p x ^ 3)
    gcongr; /-> ⊢ 0 ≤ low (L n) p (idx (L n) x) -/ exacts [low_nonneg p0 _ _, low_le p0 _ _]
  --> ⊢ 8 * π / 3 * (L n ^ 3 * ∑ c ∈ S n, (κ * low (L n) p c) ^ 3) = 1
  · simp only [mul_pow, ← mul_sum]
    --> ⊢ 8 * π / 3 * (L n ^ 3 * (κ ^ 3 * ∑ i ∈ S n, low (L n) p i ^ 3)) = 1
    rw [← inv_mul_cancel₀ hm.ne', ← κ3]; /-> ⊢ … = κ ^ 3 * (8 * π / 3 * (L n ^ 3 * ∑ x ∈ S n, low (L n) p x ^ 3)) -/ ring
  --> ⊢ b < 8 * π / 3 * (L n ^ 3 * ∑ c ∈ S n, (κ * low (L n) p c) ^ 3 * low (L n) w c) - 16 * π ^ 3 / 5 * (L n ^ 3 * ∑ c ∈ S n, (κ * low (L n) p c) ^ 5) - (κ ^ 3) ^ 2 * D
  · simp only [mul_pow, mul_assoc, ← mul_sum]
    --> ⊢ b < 8 * π / 3 * (L n ^ 3 * (κ ^ 3 * ∑ i ∈ S n, low (L n) p i ^ 3 * low (L n) w i)) - 16 * π ^ 3 / 5 * (L n ^ 3 * (κ ^ 5 * ∑ i ∈ S n, low (L n) p i ^ 5)) - (κ ^ 3) ^ 2 * D
    linarith

end TF
end
/-! ## Newton's theorem, and both bounds from an approximate radial Thomas–Fermi solution -/
noncomputable section
namespace TF
open MeasureTheory Set Filter Topology Real
open scoped ENNReal

lemma planar {G : ℝ → ℝ≥0∞} (hG : Measurable G) (z : ℝ) :
    ∫⁻ p : ℝ × ℝ, G √(z ^ 2 + (p.1 ^ 2 + p.2 ^ 2)) = ∫⁻ r in Ioi |z|, ENNReal.ofReal (2 * π * r) * G r := …  -- left out, as it's proved elsewhere

lemma cylinder {F : ℝ → ℝ → ℝ≥0∞} (hF : Measurable fun p : ℝ × ℝ => F p.1 p.2) :
    ∫⁻ y : Space, F ‖y‖ (y 0) = ∫⁻ r, ∫⁻ z in Ioo (-r) r, ENNReal.ofReal (2 * π * r) * F r z := by
  have mp := (PiLp.volume_preserving_toLp (Fin 3)).comp ((volume_preserving_piFinSuccAbove (fun _ : Fin 3 => ℝ) 0).symm.comp
    ((MeasurePreserving.id volume).prod (volume_preserving_finTwoArrow ℝ).symm))
  --> mp : MeasurePreserving (WithLp.toLp 2 ∘ ⇑(MeasurableEquiv.piFinSuccAbove (fun x => ℝ) 0).symm ∘ Prod.map id ⇑MeasurableEquiv.finTwoArrow.symm) (volume.prod volume) volume
  have hF' {X : Type} [MeasurableSpace X] {a b : X → ℝ} (ha : Measurable a) (hb : Measurable b) :
      Measurable fun x => F (a x) (b x) := hF.comp (ha.prodMk hb)
  trans ∫⁻ p : ℝ × ℝ × ℝ, F √(p.1 ^ 2 + (p.2.1 ^ 2 + p.2.2 ^ 2)) p.1 ∂(volume.prod volume)
  --> ⊢ ∫⁻ (y : Space), F ‖y‖ (y.ofLp 0) = ∫⁻ (p : ℝ × ℝ × ℝ), F (√(p.1 ^ 2 + (p.2.1 ^ 2 + p.2.2 ^ 2))) p.1 ∂volume.prod volume
  · rw [← mp.lintegral_comp (hF' (by fun_prop) (by fun_prop))]
    --> ⊢ ∫⁻ (a : ℝ × ℝ × ℝ), F ‖(WithLp.toLp 2 ∘ ⇑(MeasurableEquiv.piFinSuccAbove (fun x => ℝ) 0).symm ∘ Prod.map id ⇑MeasurableEquiv.finTwoArrow.symm) a‖ (((WithLp.toLp 2 ∘ ⇑(MeasurableEquiv.piFinSuccAbove (fun x => ℝ) 0).symm ∘ Prod.map id ⇑MeasurableEquiv.finTwoArrow.symm) a).ofLp 0) ∂volume.prod volume = …
    refine lintegral_congr fun p => ?_
    --> p : ℝ × ℝ × ℝ  ⊢ F ‖… p‖ ((… p).ofLp 0) = …
    simp [EuclideanSpace.norm_eq, Fin.sum_univ_succ, Fin.insertNthEquiv]
  --> ⊢ ∫⁻ (p : ℝ × ℝ × ℝ), F (√(p.1 ^ 2 + (p.2.1 ^ 2 + p.2.2 ^ 2))) p.1 ∂volume.prod volume = …
  rw [lintegral_prod _ (hF' (by fun_prop) (by fun_prop)).aemeasurable]
  --> ⊢ ∫⁻ (x : ℝ) (y : ℝ × ℝ), F √((x, y).1 ^ 2 + ((x, y).2.1 ^ 2 + (x, y).2.2 ^ 2)) (x, y).1 = …
  have e z := planar (G := fun r => F r z) (hF' measurable_id measurable_const) z
  --> e : ∀ (z : ℝ), ∫⁻ (p : ℝ × ℝ), F (√(z ^ 2 + (p.1 ^ 2 + p.2 ^ 2))) z = ∫⁻ (r : ℝ) in Ioi |z|, ENNReal.ofReal (2 * π * r) * F r z
  simp only [e, ← lintegral_indicator measurableSet_Ioi, ← lintegral_indicator measurableSet_Ioo]
  --> ⊢ ∫⁻ (x : ℝ) (a : ℝ), (Ioi |x|).indicator (fun r => ENNReal.ofReal (2 * π * r) * F r x) a = ∫⁻ (r : ℝ) (a : ℝ), (Ioo (-r) r).indicator (fun z => ENNReal.ofReal (2 * π * r) * F r z) a
  simp only [indicator, mem_Ioi, mem_Ioo, ← abs_lt]
  --> ⊢ (∫⁻ (x : ℝ) (a : ℝ), if |x| < a then ENNReal.ofReal (2 * π * a) * F a x else 0) = ∫⁻ (r : ℝ) (a : ℝ), if |a| < r then ENNReal.ofReal (2 * π * r) * F r a else 0
  exact lintegral_lintegral_swap (Measurable.ite (measurableSet_lt (by fun_prop) (by fun_prop))
    (Measurable.mul (by fun_prop) (hF' measurable_snd measurable_fst)) measurable_const).aemeasurable

lemma shell_pot {a r : ℝ} (ha : 0 < a) (hr : 0 < r) (h : r ≠ a) :
    ∫⁻ z in Ioo (-r) r, (ENNReal.ofReal √(a ^ 2 + r ^ 2 - 2 * a * z))⁻¹ = ENNReal.ofReal (2 * r / max a r) := by
  have p z (hz : z ≤ r) : 0 < a ^ 2 + r ^ 2 - 2 * a * z := by nlinarith [sq_pos_of_ne_zero (sub_ne_zero.2 h)]
  have le : -r ≤ r := by linarith
  have c : ContinuousOn (fun z => (√(a ^ 2 + r ^ 2 - 2 * a * z))⁻¹) (Icc (-r) r) :=
    ContinuousOn.inv₀ (by fun_prop) fun z hz => (sqrt_pos.2 (p z hz.2)).ne'
  rw [setLIntegral_congr_fun measurableSet_Ioo fun z hz => (ENNReal.ofReal_inv_of_pos (sqrt_pos.2 (p z hz.2.le))).symm,
    ← ofReal_integral_eq_lintegral_ofReal (c.integrableOn_Icc.mono_set Ioo_subset_Icc_self) (ae_of_all _ fun z => by positivity),
    ← integral_Ioc_eq_integral_Ioo, ← intervalIntegral.integral_of_le le,
    intervalIntegral.integral_eq_sub_of_hasDerivAt (f := fun z => √(a ^ 2 + r ^ 2 - 2 * a * z) / -a) _
      (c.intervalIntegrable_of_Icc le)]
  --> ⊢ ENNReal.ofReal (√(a ^ 2 + r ^ 2 - 2 * a * r) / -a - √(a ^ 2 + r ^ 2 - 2 * a * -r) / -a) = ENNReal.ofReal (2 * r / max a r)
  · rw [show a ^ 2 + r ^ 2 - 2 * a * r = (a - r) ^ 2 by ring, show a ^ 2 + r ^ 2 - 2 * a * -r = (a + r) ^ 2 by ring,
      sqrt_sq_eq_abs, sqrt_sq (by positivity)]
    --> ⊢ ENNReal.ofReal (|a - r| / -a - (a + r) / -a) = ENNReal.ofReal (2 * r / max a r)
    congr 1
    --> ⊢ |a - r| / -a - (a + r) / -a = 2 * r / max a r
    rcases le_total a r with h | h
    --> h : a ≤ r
    · rw [max_eq_right h, abs_of_nonpos (by linarith)]; field_simp; /-> ⊢ a - r - -(a + r) = a * 2 -/ ring
    --> h : r ≤ a
    · rw [max_eq_left h, abs_of_nonneg (by linarith)]; field_simp; /-> ⊢ -(a - r) - -(a + r) = r * 2 -/ ring
  --> ⊢ ∀ x ∈ uIcc (-r) r, HasDerivAt (fun z => √(a ^ 2 + r ^ 2 - 2 * a * z) / -a) (√(a ^ 2 + r ^ 2 - 2 * a * x))⁻¹ x
  · intro z hz
    --> z : ℝ;  hz : z ∈ uIcc (-r) r
    --> ⊢ HasDerivAt (fun z => √(a ^ 2 + r ^ 2 - 2 * a * z) / -a) (√(a ^ 2 + r ^ 2 - 2 * a * z))⁻¹ z
    rw [uIcc_of_le le] at hz
    --> hz : z ∈ Icc (-r) r
    exact (((((hasDerivAt_id' z).const_mul (2 * a)).const_sub _).sqrt (p z hz.2).ne').div_const _).congr_deriv (by field_simp)

lemma newton {f : ℝ → ℝ≥0∞} (hf : Measurable f) {x : Space} (hx : x ≠ 0) :
    ∫⁻ y, f ‖y‖ * coul x y = ∫⁻ r in Ioi 0, f r * ENNReal.ofReal (4 * π * r ^ 2 / max ‖x‖ r) := by
  obtain ⟨R, hR⟩ : ∃ R : Space ≃ₗᵢ[ℝ] Space, R (‖x‖ • ev 0) = x := ⟨_, Submodule.reflection_sub (by simp [norm_smul])⟩
  have ha := norm_pos_iff.2 hx
  --> ha : 0 < ‖x‖
  generalize ‖x‖ = a at *
  --> a : ℝ;  hR : R (a • ev 0) = x;  ha : 0 < a
  --> ⊢ ∫⁻ (y : Space), f ‖y‖ * coul x y = ∫⁻ (r : ℝ) in Ioi 0, f r * ENNReal.ofReal (4 * π * r ^ 2 / max a r)
  have e y : ‖x - R y‖ = √(a ^ 2 + ‖y‖ ^ 2 - 2 * a * y 0) := by
    rw [← hR, ← map_sub, R.norm_map, EuclideanSpace.norm_sq_eq, EuclideanSpace.norm_eq]
    --> ⊢ √(∑ i, ‖(a • ev 0 - y).ofLp i‖ ^ 2) = √(a ^ 2 + ∑ i, ‖y.ofLp i‖ ^ 2 - 2 * a * y.ofLp 0)
    congr 1
    --> ⊢ ∑ i, ‖(a • ev 0 - y).ofLp i‖ ^ 2 = a ^ 2 + ∑ i, ‖y.ofLp i‖ ^ 2 - 2 * a * y.ofLp 0
    simp [Fin.sum_univ_three]; /-> ⊢ (a - y.ofLp 0) ^ 2 + y.ofLp 1 ^ 2 + y.ofLp 2 ^ 2 = a ^ 2 + (y.ofLp 0 ^ 2 + y.ofLp 1 ^ 2 + y.ofLp 2 ^ 2) - 2 * a * y.ofLp 0 -/ ring
  rw [← R.measurePreserving.lintegral_comp (by fun_prop)]
  --> ⊢ ∫⁻ (a : Space), f ‖R a‖ * coul x (R a) ∂volume = …
  simp only [coul, e, R.norm_map]
  --> ⊢ ∫⁻ (a_1 : Space), f ‖a_1‖ * (ENNReal.ofReal √(a ^ 2 + ‖a_1‖ ^ 2 - 2 * a * a_1.ofLp 0))⁻¹ ∂volume = …
  rw [cylinder (F := fun r z => f r * (ENNReal.ofReal √(a ^ 2 + r ^ 2 - 2 * a * z))⁻¹) (by fun_prop),
    ← lintegral_indicator measurableSet_Ioi]
  --> ⊢ ∫⁻ (r : ℝ), ∫⁻ (z : ℝ) in Ioo (-r) r, ENNReal.ofReal (2 * π * r) * (f r * (ENNReal.ofReal √(a ^ 2 + r ^ 2 - 2 * a * z))⁻¹) = ∫⁻ (a_1 : ℝ), (Ioi 0).indicator (fun r => …) a_1
  refine lintegral_congr_ae ((show ∀ᵐ r : ℝ, r ≠ a by simp [ae_iff]).mono fun r h => ?_)
  --> r : ℝ;  h : r ≠ a  ⊢ (fun r => …) r = (Ioi 0).indicator … r
  rcases le_or_gt r 0 with hr | hr
  --> hr : r ≤ 0
  · simp [hr]
  --> hr : 0 < r
  simp only [indicator_of_mem (mem_Ioi.2 hr), ← mul_assoc (ENNReal.ofReal _)]
  --> ⊢ ∫⁻ (z : ℝ) in Ioo (-r) r, ENNReal.ofReal (2 * π * r) * f r * … = …
  rw [lintegral_const_mul _ (by fun_prop), shell_pot ha hr h, mul_right_comm, ← ENNReal.ofReal_mul (by positivity), mul_comm]
  --> ⊢ f r * ENNReal.ofReal (2 * π * r * (2 * r / max a r)) = f r * ENNReal.ofReal (4 * π * r ^ 2 / max a r)
  congr 2; /-> ⊢ 2 * π * r * (2 * r / max a r) = 4 * π * r ^ 2 / max a r -/ ring

def gam : ℝ := 8 * √2 / (3 * π)
lemma gam_pos : 0 < gam := by unfold gam; positivity

/-- `χ'' = gam * χ ^ (3 / 2) / √r` up to the relative error `ε`, with `Q = -χ'` and `σ = χ''`. -/
structure Rad (ε : ℝ) (χ Q σ : ℝ → ℝ) : Prop where
  cχ : Continuous χ
  cQ : Continuous Q
  mσ : Measurable σ
  cσ : ∀ r, 0 < r → ContinuousAt σ r
  dχ : ∀ r, 0 < r → HasDerivAt χ (-Q r) r
  dQ : ∀ r, 0 < r → HasDerivAt Q (-σ r) r
  one : χ 0 = 1
  χ0 : ∀ r, 0 < χ r
  Q0 : ∀ r, 0 ≤ Q r
  σ0 : ∀ r, 0 ≤ σ r
  lχ : Tendsto (fun r => r * χ r) atTop (𝓝 0)
  lQ : Tendsto (fun r => r * Q r) atTop (𝓝 0)
  err : ∀ r, 0 < r → |σ r - gam * √(χ r) ^ 3 / √r| ≤ ε * σ r

lemma tail {F f : ℝ → ℝ} {a : ℝ} (ha : 0 ≤ a) (c : Continuous F) (d : ∀ r, 0 < r → HasDerivAt F (-f r) r)
    (f0 : ∀ r, 0 < r → 0 ≤ f r) (l : Tendsto F atTop (𝓝 0)) : IntegrableOn f (Ioi a) ∧ ∫ r in Ioi a, f r = F a := by
  have d' r (hr : r ∈ Ioi a) : HasDerivAt (fun r => -F r) (f r) r := (d r (ha.trans_lt hr)).neg.congr_deriv (neg_neg _)
  have f' r (hr : r ∈ Ioi a) := f0 r (ha.trans_lt hr)
  --> f' : ∀ r ∈ Ioi a, 0 ≤ f r
  exact ⟨integrableOn_Ioi_deriv_of_nonneg c.neg.continuousWithinAt d' f' l.neg,
    (integral_Ioi_of_hasDerivAt_of_nonneg c.neg.continuousWithinAt d' f' l.neg).trans (by simp)⟩

lemma lim_of_mul {f : ℝ → ℝ} (h : Tendsto (fun r => r * f r) atTop (𝓝 0)) : Tendsto f atTop (𝓝 0) :=
  (h.div_atTop tendsto_id).congr' ((eventually_gt_atTop 0).mono fun r hr => mul_div_cancel_left₀ _ hr.ne')

namespace Rad
variable {ε : ℝ} {χ Q σ : ℝ → ℝ} (h : Rad ε χ Q σ)
include h

lemma t0 {a : ℝ} (ha : 0 ≤ a) : IntegrableOn σ (Ioi a) ∧ ∫ r in Ioi a, σ r = Q a :=
  tail ha h.cQ h.dQ (fun r _ => h.σ0 r) (lim_of_mul h.lQ)

lemma t1 {a : ℝ} (ha : 0 ≤ a) : IntegrableOn (fun r => r * σ r) (Ioi a) ∧ ∫ r in Ioi a, r * σ r = χ a + a * Q a :=
  tail (F := fun r => χ r + r * Q r) ha (h.cχ.add (continuous_id.mul h.cQ))
    (fun r hr => ((h.dχ r hr).add ((hasDerivAt_id' r).mul (h.dQ r hr))).congr_deriv (by ring))
    (fun r hr => mul_nonneg hr.le (h.σ0 r)) (by simpa using (lim_of_mul h.lχ).add h.lQ)

lemma inner {a : ℝ} (ha : 0 ≤ a) : ∫ r in Ioc 0 a, r * σ r = 1 - (χ a + a * Q a) := by
  have := setIntegral_union (Ioc_disjoint_Ioi_same (a := 0) (b := a)) measurableSet_Ioi
    ((h.t1 le_rfl).1.mono_set Ioc_subset_Ioi_self) (h.t1 ha).1
  --> this : ∫ (x : ℝ) in Ioc 0 a ∪ Ioi a, x * σ x ∂volume = ∫ (x : ℝ) in Ioc 0 a, x * σ x ∂volume + ∫ (x : ℝ) in Ioi a, x * σ x ∂volume
  rw [Ioc_union_Ioi_eq_Ioi ha, (h.t1 ha).2, (h.t1 le_rfl).2, h.one] at this
  --> this : 1 + 0 * Q 0 = ∫ (x : ℝ) in Ioc 0 a, x * σ x ∂volume + (χ a + a * Q a)
  linarith

lemma le_one {a : ℝ} (ha : 0 ≤ a) : χ a ≤ 1 ∧ a * Q a ≤ 1 := by
  have : 0 ≤ ∫ r in Ioc 0 a, r * σ r := setIntegral_nonneg measurableSet_Ioc fun r hr => mul_nonneg hr.1.le (h.σ0 r)
  rw [h.inner ha] at this
  --> this : 0 ≤ 1 - (χ a + a * Q a)
  constructor <;> linarith [h.χ0 a, mul_nonneg ha (h.Q0 a)]

lemma pot {a : ℝ} (ha : 0 < a) :
    ∫⁻ r in Ioi 0, ENNReal.ofReal (r * σ r / max a r) = ENNReal.ofReal ((1 - χ a) / a) := by
  have e1 : EqOn (fun r => r * σ r / a) (fun r => r * σ r / max a r) (Ioc 0 a) := fun r hr => by simp [hr.2]
  have e2 : EqOn σ (fun r => r * σ r / max a r) (Ioi a) := fun r (hr : a < r) => by simp [hr.le, (ha.trans hr).ne']
  have i1 := IntegrableOn.congr_fun (((h.t1 le_rfl).1.mono_set Ioc_subset_Ioi_self).div_const a) e1 measurableSet_Ioc
  --> i1 : IntegrableOn (fun r => r * σ r / max a r) (Ioc 0 a) volume
  have i2 := (h.t0 ha.le).1.congr_fun e2 measurableSet_Ioi
  --> i2 : IntegrableOn (fun r => r * σ r / max a r) (Ioi a) volume
  rw [← ofReal_integral_eq_lintegral_ofReal (Ioc_union_Ioi_eq_Ioi ha.le ▸ i1.union i2)
    (ae_restrict_of_forall_mem measurableSet_Ioi fun r (hr : 0 < r) => by have := h.σ0 r; /-> r : ℝ;  hr : 0 < r;  this : 0 ≤ σ r  ⊢ 0 r ≤ r * σ r / max a r -/ positivity),
    ← Ioc_union_Ioi_eq_Ioi ha.le, setIntegral_union Ioc_disjoint_Ioi_same measurableSet_Ioi i1 i2,
    ← setIntegral_congr_fun measurableSet_Ioc e1, ← setIntegral_congr_fun measurableSet_Ioi e2, integral_div,
    h.inner ha.le, (h.t0 ha.le).2]
  --> ⊢ ENNReal.ofReal ((1 - (χ a + a * Q a)) / a + Q a) = ENNReal.ofReal ((1 - χ a) / a)
  congr 1; field_simp; /-> ⊢ 1 - (χ a + a * Q a) + a * Q a = 1 - χ a -/ ring

/-- The virial identities, up to the error. -/
lemma virial : IntegrableOn (fun r => χ r * σ r) (Ioi 0) ∧ IntegrableOn (fun r => gam * √(χ r) ^ 5 / √r) (Ioi 0) ∧
    |(∫ r in Ioi 0, χ r * σ r) - 5 / 7 * Q 0| ≤ 2 * (ε * Q 0) ∧
      ∫ r in Ioi 0, gam * √(χ r) ^ 5 / √r ≤ 5 / 7 * Q 0 + 3 * (ε * Q 0) := by
  have cχ := h.cχ; have cQ := h.cQ; have mσ := h.mσ
  --> cχ : Continuous χ;  cQ : Continuous Q;  mσ : Measurable σ
  obtain ⟨i0, e0⟩ := h.t0 le_rfl
  --> i0 : IntegrableOn σ (Ioi 0) volume;  e0 : ∫ (r : ℝ) in Ioi 0, σ r = Q 0
  have er {f : ℝ → ℝ} (cf : Continuous f) (hf : ∀ r, 0 < r → 0 ≤ f r ∧ f r ≤ 1) :
      IntegrableOn (fun r => f r * (σ r - gam * √(χ r) ^ 3 / √r)) (Ioi 0) ∧
        |∫ r in Ioi 0, f r * (σ r - gam * √(χ r) ^ 3 / √r)| ≤ ε * Q 0 := by
    have b : ∀ᵐ r ∂volume.restrict (Ioi 0), ‖f r * (σ r - gam * √(χ r) ^ 3 / √r)‖ ≤ ε * σ r :=
      ae_restrict_of_forall_mem measurableSet_Ioi fun r hr => by
        --> r : ℝ;  hr : r ∈ Ioi 0  ⊢ ‖f r * (σ r - gam * √(χ r) ^ 3 / √r)‖ ≤ ε * σ r
        rw [norm_mul, norm_of_nonneg (hf r hr).1]
        --> ⊢ f r * ‖σ r - gam * √(χ r) ^ 3 / √r‖ ≤ ε * σ r
        exact (mul_le_of_le_one_left (norm_nonneg _) (hf r hr).2).trans (h.err r hr)
    exact ⟨(i0.const_mul ε).mono' (Measurable.aestronglyMeasurable (by fun_prop)) b,
      (norm_integral_le_of_norm_le (i0.const_mul ε) b).trans_eq (by rw [integral_const_mul, e0])⟩
  obtain ⟨i1, e1⟩ := er cχ fun r hr => ⟨(h.χ0 r).le, (h.le_one hr.le).1⟩
  --> i1 : IntegrableOn (fun r => χ r * (σ r - gam * √(χ r) ^ 3 / √r)) (Ioi 0) volume
  --> e1 : |∫ (r : ℝ) in Ioi 0, χ r * (σ r - gam * √(χ r) ^ 3 / √r)| ≤ ε * Q 0
  obtain ⟨i2, e2⟩ := er (f := fun r => r * Q r) (by fun_prop) fun r hr => ⟨mul_nonneg hr.le (h.Q0 r), (h.le_one hr.le).2⟩
  --> i2 : IntegrableOn (fun r => r * Q r * (σ r - gam * √(χ r) ^ 3 / √r)) (Ioi 0) volume
  --> e2 : |∫ (r : ℝ) in Ioi 0, r * Q r * (σ r - gam * √(χ r) ^ 3 / √r)| ≤ ε * Q 0
  have i3 : IntegrableOn (fun r => χ r * σ r) (Ioi 0) := i0.bdd_mul (c := 1) cχ.aestronglyMeasurable
    (ae_restrict_of_forall_mem measurableSet_Ioi fun r hr => by
      --> r : ℝ;  hr : r ∈ Ioi 0  ⊢ ‖χ r‖ ≤ 1
      rw [norm_of_nonneg (h.χ0 r).le]; /-> ⊢ χ r ≤ 1 -/ exact (h.le_one hr.le).1)
  have s r : gam * √(χ r) ^ 5 / √r = χ r * σ r - χ r * (σ r - gam * √(χ r) ^ 3 / √r) := by
    linear_combination (gam * √(χ r) ^ 3 / √r) * sq_sqrt (h.χ0 r).le
  have i4 : IntegrableOn (fun r => gam * √(χ r) ^ 5 / √r) (Ioi 0) := by simp only [s]; /-> ⊢ IntegrableOn (fun r => χ r * σ r - χ r * (σ r - gam * √(χ r) ^ 3 / √r)) (Ioi 0) volume -/ exact i3.sub i1
  have e4 := integral_sub i3 i1
  --> e4 : ∫ (a : ℝ) in Ioi 0, χ a * σ a - χ a * (σ a - gam * √(χ a) ^ 3 / √a) = (∫ (a : ℝ) in Ioi 0, χ a * σ a) - ∫ (a : ℝ) in Ioi 0, χ a * (σ a - gam * √(χ a) ^ 3 / √a)
  simp only [← s] at e4
  --> e4 : ∫ (a : ℝ) in Ioi 0, gam * √(χ a) ^ 5 / √a = …
  have i5 := Integrable.fun_add i3 (i4.const_mul (2 / 5))
  --> i5 : Integrable (fun i => χ i * σ i + 2 / 5 * (gam * √(χ i) ^ 5 / √i)) (volume.restrict (Ioi 0))
  have lχ := lim_of_mul h.lχ
  --> lχ : Tendsto χ atTop (𝓝 0)
  have lQ := lim_of_mul h.lQ
  --> lQ : Tendsto Q atTop (𝓝 0)
  have v := integral_Ioi_of_hasDerivAt_of_tendsto
    (f := fun r => 4 / 5 * gam * (√(r * χ r) * χ r ^ 2) - (χ r + r * Q r) * Q r)
    (Continuous.continuousWithinAt (by fun_prop)) (fun r (hr : 0 < r) => ?_) (i5.fun_add (i2.const_mul 2))
    (((h.lχ.sqrt.mul (lχ.pow 2)).const_mul _).sub ((lχ.add h.lQ).mul lQ))
  --> v : ∫ (x : ℝ) in Ioi 0, χ x * σ x + 2 / 5 * (gam * √(χ x) ^ 5 / √x) + 2 * (x * Q x * (σ x - gam * √(χ x) ^ 3 / √x)) = 4 / 5 * gam * (√0 * 0 ^ 2) - (0 + 0) * 0 - (4 / 5 * gam * (√(0 * χ 0) * χ 0 ^ 2) - (χ 0 + 0 * Q 0) * Q 0)
  · rw [integral_add i5 (i2.const_mul 2), integral_add i3 (i4.const_mul _), integral_const_mul, integral_const_mul] at v
    --> v : ((∫ (a : ℝ) in Ioi 0, χ a * σ a) + 2 / 5 * ∫ (a : ℝ) in Ioi 0, gam * √(χ a) ^ 5 / √a) + 2 * ∫ (a : ℝ) in Ioi 0, a * Q a * (σ a - gam * √(χ a) ^ 3 / √a) = …
    simp only [zero_mul, sqrt_zero, h.one] at v
    --> v : … = 4 / 5 * gam * 0 - (0 + 0) * 0 - (4 / 5 * gam * 0 - (1 + 0) * Q 0)
    rw [abs_le] at e1 e2 ⊢
    --> e1 : -(ε * Q 0) ≤ … ∧ ∫ (r : ℝ) in Ioi 0, χ r * (σ r - gam * √(χ r) ^ 3 / √r) ≤ ε * Q 0
    --> e2 : -(ε * Q 0) ≤ … ∧ ∫ (r : ℝ) in Ioi 0, r * Q r * (σ r - gam * √(χ r) ^ 3 / √r) ≤ ε * Q 0
    --> ⊢ … ∧ … ∧ (-(2 * (ε * Q 0)) ≤ … ∧ (∫ (r : ℝ) in Ioi 0, χ r * σ r) - 5 / 7 * Q 0 ≤ 2 * (ε * Q 0)) ∧ …
    refine ⟨i3, i4, ⟨?_, ?_⟩, ?_⟩ <;> linarith
  --> r : ℝ;  hr : 0 < r
  --> ⊢ HasDerivAt (fun r => 4 / 5 * gam * (√(r * χ r) * χ r ^ 2) - (χ r + r * Q r) * Q r) (χ r * σ r + 2 / 5 * (gam * √(χ r) ^ 5 / √r) + 2 * (r * Q r * (σ r - gam * √(χ r) ^ 3 / √r))) r
  · have p := h.χ0 r
    --> p : 0 < χ r
    refine ((((((hasDerivAt_id' r).fun_mul (h.dχ r hr)).sqrt (by positivity)).fun_mul ((h.dχ r hr).fun_pow 2)).const_mul _).fun_sub
      (((h.dχ r hr).fun_add ((hasDerivAt_id' r).fun_mul (h.dQ r hr))).fun_mul (h.dQ r hr))).congr_deriv ?_
    --> ⊢ 4 / 5 * gam * ((1 * χ r + r * -Q r) / (2 * √(r * χ r)) * χ r ^ 2 + √(r * χ r) * (↑2 * χ r ^ (2 - 1) * -Q r)) - ((-Q r + (1 * Q r + r * -σ r)) * Q r + (χ r + r * Q r) * -σ r) = … + …
    generalize χ r = c, Q r = q, σ r = s at p ⊢
    --> c q s : ℝ;  p : 0 < c
    --> ⊢ 4 / 5 * gam * ((1 * c + r * -q) / (2 * √(r * c)) * c ^ 2 + √(r * c) * (↑2 * c ^ (2 - 1) * -q)) - ((-q + (1 * q + r * -s)) * q + (c + r * q) * -s) = c * s + 2 / 5 * (gam * √c ^ 5 / √r) + 2 * (r * q * (s - gam * √c ^ 3 / √r))
    obtain ⟨a, ha, rfl⟩ : ∃ a, 0 < a ∧ r = a ^ 2 := ⟨_, sqrt_pos.2 hr, (sq_sqrt hr.le).symm⟩
    --> ⊢ 4 / 5 * gam * ((1 * c + a ^ 2 * -q) / (2 * √(a ^ 2 * c)) * c ^ 2 + √(a ^ 2 * c) * (↑2 * c ^ (2 - 1) * -q)) - ((-q + (1 * q + a ^ 2 * -s)) * q + (c + a ^ 2 * q) * -s) = c * s + 2 / 5 * (gam * √c ^ 5 / √(a ^ 2)) + 2 * (a ^ 2 * q * (s - gam * √c ^ 3 / √(a ^ 2)))
    obtain ⟨b, hb, rfl⟩ : ∃ a, 0 < a ∧ c = a ^ 2 := ⟨_, sqrt_pos.2 p, (sq_sqrt p.le).symm⟩
    --> ⊢ 4 / 5 * gam * ((1 * b ^ 2 + a ^ 2 * -q) / (2 * √(a ^ 2 * b ^ 2)) * (b ^ 2) ^ 2 + √(a ^ 2 * b ^ 2) * (↑2 * (b ^ 2) ^ (2 - 1) * -q)) - ((-q + (1 * q + a ^ 2 * -s)) * q + (b ^ 2 + a ^ 2 * q) * -s) = b ^ 2 * s + 2 / 5 * (gam * √(b ^ 2) ^ 5 / √(a ^ 2)) + 2 * (a ^ 2 * q * (s - gam * √(b ^ 2) ^ 3 / √(a ^ 2)))
    rw [sqrt_mul hr.le, sqrt_sq ha.le, sqrt_sq hb.le]
    --> ⊢ 4 / 5 * gam * ((1 * b ^ 2 + a ^ 2 * -q) / (2 * (a * b)) * (b ^ 2) ^ 2 + a * b * (↑2 * (b ^ 2) ^ (2 - 1) * -q)) - … = b ^ 2 * s + 2 / 5 * (gam * b ^ 5 / a) + 2 * (a ^ 2 * q * (s - gam * b ^ 3 / a))
    norm_num
    --> ⊢ 4 / 5 * gam * ((b ^ 2 + -(a ^ 2 * q)) / (2 * (a * b)) * (b ^ 2) ^ 2 + -(a * b * (2 * b ^ 2 * q))) - (-(a ^ 2 * s * q) + -((b ^ 2 + a ^ 2 * q) * s)) = …
    field_simp; /-> ⊢ 4 * gam * b ^ 3 * (b ^ 2 + -(a ^ 2 * q) + -(a ^ 2 * q * 2 ^ 2)) - 5 * a * 2 * s * (-(a ^ 2 * q) + -(b ^ 2 + a ^ 2 * q)) = 2 * (b ^ 2 * (5 * a * s + gam * b ^ 3 * 2) + 5 * a ^ 2 * q * 2 * (a * s - gam * b ^ 3)) -/ ring

set_option maxHeartbeats 1000000 in
theorem bounds (ε0 : 0 ≤ ε) (ε1 : ε ≤ 1 / 10) :
    (∀ b, b < 3 / 7 * Q 0 * (1 - 10 * ε) → Claim b) ∧ ∀ b, 3 / 7 * Q 0 * (1 + 10 * ε) < b → ¬Claim b := by
  have cχ := h.cχ; have mσ := h.mσ; have g0 := gam_pos
  --> cχ : Continuous χ;  mσ : Measurable σ;  g0 : 0 < gam
  obtain ⟨i2, i3, e2, e3⟩ := h.virial
  --> i2 : IntegrableOn (fun r => χ r * σ r) (Ioi 0) volume
  --> i3 : IntegrableOn (fun r => gam * √(χ r) ^ 5 / √r) (Ioi 0) volume
  --> e2 : |(∫ (r : ℝ) in Ioi 0, χ r * σ r) - 5 / 7 * Q 0| ≤ 2 * (ε * Q 0)
  --> e3 : ∫ (r : ℝ) in Ioi 0, gam * √(χ r) ^ 5 / √r ≤ 5 / 7 * Q 0 + 3 * (ε * Q 0)
  obtain ⟨i0, e0⟩ := h.t0 le_rfl
  --> i0 : IntegrableOn σ (Ioi 0) volume;  e0 : ∫ (r : ℝ) in Ioi 0, σ r = Q 0
  obtain ⟨i1, e1⟩ := h.t1 le_rfl
  --> i1 : IntegrableOn (fun r => r * σ r) (Ioi 0) volume;  e1 : ∫ (r : ℝ) in Ioi 0, r * σ r = χ 0 + 0 * Q 0
  rw [abs_le] at e2
  --> e2 : -(2 * (ε * Q 0)) ≤ … ∧ (∫ (r : ℝ) in Ioi 0, χ r * σ r) - 5 / 7 * Q 0 ≤ 2 * (ε * Q 0)
  have εB := mul_nonneg ε0 (h.Q0 0)
  --> εB : 0 ≤ ε * Q 0
  have rad (f : ℝ → ℝ) {g : ℝ → ℝ} (hg : IntegrableOn g (Ioi 0)) (e : ∀ r, 0 < r → g r / (4 * π) = r ^ 2 * f r) :
      Integrable (fun x : Space => f ‖x‖) ∧ ∫ x : Space, f ‖x‖ = ∫ r in Ioi 0, g r := by
    refine ⟨(radial_int f).2 (IntegrableOn.congr_fun (hg.div_const _) e measurableSet_Ioi), ?_⟩
    --> ⊢ ∫ (x : Space), f ‖x‖ = ∫ (r : ℝ) in Ioi 0, g r
    rw [radial, ← setIntegral_congr_fun measurableSet_Ioi e, integral_div]; /-> ⊢ 4 * π * ((∫ (a : ℝ) in Ioi 0, g a ∂volume) / (4 * π)) = ∫ (r : ℝ) in Ioi 0, g r -/ field_simp
  let ρ (r : ℝ) := σ r / (4 * π * r)
  have ρ0 {r} (hr : 0 ≤ r) : 0 ≤ ρ r := by have := h.σ0 r; /-> this : 0 ≤ σ r -/ positivity
  have mρ : Measurable ρ := by fun_prop
  obtain ⟨j1, f1⟩ := rad ρ i1 fun r hr => by simp only [ρ]; /-> r : ℝ;  hr : 0 < r  ⊢ r * σ r / (4 * π) = r ^ 2 * (σ r / (4 * π * r)) -/ field_simp
  --> j1 : Integrable (fun x => ρ ‖x‖) volume;  f1 : ∫ (x : Space), ρ ‖x‖ = ∫ (r : ℝ) in Ioi 0, r * σ r
  have hW (x : Space) (hx : x ≠ 0) : ∫⁻ y, coul x y ∂dens (fun y => ρ ‖y‖) = ENNReal.ofReal ((1 - χ ‖x‖) / ‖x‖) := by
    rw [lintegral_withDensity_eq_lintegral_mul _ (by fun_prop) (by fun_prop), ← h.pot (norm_pos_iff.2 hx)]
    --> ⊢ ∫⁻ (a : Space), ((fun y => ENNReal.ofReal ((fun y => ρ ‖y‖) y)) * coul x) a ∂volume = ∫⁻ (r : ℝ) in Ioi 0, ENNReal.ofReal (r * σ r / max ‖x‖ r)
    refine (newton mρ.ennreal_ofReal hx).trans (setLIntegral_congr_fun measurableSet_Ioi fun r (hr : 0 < r) => ?_)
    --> r : ℝ;  hr : 0 < r
    --> ⊢ ENNReal.ofReal (ρ r) * ENNReal.ofReal (4 * π * r ^ 2 / max ‖x‖ r) = ENNReal.ofReal (r * σ r / max ‖x‖ r)
    rw [← ENNReal.ofReal_mul (ρ0 hr.le)]
    --> ⊢ ENNReal.ofReal (ρ r * (4 * π * r ^ 2 / max ‖x‖ r)) = ENNReal.ofReal (r * σ r / max ‖x‖ r)
    congr 1; simp only [ρ]; /-> ⊢ σ r / (4 * π * r) * (4 * π * r ^ 2 / max ‖x‖ r) = r * σ r / max ‖x‖ r -/ field_simp
  have W0 (x : Space) : 0 ≤ (1 - χ ‖x‖) / ‖x‖ := div_nonneg (sub_nonneg.2 (h.le_one (norm_nonneg x)).1) (norm_nonneg x)
  obtain ⟨j2, f2⟩ := rad (fun r => ρ r * ((1 - χ r) / r)) (g := fun r => σ r - χ r * σ r) (i0.sub i2)
    fun r hr => by simp only [ρ]; /-> r : ℝ;  hr : 0 < r  ⊢ (σ r - χ r * σ r) / (4 * π) = r ^ 2 * (σ r / (4 * π * r) * ((1 - χ r) / r)) -/ field_simp
  --> j2 : Integrable (fun x => ρ ‖x‖ * ((1 - χ ‖x‖) / ‖x‖)) volume
  --> f2 : ∫ (x : Space), ρ ‖x‖ * ((1 - χ ‖x‖) / ‖x‖) = ∫ (r : ℝ) in Ioi 0, σ r - χ r * σ r
  rw [integral_sub i0 i2, e0] at f2
  --> f2 : ∫ (x : Space), ρ ‖x‖ * ((1 - χ ‖x‖) / ‖x‖) = Q 0 - ∫ (a : ℝ) in Ioi 0, χ a * σ a
  have D0 : 0 ≤ (Q 0 - ∫ r in Ioi 0, χ r * σ r) / 2 :=
    div_nonneg (f2 ▸ integral_nonneg fun x => mul_nonneg (ρ0 (norm_nonneg x)) (W0 x)) zero_le_two
  have hD : ∫⁻ x, ∫⁻ y, coul x y ∂dens (fun y => ρ ‖y‖) ∂dens (fun y => ρ ‖y‖) ≤
      ENNReal.ofReal (2 * ((Q 0 - ∫ r in Ioi 0, χ r * σ r) / 2)) := by
    rw [mul_div_cancel₀ _ two_ne_zero, ← f2, ofReal_integral_eq_lintegral_ofReal j2
      (ae_of_all _ fun x => mul_nonneg (ρ0 (norm_nonneg x)) (W0 x)),
      lintegral_withDensity_eq_lintegral_mul_non_measurable _ (by fun_prop) (by simp)]
    --> ⊢ ∫⁻ (a : Space), ((fun y => ENNReal.ofReal ((fun y => ρ ‖y‖) y)) * fun x => …) a ∂volume ≤ ∫⁻ (x : Space), ENNReal.ofReal (ρ ‖x‖ * ((1 - χ ‖x‖) / ‖x‖))
    refine lintegral_mono_ae ((show ∀ᵐ x : Space, x ≠ 0 by simp [ae_iff]).mono fun x hx => ?_)
    --> x : Space;  hx : x ≠ 0
    --> ⊢ ((fun y => ENNReal.ofReal ((fun y => ρ ‖y‖) y)) * fun x => ∫⁻ (y : Space), coul x y ∂dens fun y => ρ ‖y‖) x ≤ ENNReal.ofReal (ρ ‖x‖ * ((1 - χ ‖x‖) / ‖x‖))
    rw [Pi.mul_apply, hW x hx, ENNReal.ofReal_mul (ρ0 (norm_nonneg x))]
  have s2 : √2 ^ 2 = 2 := by simp
  constructor
  --> ⊢ ∀ b < 3 / 7 * Q 0 * (1 - 10 * ε), Claim b
  · intro b hb
    --> b : ℝ;  hb : b < 3 / 7 * Q 0 * (1 - 10 * ε)
    let p (r : ℝ) := (3 / (8 * π) * ρ r) ^ ((3 : ℕ) : ℝ)⁻¹
    have p0 {r} (hr : 0 ≤ r) : 0 ≤ p r := by have := ρ0 hr; /-> this : 0 ≤ ρ r -/ positivity
    have p3 {r} (hr : 0 ≤ r) : p r ^ 3 = 3 / (8 * π) * ρ r := rpow_inv_natCast_pow (by have := ρ0 hr; positivity) three_ne_zero
    obtain ⟨j3, f3⟩ := rad (fun r => ρ r * (1 / r)) i0 fun r hr => by simp only [ρ]; /-> r : ℝ;  hr : 0 < r  ⊢ σ r / (4 * π) = r ^ 2 * (σ r / (4 * π * r) * (1 / r)) -/ field_simp
    --> j3 : Integrable (fun x => ρ ‖x‖ * (1 / ‖x‖)) volume
    --> f3 : ∫ (x : Space), ρ ‖x‖ * (1 / ‖x‖) = ∫ (r : ℝ) in Ioi 0, σ r
    obtain ⟨j4, f4⟩ := rad (fun r => ρ r * (χ r / r)) i2 fun r hr => by simp only [ρ]; /-> r : ℝ;  hr : 0 < r  ⊢ χ r * σ r / (4 * π) = r ^ 2 * (σ r / (4 * π * r) * (χ r / r)) -/ field_simp
    --> j4 : Integrable (fun x => ρ ‖x‖ * (χ ‖x‖ / ‖x‖)) volume
    --> f4 : ∫ (x : Space), ρ ‖x‖ * (χ ‖x‖ / ‖x‖) = ∫ (r : ℝ) in Ioi 0, χ r * σ r
    have p5 {r} (hr : 0 ≤ r) : p r ^ 5 ≤ 3 / (16 * π ^ 3) * (1 + 2 * ε) * (ρ r * (χ r / r)) := by
      rw [show p r ^ 5 = p r ^ 3 * p r ^ 2 by ring, p3 hr]
      --> ⊢ 3 / (8 * π) * ρ r * p r ^ 2 ≤ 3 / (16 * π ^ 3) * (1 + 2 * ε) * (ρ r * (χ r / r))
      rcases hr.eq_or_lt with rfl | hr'
      --> hr : 0 ≤ 0  ⊢ 3 / (8 * π) * ρ 0 * p 0 ^ 2 ≤ 3 / (16 * π ^ 3) * (1 + 2 * ε) * (ρ 0 * (χ 0 / 0))
      · simp [ρ]
      --> hr' : 0 < r
      have χ0 := h.χ0 r
      --> χ0 : 0 < χ r
      have σ0 := h.σ0 r
      --> σ0 : 0 ≤ σ r
      suffices p r ^ 2 ≤ (1 + 2 * ε) * (χ r / r) / (2 * π ^ 2) from
        (mul_le_mul_of_nonneg_left this (by have := ρ0 hr; positivity)).trans_eq (by field_simp; /-> this : p r ^ 2 ≤ (1 + 2 * ε) * (χ r / r) / (2 * π ^ 2)  ⊢ ρ r * 16 = 8 * ρ r * 2 -/ ring)
      have a : σ r ≤ (1 + 2 * ε) * (gam * √(χ r) ^ 3 / √r) := by
        nlinarith [(abs_le.1 (h.err r hr')).2, mul_nonneg ε0 σ0]
      refine le_of_pow_le_pow_left₀ three_ne_zero (by positivity) ?_
      --> ⊢ (p r ^ 2) ^ 3 ≤ ((1 + 2 * ε) * (χ r / r) / (2 * π ^ 2)) ^ 3
      rw [pow_right_comm, p3 hr]
      --> ⊢ (3 / (8 * π) * ρ r) ^ 2 ≤ ((1 + 2 * ε) * (χ r / r) / (2 * π ^ 2)) ^ 3
      calc _ ≤ (3 / (8 * π) * ((1 + 2 * ε) * (gam * √(χ r) ^ 3 / √r) / (4 * π * r))) ^ 2 := by simp only [ρ]; /-> ⊢ (3 / (8 * π) * (σ r / (4 * π * r))) ^ 2 ≤ … -/ gcongr
        _ ≤ _ := le_mul_of_one_le_right (b := 1 + 2 * ε) (sq_nonneg _) (by linarith)
        _ = _ := by
          simp only [gam, mul_pow, div_pow, pow_right_comm _ 3 2, sq_sqrt hr, sq_sqrt χ0.le, s2]
          --> ⊢ 3 ^ 2 / (8 ^ 2 * π ^ 2) * ((1 + 2 * ε) ^ 2 * (8 ^ 2 * 2 / (3 ^ 2 * π ^ 2) * χ r ^ 3 / r) / (4 ^ 2 * π ^ 2 * r ^ 2)) * (1 + 2 * ε) = (1 + 2 * ε) ^ 3 * (χ r ^ 3 / r ^ 3) / (2 ^ 3 * (π ^ 2) ^ 3)
          field_simp; /-> ⊢ 2 ^ 4 = 4 ^ 2 -/ norm_num
    have j5 : Integrable fun x : Space => p ‖x‖ ^ 5 := (j4.const_mul _).mono' (Measurable.aestronglyMeasurable (by fun_prop))
      (ae_of_all _ fun x => (norm_of_nonneg (pow_nonneg (p0 (norm_nonneg x)) 5)).trans_le (p5 (norm_nonneg x)))
    have f5 := mul_le_mul_of_nonneg_left (integral_mono j5 (j4.const_mul _) fun x => p5 (norm_nonneg x))
      (by positivity : 0 ≤ 16 * π ^ 3 / 5)
    --> f5 : 16 * π ^ 3 / 5 * ∫ (x : Space), p ‖x‖ ^ 5 ≤ 16 * π ^ 3 / 5 * ∫ (x : Space), 3 / (16 * π ^ 3) * (1 + 2 * ε) * (ρ ‖x‖ * (χ ‖x‖ / ‖x‖))
    rw [integral_const_mul, f4, ← mul_assoc, ← mul_assoc, show 16 * π ^ 3 / 5 * (3 / (16 * π ^ 3)) = 3 / 5 by field_simp] at f5
    --> f5 : 16 * π ^ 3 / 5 * ∫ (x : Space), p ‖x‖ ^ 5 ≤ 3 / 5 * (1 + 2 * ε) * ∫ (r : ℝ) in Ioi 0, χ r * σ r
    refine claim (p := fun x => p ‖x‖) (ρ := fun x => ρ ‖x‖) (by fun_prop) (fun x => p0 (norm_nonneg x)) (fun x hx => ?_)
      (fun x => by rw [p3 (norm_nonneg x)]; field_simp) (by simp [f1, e1, h.one]) j5 j3 D0 hD ?_
    --> x : Space;  hx : x ≠ 0  ⊢ ContinuousAt (fun x => p ‖x‖) x
    · have hr := norm_pos_iff.2 hx
      --> hr : 0 < ‖x‖
      exact ContinuousAt.comp (g := p) ((((h.cσ _ hr).div₀ (by fun_prop) (by positivity)).const_mul _).rpow_const
        (Or.inr (by positivity))) continuous_norm.continuousAt
    --> ⊢ b < ((∫ (x : Space), ρ ‖x‖ * (1 / ‖x‖)) - 16 * π ^ 3 / 5 * ∫ (x : Space), p ‖x‖ ^ 5) - (Q 0 - ∫ (r : ℝ) in Ioi 0, χ r * σ r) / 2
    · rw [f3, e0]
      --> ⊢ b < (Q 0 - 16 * π ^ 3 / 5 * ∫ (x : Space), p ‖x‖ ^ 5) - (Q 0 - ∫ (r : ℝ) in Ioi 0, χ r * σ r) / 2
      linarith [mul_le_mul_of_nonneg_left e2.2 ε0, mul_le_mul_of_nonneg_left ε1 εB]
  --> ⊢ ∀ (b : ℝ), 3 / 7 * Q 0 * (1 + 10 * ε) < b → ¬Claim b
  · intro b hb
    --> b : ℝ;  hb : 3 / 7 * Q 0 * (1 + 10 * ε) < b
    have := isFiniteMeasure_withDensity_ofReal j1.2
    --> this : IsFiniteMeasure (volume.withDensity fun x => ENNReal.ofReal (ρ ‖x‖))
    obtain ⟨j3, f3⟩ := rad (fun r => (√(χ r) / √r) ^ 5) (i3.const_mul (4 * π / gam)) fun r hr => by
      --> r : ℝ;  hr : 0 < r  ⊢ 4 * π / gam * (gam * √(χ r) ^ 5 / √r) / (4 * π) = r ^ 2 * (√(χ r) / √r) ^ 5
      rw [show r ^ 2 = (√r ^ 2) ^ 2 by rw [sq_sqrt hr.le]]; /-> ⊢ 4 * π / gam * (gam * √(χ r) ^ 5 / √r) / (4 * π) = (√r ^ 2) ^ 2 * (√(χ r) / √r) ^ 5 -/ field_simp
    --> j3 : Integrable (fun x => (√(χ ‖x‖) / √‖x‖) ^ 5) volume
    --> f3 : ∫ (x : Space), (√(χ ‖x‖) / √‖x‖) ^ 5 = ∫ (r : ℝ) in Ioi 0, 4 * π / gam * (gam * √(χ r) ^ 5 / √r)
    refine not_claim (dens fun x => ρ ‖x‖) (k := fun x => √(χ ‖x‖) / √‖x‖) (fun x => by positivity) j3
      (fun x hx => ⟨W0 x, hW x hx, le_of_eq ?_⟩) D0 hD ?_
    --> x : Space;  hx : x ≠ 0  ⊢ 1 / ‖x‖ - (1 - χ ‖x‖) / ‖x‖ = (√(χ ‖x‖) / √‖x‖) ^ 2
    · rw [div_pow, sq_sqrt (h.χ0 _).le, sq_sqrt (norm_nonneg x)]; /-> ⊢ 1 / ‖x‖ - (1 - χ ‖x‖) / ‖x‖ = χ ‖x‖ / ‖x‖ -/ ring
    --> ⊢ (2 * c1 * ∫ (x : Space), (√(χ ‖x‖) / √‖x‖) ^ 5) + (Q 0 - ∫ (r : ℝ) in Ioi 0, χ r * σ r) / 2 < b
    · rw [f3, integral_const_mul, ← mul_assoc, show 2 * c1 * (4 * π / gam) = 2 / 5 by unfold c1 gam; field_simp; /-> ⊢ 4 * 3 * 5 = 15 * √2 ^ 4 -/ nlinarith]
      --> ⊢ (2 / 5 * ∫ (a : ℝ) in Ioi 0, gam * √(χ a) ^ 5 / √a) + (Q 0 - ∫ (r : ℝ) in Ioi 0, χ r * σ r) / 2 < b
      linarith
end Rad

end TF
end
/-! ## From Majorana's first-order equation to the Thomas–Fermi equation -/
noncomputable section
namespace TF
open MeasureTheory Set Filter Topology Real

/-- `u` nearly solves Majorana's equation `(1 - t² u) u' = 8 (t u² - 1)` on `[0, 1]`. -/
structure Maj (ε : ℝ) (u u' : ℝ → ℝ) : Prop where
  d : ∀ t ∈ Icc (0 : ℝ) 1, HasDerivAt u (u' t) t
  c : ContinuousOn u' (Icc 0 1)
  one : u 1 = 1
  ε0 : 0 ≤ ε
  ε1 : ε ≤ 1 / 10
  err : ∀ t ∈ Icc (0 : ℝ) 1, |(1 - t ^ 2 * u t) * u' t - 8 * (t * u t ^ 2 - 1)| ≤ ε * (1 - t)

namespace Maj
variable {ε : ℝ} {u u' : ℝ → ℝ} (h : Maj ε u u')
include h

lemma cu : ContinuousOn u (Icc 0 1) := fun t ht => (h.d t ht).continuousAt.continuousWithinAt

lemma err' {t : ℝ} (ht : t ∈ Icc (0 : ℝ) 1) : |(1 - t ^ 2 * u t) * u' t - 8 * (t * u t ^ 2 - 1)| ≤ ε :=
  (h.err t ht).trans (mul_le_of_le_one_right h.ε0 (by linarith [ht.1]))

lemma pos {t : ℝ} (ht : t ∈ Icc (0 : ℝ) 1) : 0 < u t := by
  by_contra! H
  --> H : u t ≤ 0  ⊢ False
  have s x (hx : x ∈ Ico t 1) : x ∈ Icc (0 : ℝ) 1 := ⟨ht.1.trans hx.1, hx.2.le⟩
  have := image_le_of_deriv_right_lt_deriv_boundary (f' := u') (B := fun _ => 0) (h.cu.mono (Icc_subset_Icc_left ht.1))
    (fun x hx => (h.d x (s x hx)).hasDerivWithinAt) H (fun x => hasDerivAt_const x _)
    (fun x hx e => by have := (abs_le.1 (h.err' (s x hx))).2; rw [e] at this; linarith [h.ε1]) ⟨ht.2, le_rfl⟩
  --> this : u 1 ≤ 0
  linarith [h.one]

lemma den {t : ℝ} (ht : t ∈ Ico (0 : ℝ) 1) : 0 < 1 - t ^ 2 * u t := by
  by_contra! H
  --> H : 1 - t ^ 2 * u t ≤ 0  ⊢ False
  obtain ⟨x, hx, e⟩ := intermediate_value_Icc ht.1 (f := fun t => t ^ 2 * u t)
    ((continuousOn_pow 2).mul (h.cu.mono (Icc_subset_Icc_right ht.2.le))) 
    (show (1 : ℝ) ∈ Icc _ _ from ⟨by simp, by linarith⟩)
  --> x : ℝ;  hx : x ∈ Icc 0 t;  e : (fun t => t ^ 2 * u t) x = 1
  have x1 : x < 1 := hx.2.trans_lt ht.2
  have x0 := hx.1
  --> x0 : 0 ≤ x
  have p := h.pos ⟨x0, x1.le⟩
  --> p : 0 < u x
  have := (abs_le.1 (h.err x ⟨x0, x1.le⟩)).1
  --> this : -(ε * (1 - x)) ≤ (1 - x ^ 2 * u x) * u' x - 8 * (x * u x ^ 2 - 1)
  dsimp only at e
  --> e : x ^ 2 * u x = 1
  rw [e] at this
  --> this : -(ε * (1 - x)) ≤ (1 - 1) * u' x - 8 * (x * u x ^ 2 - 1)
  have a : 1 ≤ x * u x := by nlinarith [mul_nonneg x0 p.le]
  have b : 2 - x ≤ u x := by nlinarith [sq_nonneg (u x - 1)]
  nlinarith [h.ε1]

lemma flow : ∃ z : ℝ → ℝ, Continuous z ∧ z 0 = 1 ∧ (∀ s, 0 < z s) ∧
    ∀ s, 0 ≤ s → s * z s < 1 ∧ HasDerivAt z (-s * z s ^ 3 * u (s * z s)) s := by
  have m {t : ℝ} (ht : t < 1) : max t 0 ∈ Ico (0 : ℝ) 1 := ⟨le_max_right _ _, max_lt ht one_pos⟩
  let f (t : ℝ) := max t 0 * u (max t 0) / (1 - max t 0 ^ 2 * u (max t 0))
  have cf t (ht : t ∈ Iio (1 : ℝ)) : ContinuousAt f t := by
    have := (h.d _ (Ico_subset_Icc_self (m ht))).continuousAt
    --> this : ContinuousAt u (max t 0)
    exact ContinuousAt.comp (g := fun t => t * u t / (1 - t ^ 2 * u t)) (f := fun t => max t 0)
      (ContinuousAt.div₀ (by fun_prop) (by fun_prop) (h.den (m ht)).ne') (by fun_prop)
  have f0 {t : ℝ} (ht : t < 1) : 0 ≤ f t :=
    div_nonneg (mul_nonneg (m ht).1 (h.pos (Ico_subset_Icc_self (m ht))).le) (h.den (m ht)).le
  have f1 {t : ℝ} (ht : t < 1) : 0 < 1 + t * f t := by
    rcases le_total t 0 with h0 | h0
    --> h0 : t ≤ 0
    · simp [f, h0]
    --> h0 : 0 ≤ t
    · have := f0 ht; /-> this : 0 ≤ f t -/ positivity
  have f2 {t : ℝ} (ht : t ∈ Ico (0 : ℝ) 1) : 1 + t * f t = (1 - t ^ 2 * u t)⁻¹ := by
    have := h.den ht
    --> this : 0 < 1 - t ^ 2 * u t
    simp only [f, max_eq_left ht.1]; field_simp; /-> ⊢ 1 - t ^ 2 * u t + t ^ 2 * u t = 1 -/ ring
  obtain ⟨W, W0, dW⟩ : ∃ W : ℝ → ℝ, W 0 = 0 ∧ ∀ t < 1, HasDerivAt W (f t) t :=
    ⟨fun t => ∫ s in 0..t, f s, by simp, fun t ht => intervalIntegral.integral_hasDerivAt_right
      (ContinuousOn.intervalIntegrable fun x hx => (cf x (hx.2.trans_lt (max_lt one_pos ht))).continuousWithinAt)
      (ContinuousAt.stronglyMeasurableAtFilter isOpen_Iio cf t ht) (cf t ht)⟩
  let S t := t * exp (W t)
  have dS t (ht : t < 1) : HasDerivAt S (exp (W t) * (1 + t * f t)) t :=
    ((hasDerivAt_id' t).fun_mul (dW t ht).exp).congr_deriv (by ring)
  have cS : ContinuousOn S (Iio 1) := fun t ht => (dS t ht).continuousAt.continuousWithinAt
  have mS : StrictMonoOn S (Iio 1) := strictMonoOn_of_deriv_pos (convex_Iio 1) cS fun t ht => by
    --> t : ℝ;  ht : t ∈ interior (Iio 1)  ⊢ 0 < deriv S t
    rw [interior_Iio] at ht
    --> ht : t ∈ Iio 1
    rw [(dS t ht).deriv]; /-> ⊢ 0 < rexp (W t) * (1 + t * f t) -/ exact mul_pos (exp_pos _) (f1 ht)
  obtain ⟨C, C0, hC⟩ : ∃ C > 0, ∀ t ∈ Icc (0 : ℝ) 1, 1 - t ^ 2 * u t ≤ C * (1 - t) := by
    have := h.cu; have := h.c
    --> this✝ : ContinuousOn u (Icc 0 1);  this : ContinuousOn u' (Icc 0 1)
    obtain ⟨C, hC⟩ := isCompact_Icc.exists_bound_of_continuousOn (s := Icc (0 : ℝ) 1)
      (f := fun t => 2 * t * u t + t ^ 2 * u' t) (by fun_prop)
    --> C : ℝ;  hC : ∀ x ∈ Icc 0 1, ‖2 * x * u x + x ^ 2 * u' x‖ ≤ C
    refine ⟨max C 1, by positivity, fun t ht => ?_⟩
    --> t : ℝ;  ht : t ∈ Icc 0 1  ⊢ 1 - t ^ 2 * u t ≤ max C 1 * (1 - t)
    have := (convex_Icc (0 : ℝ) 1).norm_image_sub_le_of_norm_hasDerivWithin_le (f := fun t => t ^ 2 * u t)
      (fun x hx => (((hasDerivAt_pow 2 x).fun_mul (h.d x hx)).congr_deriv (by simp)).hasDerivWithinAt)
      (fun x hx => (hC x hx).trans (le_max_left C 1)) ht (right_mem_Icc.2 zero_le_one)
    --> this : ‖1 ^ 2 * u 1 - t ^ 2 * u t‖ ≤ max C 1 * ‖1 - t‖
    simp only [h.one, one_pow, one_mul, norm_of_nonneg (sub_nonneg.2 ht.2)] at this
    --> this : ‖1 - t ^ 2 * u t‖ ≤ max C 1 * (1 - t)
    exact (le_abs_self _).trans this
  have big t (ht : t ∈ Ico (0 : ℝ) 1) : -log (1 - t) / C - t ≤ W t := by
    have d x (hx : x ≤ t) : HasDerivAt (fun t => -log (1 - t) / C - t) ((C * (1 - x))⁻¹ - 1) x :=
      (((((hasDerivAt_id' x).const_sub 1).log (by linarith [ht.2])).fun_neg.div_const C).fun_sub (hasDerivAt_id' x)).congr_deriv
        (by rw [mul_inv]; /-> x : ℝ;  hx : x ≤ t  ⊢ -(-1 / (1 - x)) / C - 1 = C⁻¹ * (1 - x)⁻¹ - 1 -/ ring)
    refine image_le_of_deriv_right_le_deriv_boundary (a := 0) (b := t) (fun x hx => (d x hx.2).continuousAt.continuousWithinAt)
      (fun x hx => (d x hx.2.le).hasDerivWithinAt) (by simp [W0])
      (fun x hx => (dW x (hx.2.trans_lt ht.2)).continuousAt.continuousWithinAt)
      (fun x hx => (dW x (hx.2.trans ht.2)).hasDerivWithinAt) (fun x hx => ?_) ⟨ht.1, le_rfl⟩
    --> x : ℝ;  hx : x ∈ Ico 0 t  ⊢ (C * (1 - x))⁻¹ - 1 ≤ f x
    have x1 := hx.2.trans ht.2
    --> x1 : x < 1
    have := inv_anti₀ (h.den ⟨hx.1, x1⟩) (hC x ⟨hx.1, x1.le⟩)
    --> this : (C * (1 - x))⁻¹ ≤ (1 - x ^ 2 * u x)⁻¹
    rw [← f2 ⟨hx.1, x1⟩] at this
    --> this : (C * (1 - x))⁻¹ ≤ 1 + x * f x
    linarith [mul_le_of_le_one_left (f0 x1) x1.le]
  have sur (s : ℝ) : ∃ t < 1, S t = s := by
    obtain ⟨a, a1, ha⟩ : ∃ a < 1, S a ≤ s := by
      rcases le_total 0 s with hs | hs
      --> hs : 0 ≤ s
      · exact ⟨0, one_pos, by simpa [S]⟩
      --> hs : s ≤ 0
      have := constant_of_has_deriv_right_zero (f := W) (a := s) (b := 0)
        (fun x hx => (dW x (by linarith [hx.2])).continuousAt.continuousWithinAt)
        (fun x hx => ((dW x (by linarith [hx.2])).congr_deriv (by simp [f, hx.2.le])).hasDerivWithinAt) 0 ⟨hs, le_rfl⟩
      --> this : W 0 = W s
      exact ⟨s, by linarith, by simp [S, ← this, W0]⟩
    obtain ⟨b, b1, hb⟩ : ∃ b < 1, s ≤ S b := by
      obtain ⟨δ, δ0, δ1, δ2⟩ : ∃ δ : ℝ, 0 < δ ∧ δ ≤ 1 / 2 ∧ δ ≤ exp (-(2 * s * C)) :=
        ⟨min _ _, by positivity, min_le_left _ _, min_le_right _ _⟩
      have h1 := big (1 - δ) ⟨by linarith, by linarith⟩
      --> h1 : -log (1 - (1 - δ)) / C - (1 - δ) ≤ W (1 - δ)
      have h2 : 2 * s ≤ -log δ / C := by rw [le_div_iff₀ C0]; /-> ⊢ 2 * s * C ≤ -log δ -/ linarith [(log_le_iff_le_exp δ0).2 δ2]
      rw [sub_sub_cancel] at h1
      --> h1 : -log δ / C - (1 - δ) ≤ W (1 - δ)
      refine ⟨1 - δ, by linarith, ?_⟩
      --> ⊢ s ≤ S (1 - δ)
      simp only [S]
      --> ⊢ s ≤ (1 - δ) * rexp (W (1 - δ))
      nlinarith [add_one_le_exp (W (1 - δ)), exp_pos (W (1 - δ))]
    exact isPreconnected_Iio.intermediate_value a1 b1 cS ⟨ha, hb⟩
  choose τ τ1 Sτ using sur
  --> τ : ℝ → ℝ;  τ1 : ∀ (s : ℝ), τ s < 1;  Sτ : ∀ (s : ℝ), S (τ s) = s
  have τS t (ht : t < 1) : τ (S t) = t := mS.injOn (τ1 _) ht (Sτ _)
  have mτ : StrictMono τ := fun a b hab => (mS.lt_iff_lt (τ1 a) (τ1 b)).1 (by rwa [Sτ, Sτ])
  have cτ s : ContinuousAt τ s := (mτ.strictMonoOn univ).continuousAt_of_image_mem_nhds univ_mem
    (mem_of_superset (Iio_mem_nhds (τ1 s)) fun t ht => ⟨S t, trivial, τS t ht⟩)
  have dz s := (((dW _ (τ1 s)).comp s ((dS _ (τ1 s)).of_local_left_inverse (cτ s)
    (mul_pos (exp_pos _) (f1 (τ1 s))).ne' (.of_forall Sτ))).exp).fun_inv (exp_pos _).ne'
  --> dz : ∀ (s : ℝ), HasDerivAt (fun i => (rexp ((W ∘ τ) i))⁻¹) (-(rexp ((W ∘ τ) s) * (f (τ s) * (rexp (W (τ s)) * (1 + τ s * f (τ s)))⁻¹)) / rexp ((W ∘ τ) s) ^ 2) s
  have e s : s * (exp (W (τ s)))⁻¹ = τ s := (mul_inv_eq_iff_eq_mul₀ (exp_pos _).ne').2 (Sτ s).symm
  refine ⟨fun s => (exp (W (τ s)))⁻¹, continuous_iff_continuousAt.2 fun s => (dz s).continuousAt, ?_,
    fun s => by positivity, fun s hs => ⟨(e s).trans_lt (τ1 s), (dz s).congr_deriv ?_⟩⟩
  --> ⊢ (fun s => (rexp (W (τ s)))⁻¹) 0 = 1
  · have : τ 0 = 0 := by simpa using (e 0).symm
    simp [this, W0]
  --> s : ℝ;  hs : 0 ≤ s
  --> ⊢ -(rexp ((W ∘ τ) s) * (f (τ s) * (rexp (W (τ s)) * (1 + τ s * f (τ s)))⁻¹)) / rexp ((W ∘ τ) s) ^ 2 = -s * (fun s => (rexp (W (τ s)))⁻¹) s ^ 3 * u (s * (fun s => (rexp (W (τ s)))⁻¹) s)
  have t0 : 0 ≤ τ s := by rw [← e]; /-> ⊢ 0 ≤ s * (rexp (W (τ s)))⁻¹ -/ positivity
  have d := h.den ⟨t0, τ1 s⟩
  --> d : 0 < 1 - τ s ^ 2 * u (τ s)
  simp only [e, f2 ⟨t0, τ1 s⟩, Function.comp]
  --> ⊢ -(rexp (W (τ s)) * (f (τ s) * (rexp (W (τ s)) * (1 - τ s ^ 2 * u (τ s))⁻¹)⁻¹)) / rexp (W (τ s)) ^ 2 = -s * (rexp (W (τ s)))⁻¹ ^ 3 * u (τ s)
  simp only [f, max_eq_left t0]
  --> ⊢ -(rexp (W (τ s)) * (τ s * u (τ s) / (1 - τ s ^ 2 * u (τ s)) * …)) / rexp (W (τ s)) ^ 2 = …
  have := Sτ s
  --> this : S (τ s) = s
  generalize τ s = t at this d ⊢
  --> t : ℝ;  this : S t = s;  d : 0 < 1 - t ^ 2 * u t
  --> ⊢ -(rexp (W t) * (t * u t / (1 - t ^ 2 * u t) * (rexp (W t) * (1 - t ^ 2 * u t)⁻¹)⁻¹)) / rexp (W t) ^ 2 = -s * (rexp (W t))⁻¹ ^ 3 * u t
  subst this
  --> hs : 0 ≤ S t;  t0 : 0 ≤ τ (S t)  ⊢ … = -S t * (rexp (W t))⁻¹ ^ 3 * u t
  simp only [S]
  --> ⊢ … = -(t * rexp (W t)) * (rexp (W t))⁻¹ ^ 3 * u t
  field_simp

lemma rad {a : ℝ} (ha : 0 < a) (hg : gam = 12 * a ^ 3) : ∃ χ Q σ, Rad ε χ Q σ ∧ Q 0 = 3 * a ^ 2 * u 0 := by
  obtain ⟨z, cz, z1, z0, hz⟩ := h.flow
  --> z : ℝ → ℝ;  cz : Continuous z;  z1 : z 0 = 1;  z0 : ∀ (s : ℝ), 0 < z s
  --> hz : ∀ (s : ℝ), 0 ≤ s → s * z s < 1 ∧ HasDerivAt z (-s * z s ^ 3 * u (s * z s)) s
  let Z (r : ℝ) := z (a * √r)
  let T (r : ℝ) := a * √r * Z r
  have Z0 r : 0 < Z r := z0 _
  have hT r : T r ∈ Icc (0 : ℝ) 1 := ⟨by have := Z0 r; positivity, (hz _ (by positivity)).1.le⟩
  have cZ : Continuous Z := by fun_prop
  have cT : Continuous T := by fun_prop
  have cu : Continuous fun r => u (T r) := h.cu.comp_continuous cT hT
  have cu' : Continuous fun r => u' (T r) := h.c.comp_continuous cT hT
  let G r := 8 * T r * u (T r) ^ 2 - (1 - T r ^ 2 * u (T r)) * u' (T r)
  have cG : Continuous G := ((cT.const_mul 8).mul (cu.pow 2)).sub ((continuous_const.sub ((cT.pow 2).mul cu)).mul cu')
  have G8 r : |G r - 8| ≤ ε := by rw [← abs_neg]; convert h.err' (hT r) using 2; simp only [G]; /-> ⊢ -(8 * T r * u (T r) ^ 2 - (1 - T r ^ 2 * u (T r)) * u' (T r) - 8) = (1 - T r ^ 2 * u (T r)) * u' (T r) - 8 * (T r * u (T r) ^ 2 - 1) -/ ring
  have G1 r : 1 ≤ G r := by linarith [(abs_le.1 (G8 r)).1, h.ε1]
  have dZ r (hr : 0 < r) : HasDerivAt Z (-a ^ 2 / 2 * Z r ^ 3 * u (T r)) r :=
    ((hz (a * √r) (by positivity)).2.comp r ((hasDerivAt_sqrt hr.ne').const_mul a)).congr_deriv (by simp only [Z, T]; /-> r : ℝ;  hr : 0 < r  ⊢ -(a * √r) * z (a * √r) ^ 3 * u (a * √r * z (a * √r)) * (a * (1 / (2 * √r))) = -a ^ 2 / 2 * z (a * √r) ^ 3 * u (a * √r * z (a * √r)) -/ field_simp)
  have lim (n : ℕ) : Tendsto (fun r => r * (Z r ^ 2) ^ (n + 2)) atTop (𝓝 0) := by
    have b r (hr : 0 < r) : Z r ^ 2 ≤ (a ^ 2)⁻¹ * r⁻¹ := by
      have := pow_le_one₀ (n := 2) (hT r).1 (hT r).2
      --> this : T r ^ 2 ≤ 1
      simp only [T, mul_pow, sq_sqrt hr.le] at this
      --> this : a ^ 2 * r * Z r ^ 2 ≤ 1
      rwa [← mul_inv, ← one_div, le_div_iff₀' (by positivity)]
    have l := ((tendsto_inv_atTop_zero.const_mul (a ^ 2)⁻¹).pow (n + 1)).const_mul (a ^ 2)⁻¹
    --> l : Tendsto (fun x => (a ^ 2)⁻¹ * ((a ^ 2)⁻¹ * x⁻¹) ^ (n + 1)) atTop (𝓝 ((a ^ 2)⁻¹ * ((a ^ 2)⁻¹ * 0) ^ (n + 1)))
    rw [mul_zero, zero_pow n.succ_ne_zero, mul_zero] at l
    --> l : Tendsto (fun x => (a ^ 2)⁻¹ * ((a ^ 2)⁻¹ * x⁻¹) ^ (n + 1)) atTop (𝓝 0)
    refine squeeze_zero' ((eventually_gt_atTop 0).mono fun r hr => by positivity)
      ((eventually_gt_atTop 0).mono fun r hr => ?_) l
    --> r : ℝ;  hr : 0 < r  ⊢ r * (Z r ^ 2) ^ (n + 2) ≤ (a ^ 2)⁻¹ * ((a ^ 2)⁻¹ * r⁻¹) ^ (n + 1)
    calc _ ≤ r * ((a ^ 2)⁻¹ * r⁻¹) ^ (n + 1 + 1) := by gcongr; /-> ⊢ Z r ^ 2 ≤ (a ^ 2)⁻¹ * r⁻¹ -/ exact b r hr
      _ = _ := by rw [pow_succ _ (n + 1)]; /-> ⊢ r * (((a ^ 2)⁻¹ * r⁻¹) ^ (n + 1) * ((a ^ 2)⁻¹ * r⁻¹)) = (a ^ 2)⁻¹ * ((a ^ 2)⁻¹ * r⁻¹) ^ (n + 1) -/ field_simp
  refine ⟨fun r => Z r ^ 6, fun r => 3 * a ^ 2 * Z r ^ 8 * u (T r), fun r => 3 / 2 * a ^ 3 * Z r ^ 9 / √r * G r,
    ⟨cZ.pow 6, ((cZ.pow 8).const_mul _).mul cu, Measurable.mul (by fun_prop) cG.measurable,
    fun r hr => (ContinuousAt.div₀ (by fun_prop) (by fun_prop) (by positivity)).mul cG.continuousAt,
    fun r hr => ((dZ r hr).fun_pow 6).congr_deriv (by norm_num; ring), fun r hr => ?_, by simp [Z, z1],
    fun r => pow_pos (Z0 r) 6, fun r => by have := h.pos (hT r); /-> r : ℝ;  this : 0 < u (T r)  ⊢ 0 ≤ 3 * a ^ 2 * Z r ^ 8 * u (T r) -/ positivity,
    fun r => mul_nonneg (by have := Z0 r; positivity) (zero_le_one.trans (G1 r)),
    by simpa [← pow_mul] using lim 1, ?_, fun r hr => ?_⟩, by simp [T, Z, z1]⟩
  --> r : ℝ;  hr : 0 < r
  --> ⊢ HasDerivAt (fun r => 3 * a ^ 2 * Z r ^ 8 * u (T r)) (-(3 / 2 * a ^ 3 * Z r ^ 9 / √r * G r)) r
  · have dT : HasDerivAt T _ r := ((hasDerivAt_sqrt hr.ne').const_mul a).fun_mul (dZ r hr)
    --> dT : HasDerivAt T (a * (1 / (2 * √r)) * Z r + a * √r * (-a ^ 2 / 2 * Z r ^ 3 * u (T r))) r
    refine ((((dZ r hr).fun_pow 8).const_mul _).fun_mul ((h.d _ (hT r)).comp r dT)).congr_deriv ?_
    --> ⊢ 3 * a ^ 2 * (↑8 * Z r ^ (8 - 1) * (-a ^ 2 / 2 * Z r ^ 3 * u (T r))) * (u ∘ T) r + 3 * a ^ 2 * Z r ^ 8 * (u' (T r) * (a * (1 / (2 * √r)) * Z r + a * √r * (-a ^ 2 / 2 * Z r ^ 3 * u (T r)))) = -…
    simp only [G, Function.comp]
    --> ⊢ … * u (T r) + … = -(3 / 2 * a ^ 3 * Z r ^ 9 / √r * (8 * T r * u (T r) ^ 2 - (1 - T r ^ 2 * u (T r)) * u' (T r)))
    generalize u (T r) = v, u' (T r) = w
    --> v w : ℝ
    --> ⊢ 3 * a ^ 2 * (↑8 * Z r ^ (8 - 1) * (-a ^ 2 / 2 * Z r ^ 3 * v)) * v + 3 * a ^ 2 * Z r ^ 8 * (w * (a * (1 / (2 * √r)) * Z r + a * √r * (-a ^ 2 / 2 * Z r ^ 3 * v))) = -(3 / 2 * a ^ 3 * Z r ^ 9 / √r * (8 * T r * v ^ 2 - (1 - T r ^ 2 * v) * w))
    simp only [T]
    --> ⊢ … = -(3 / 2 * a ^ 3 * Z r ^ 9 / √r * (8 * (a * √r * Z r) * v ^ 2 - (1 - (a * √r * Z r) ^ 2 * v) * w))
    norm_num
    --> ⊢ 3 * a ^ 2 * (8 * Z r ^ 7 * (-a ^ 2 / 2 * Z r ^ 3 * v)) * v + 3 * a ^ 2 * Z r ^ 8 * (w * (a * ((√r)⁻¹ * (1 / 2)) * Z r + a * √r * (-a ^ 2 / 2 * Z r ^ 3 * v))) = …
    field_simp; /-> ⊢ Z r ^ 9 * (-(a * 8 * Z r * v ^ 2 * √r) + w * (1 + -(a ^ 2 * Z r ^ 2 * v * √r ^ 2))) = -(Z r ^ 9 * (a * 8 * Z r * v ^ 2 * √r - w * (1 - a ^ 2 * Z r ^ 2 * v * √r ^ 2))) -/ ring
  --> ⊢ Tendsto (fun r => r * (3 * a ^ 2 * Z r ^ 8 * u (T r))) atTop (𝓝 0)
  · obtain ⟨C, hC⟩ := isCompact_Icc.exists_bound_of_continuousOn h.cu
    --> C : ℝ;  hC : ∀ x ∈ Icc 0 1, ‖u x‖ ≤ C
    have := ((lim 2).zero_mul_isBoundedUnder_le (g := fun r => u (T r))
      (isBoundedUnder_of ⟨C, fun r => hC _ (hT r)⟩)).const_mul (3 * a ^ 2)
    --> this : Tendsto (fun x => 3 * a ^ 2 * (x * (Z x ^ 2) ^ (2 + 2) * u (T x))) atTop (𝓝 (3 * a ^ 2 * 0))
    rw [mul_zero] at this
    --> this : Tendsto (fun x => 3 * a ^ 2 * (x * (Z x ^ 2) ^ (2 + 2) * u (T x))) atTop (𝓝 0)
    exact this.congr fun r => by ring
  --> r : ℝ;  hr : 0 < r
  --> ⊢ |3 / 2 * a ^ 3 * Z r ^ 9 / √r * G r - gam * √(Z r ^ 6) ^ 3 / √r| ≤ ε * (3 / 2 * a ^ 3 * Z r ^ 9 / √r * G r)
  · have := Z0 r
    --> this : 0 < Z r
    rw [show Z r ^ 6 = (Z r ^ 3) ^ 2 by ring, sqrt_sq (by positivity), hg]
    --> ⊢ |3 / 2 * a ^ 3 * Z r ^ 9 / √r * G r - 12 * a ^ 3 * (Z r ^ 3) ^ 3 / √r| ≤ …
    calc _ = |3 / 2 * a ^ 3 * Z r ^ 9 / √r * (G r - 8)| := by congr 1; /-> ⊢ 3 / 2 * a ^ 3 * Z r ^ 9 / √r * G r - 12 * a ^ 3 * (Z r ^ 3) ^ 3 / √r = 3 / 2 * a ^ 3 * Z r ^ 9 / √r * (G r - 8) -/ ring
      _ ≤ _ := by
        rw [abs_mul, abs_of_pos (by positivity), mul_left_comm]
        --> ⊢ 3 / 2 * a ^ 3 * Z r ^ 9 / √r * |G r - 8| ≤ 3 / 2 * a ^ 3 * Z r ^ 9 / √r * (ε * G r)
        exact mul_le_mul_of_nonneg_left ((G8 r).trans (le_mul_of_one_le_right h.ε0 (G1 r))) (by positivity)

/-- The Thomas–Fermi constant `E` satisfies `343 π² E³ = 72 u(0)³`, up to the error. -/
theorem bounds {lo hi : ℝ} (h1 : 343 * π ^ 2 * lo ^ 3 < 72 * (u 0 * (1 - 10 * ε)) ^ 3)
    (h2 : 72 * (u 0 * (1 + 10 * ε)) ^ 3 < 343 * π ^ 2 * hi ^ 3) : Claim lo ∧ ¬Claim hi := by
  have g := gam_pos
  --> g : 0 < gam
  obtain ⟨a, ha, hg⟩ : ∃ a, 0 < a ∧ a ^ 3 = gam / 12 := ⟨_, by positivity, rpow_inv_natCast_pow (by positivity) three_ne_zero⟩
  obtain ⟨χ, Q, σ, R, hQ⟩ := h.rad ha (by linarith)
  --> χ Q σ : ℝ → ℝ;  R : Rad ε χ Q σ;  hQ : Q 0 = 3 * a ^ 2 * u 0
  have e x : 72 * (u 0 * x) ^ 3 = 343 * π ^ 2 * (3 / 7 * Q 0 * x) ^ 3 := by
    have : π ^ 2 * (a ^ 3) ^ 2 = 8 / 81 := by rw [hg, gam]; field_simp; /-> ⊢ 8 * √2 ^ 2 * 81 = 3 ^ 2 * 12 ^ 2 -/ norm_num
    rw [hQ]; /-> ⊢ 72 * (u 0 * x) ^ 3 = 343 * π ^ 2 * (3 / 7 * (3 * a ^ 2 * u 0) * x) ^ 3 -/ linear_combination (-729 * (u 0 * x) ^ 3) * this
  rw [e] at h1 h2
  --> h2 : 343 * π ^ 2 * (3 / 7 * Q 0 * (1 + 10 * ε)) ^ 3 < 343 * π ^ 2 * hi ^ 3
  --> h1 : 343 * π ^ 2 * lo ^ 3 < 343 * π ^ 2 * (3 / 7 * Q 0 * (1 - 10 * ε)) ^ 3
  have o := (Odd.strictMono_pow (R := ℝ) (n := 3) (by decide))
  --> o : StrictMono fun a => a ^ 3
  obtain ⟨b1, b2⟩ := R.bounds h.ε0 h.ε1
  --> b1 : ∀ b < 3 / 7 * Q 0 * (1 - 10 * ε), Claim b
  --> b2 : ∀ (b : ℝ), 3 / 7 * Q 0 * (1 + 10 * ε) < b → ¬Claim b
  exact ⟨b1 _ (o.lt_iff_lt.1 (lt_of_mul_lt_mul_left h1 (by positivity))),
    b2 _ (o.lt_iff_lt.1 (lt_of_mul_lt_mul_left h2 (by positivity)))⟩
end Maj

end TF
end
/-! ## What the tables of `numerics.py` compute: exact convolutions, by two nested Toom transforms -/
noncomputable section
namespace TF
open Finset

def ser (n : ℕ) (f : ℕ → ℝ) : ℝ := ∑ e1 ∈ range (((n + 6) / 7 + 6) / 7), ∑ e2 ∈ range (min 7 ((n + 6) / 7 - 7 * e1)),
  ∑ e3 ∈ range (min 7 (n - 7 * (7 * e1 + e2))), f (7 * (7 * e1 + e2) + e3)

def ser2 (n : ℕ) (f : ℕ → ℝ) : ℝ := ∑ a ∈ range ((n + 6) / 7), ∑ e ∈ range (min 7 (n - 7 * a)), f (7 * a + e)

lemma sum7 (n : ℕ) (f : ℕ → ℝ) :
    ∑ a ∈ range ((n + 6) / 7), ∑ e ∈ range (min 7 (n - 7 * a)), f (7 * a + e) = ∑ d ∈ range n, f d := …  -- left out, as it's proved elsewhere

lemma ser2_eq (n : ℕ) (f : ℕ → ℝ) : ser2 n f = ∑ d ∈ range n, f d := sum7 n f
lemma ser_eq (n : ℕ) (f : ℕ → ℝ) : ser n f = ∑ d ∈ range n, f d :=
  (sum7 ((n + 6) / 7) fun a => ∑ e ∈ range (min 7 (n - 7 * a)), f (7 * a + e)).trans (sum7 n f)

def cv (f x : ℕ → ℝ) (n : ℕ) : ℝ := ∑ j ∈ range (n + 1), f (n - j) * x j
def Supp (f : ℕ → ℝ) (N : ℕ) : Prop := ∀ n, N ≤ n → f n = 0
def fw (b : ℕ) (V : ℕ → ℕ → ℝ) (x : ℕ → ℝ) (p m : ℕ) : ℝ := ∑ j ∈ range b, V p j * x (m * b + j)
def kw (b P : ℕ) (H : ℕ → ℕ → ℝ) (f : ℕ → ℝ) (p J : ℕ) : ℝ :=
  ∑ l ∈ range P, H p l * (if b ≤ J * b + l + 1 then f (J * b + l + 1 - b) else 0)

lemma Supp.mono {f N M} (h : Supp f N) (hM : N ≤ M) : Supp f M := fun n hn => h n (hM.trans hn)
lemma Supp.ite {f N} (h : Supp f N) (n : ℕ) : (if n < N then f n else 0) = f n := by
  split_ifs with hn
  --> hn : n < N  ⊢ f n = f n
  exacts [rfl, (h n (not_lt.1 hn)).symm]

lemma Supp.fw {x A b} (h : Supp x (A * b)) (V p) : Supp (fw b V x p) A := fun m hm =>
  sum_eq_zero fun j _ => by rw [h _ (by nlinarith), mul_zero]

lemma Supp.kw {f A b} (h : Supp f (A * b + 1)) (P H p) : Supp (kw b P H f p) (A + 1) := fun m hm =>
  sum_eq_zero fun j _ => by
    --> ⊢ (H p j * if b ≤ m * b + j + 1 then f (m * b + j + 1 - b) else 0) = 0
    have : A * b + b ≤ m * b := by nlinarith
    rw [h _ (by omega)]; /-> ⊢ (H p j * if b ≤ m * b + j + 1 then 0 else 0) = 0 -/ simp

lemma window {f x A B} (hf : Supp f (A + 1)) (hx : Supp x B) (M m : ℕ) :
    ∑ d ∈ range (min m B - (M - A)), f (M - (M - A + d)) * x (M - A + d) = ∑ j ∈ range m, f (M - j) * x j := by
  rw [← sum_Ico_eq_sum_range fun j => f (M - j) * x j]
  --> ⊢ ∑ k ∈ Ico (M - A) (min m B), f (M - k) * x k = ∑ j ∈ range m, f (M - j) * x j
  refine sum_subset (fun j hj => by grind) fun j h1 h2 => ?_
  --> j : ℕ;  h1 : j ∈ range m;  h2 : j ∉ Ico (M - A) (min m B)  ⊢ f (M - j) * x j = 0
  by_cases h : B ≤ j
  --> h : B ≤ j
  · rw [hx j h, mul_zero]
  --> h : ¬B ≤ j
  · rw [hf _ (by grind), zero_mul]

structure Toom (b P : ℕ) (O H V : ℕ → ℕ → ℝ) (den : ℝ) : Prop where
  hb : 0 < b
  hP : P = 2 * b - 1
  ok : 0 < den ∧ ∀ i, i < b → ∀ l, l < P → ∀ j, j < b →
    ∑ p ∈ range P, O i p * H p l * V p j = if l + j + 1 = i + b then den else 0

section
variable {b P : ℕ} {O H V : ℕ → ℕ → ℝ} {den : ℝ} (t : Toom b P O H V den) (f x : ℕ → ℝ)
include t

lemma Toom.part {i m A : ℕ} (hi : i < b) (hA : A ≤ m + 1) :
    (∑ p ∈ range P, O i p * ∑ a ∈ range A, kw b P H f p (m - a) * fw b V x p a) / den =
      ∑ n ∈ range (A * b), if n ≤ m * b + i then f (m * b + i - n) * x n else 0 := by
  induction A with
  --> hA : 0 ≤ m + 1
  --> ⊢ (∑ p ∈ range P, O i p * ∑ a ∈ range 0, kw b P H f p (m - a) * fw b V x p a) / den = ∑ n ∈ range (0 * b), …
  | zero => simp
  | succ A ih =>
    --> ih : A ≤ m + 1 → (∑ p ∈ range P, O i p * ∑ a ∈ range A, kw b P H f p (m - a) * fw b V x p a) / den = ∑ n ∈ range (A * b), if n ≤ m * b + i then f (m * b + i - n) * x n else 0
    --> hA : A + 1 ≤ m + 1
    --> ⊢ (∑ p ∈ range P, O i p * ∑ a ∈ range (A + 1), kw b P H f p (m - a) * fw b V x p a) / den = ∑ n ∈ range ((A + 1) * b), …
    simp only [sum_range_succ, mul_add, sum_add_distrib, add_div]
    --> ⊢ (∑ x_1 ∈ range P, O i x_1 * ∑ a ∈ range A, kw b P H f x_1 (m - a) * fw b V x x_1 a) / den + (∑ x_1 ∈ range P, O i x_1 * (kw b P H f x_1 (m - A) * fw b V x x_1 A)) / den = …
    rw [ih (by omega), Nat.succ_mul, sum_range_add, add_right_inj, div_eq_iff t.ok.1.ne']
    --> ⊢ ∑ x_1 ∈ range P, … = (∑ x_1 ∈ range b, if A * b + x_1 ≤ m * b + i then f (m * b + i - (A * b + x_1)) * x (A * b + x_1) else 0) * den
    obtain ⟨J, rfl⟩ := Nat.exists_eq_add_of_le (by omega : A ≤ m)
    --> J : ℕ
    --> ih : A ≤ A + J + 1 → (∑ p ∈ range P, O i p * ∑ a ∈ range A, kw b P H f p (A + J - a) * fw b V x p a) / den = ∑ n ∈ range (A * b), if n ≤ (A + J) * b + i then f ((A + J) * b + i - n) * x n else 0
    --> hA : A + 1 ≤ A + J + 1
    --> ⊢ ∑ x_1 ∈ range P, O i x_1 * (kw b P H f x_1 (A + J - A) * fw b V x x_1 A) = (∑ x_1 ∈ range b, if A * b + x_1 ≤ (A + J) * b + i then f ((A + J) * b + i - (A * b + x_1)) * x (A * b + x_1) else 0) * den
    simp only [Nat.add_sub_cancel_left, fw, mul_sum]
    --> ⊢ ∑ x_1 ∈ range P, ∑ i_1 ∈ range b, O i x_1 * (kw b P H f x_1 J * (V x_1 i_1 * x (A * b + i_1))) = …
    rw [sum_comm, sum_mul]
    --> ⊢ ∑ y ∈ range b, ∑ x_1 ∈ range P, O i x_1 * (kw b P H f x_1 J * (V x_1 y * x (A * b + y))) = ∑ i_1 ∈ range b, (if A * b + i_1 ≤ (A + J) * b + i then f ((A + J) * b + i - (A * b + i_1)) * x (A * b + i_1) else 0) * den
    refine sum_congr rfl fun j hj => ?_
    --> j : ℕ;  hj : j ∈ range b
    --> ⊢ ∑ x_1 ∈ range P, O i x_1 * (kw b P H f x_1 J * (V x_1 j * x (A * b + j))) = (if A * b + j ≤ (A + J) * b + i then f ((A + J) * b + i - (A * b + j)) * x (A * b + j) else 0) * den
    rw [mem_range] at hj
    --> hj : j < b
    trans ∑ l ∈ range P, (if l + j + 1 = i + b then den else 0) *
      ((if b ≤ J * b + l + 1 then f (J * b + l + 1 - b) else 0) * x (A * b + j))
    --> ⊢ … = ∑ l ∈ range P, (if l + j + 1 = i + b then den else 0) * ((if b ≤ J * b + l + 1 then f (J * b + l + 1 - b) else 0) * x (A * b + j))
    · simp only [kw, sum_mul, mul_sum]
      --> ⊢ ∑ x_1 ∈ range P, ∑ i_1 ∈ range P, O i x_1 * ((H x_1 i_1 * if b ≤ J * b + i_1 + 1 then f (J * b + i_1 + 1 - b) else 0) * (V x_1 j * x (A * b + j))) = …
      rw [sum_comm]
      --> ⊢ ∑ y ∈ range P, ∑ x_1 ∈ range P, O i x_1 * ((H x_1 y * if b ≤ J * b + y + 1 then f (J * b + y + 1 - b) else 0) * (V x_1 j * x (A * b + j))) = …
      refine sum_congr rfl fun l hl => ?_
      --> l : ℕ;  hl : l ∈ range P
      --> ⊢ ∑ x_1 ∈ range P, O i x_1 * ((H x_1 l * if b ≤ J * b + l + 1 then f (J * b + l + 1 - b) else 0) * (V x_1 j * x (A * b + j))) = …
      rw [← t.ok.2 i hi l (mem_range.1 hl) j hj, sum_mul]
      --> ⊢ … = ∑ i_1 ∈ range P, O i i_1 * H i_1 l * V i_1 j * …
      exact sum_congr rfl fun _ _ => by ring
    --> ⊢ ∑ l ∈ range P, (if l + j + 1 = i + b then den else 0) * ((if b ≤ J * b + l + 1 then f (J * b + l + 1 - b) else 0) * x (A * b + j)) = …
    have := t.hP
    --> this : P = 2 * b - 1
    rw [sum_eq_single_of_mem (i + b - 1 - j) (mem_range.2 (by omega)) fun l _ hl => by rw [if_neg (by omega), zero_mul],
      if_pos (by omega), add_mul, mul_comm]
    --> ⊢ (if b ≤ J * b + (i + b - 1 - j) + 1 then f (J * b + (i + b - 1 - j) + 1 - b) else 0) * x (A * b + j) * den = (if A * b + j ≤ A * b + J * b + i then f (A * b + J * b + i - (A * b + j)) * x (A * b + j) else 0) * den
    by_cases h : j ≤ J * b + i
    --> h : j ≤ J * b + i
    · rw [if_pos (by omega), if_pos (by omega)]; congr 3; /-> ⊢ J * b + (i + b - 1 - j) + 1 - b = A * b + J * b + i - (A * b + j) -/ omega
    --> h : ¬j ≤ J * b + i
    · rw [if_neg (by omega), if_neg (by omega)]; /-> ⊢ 0 * x (A * b + j) * den = 0 * den -/ simp

lemma Toom.full (n : ℕ) : (∑ p ∈ range P, O (n % b) p * cv (kw b P H f p) (fw b V x p) (n / b)) / den = cv f x n := by
  have h1 := Nat.mod_lt n t.hb
  --> h1 : n % b < b
  have h2 := Nat.div_add_mod' n b
  --> h2 : n / b * b + n % b = n
  unfold cv
  --> ⊢ (∑ p ∈ range P, O (n % b) p * ∑ j ∈ range (n / b + 1), kw b P H f p (n / b - j) * fw b V x p j) / den = ∑ j ∈ range (n + 1), f (n - j) * x j
  rw [t.part f x h1 le_rfl, h2, ← sum_filter, Nat.succ_mul]
  --> ⊢ ∑ a ∈ range (n / b * b + b) with a ≤ n, f (n - a) * x a = ∑ j ∈ range (n + 1), f (n - j) * x j
  congr 1; ext j; simp only [mem_filter, mem_range]; /-> j : ℕ  ⊢ j < n / b * b + b ∧ j ≤ n ↔ j < n + 1 -/ omega

omit f x in
lemma Toom.sums (S : Finset ℕ) (w : ℕ → ℝ) (f x : ℕ → ℕ → ℝ) (n : ℕ) :
    (∑ p ∈ range P, O (n % b) p * ∑ i ∈ S, w i * cv (kw b P H (f i) p) (fw b V (x i) p) (n / b)) / den =
      ∑ i ∈ S, w i * cv (f i) (x i) n := by
  simp only [← t.full (f _) (x _) n, mul_sum, sum_div]
  --> ⊢ ∑ x_1 ∈ range P, ∑ i ∈ S, O (n % b) x_1 * (w i * cv (kw b P H (f i) x_1) (fw b V (x i) x_1) (n / b)) / den = ∑ x_1 ∈ S, ∑ i ∈ range P, w x_1 * (O (n % b) i * cv (kw b P H (f x_1) i) (fw b V (x x_1) i) (n / b) / den)
  rw [sum_comm]
  --> ⊢ ∑ y ∈ S, ∑ x_1 ∈ range P, O (n % b) x_1 * (w y * cv (kw b P H (f y) x_1) (fw b V (x y) x_1) (n / b)) / den = …
  exact sum_congr rfl fun _ _ => sum_congr rfl fun _ _ => by ring
end

/-- The kernel's transform for blocks of the Newton basis, and the product that it defines. -/
def kn (b : ℕ) (lo hi : ℕ → ℕ → ℝ) (f : ℕ → ℝ) (p J : ℕ) : ℝ := fw b lo f p J + if J = 0 then 0 else fw b hi f p (J - 1)
def nv (b P : ℕ) (O lo hi V : ℕ → ℕ → ℝ) (den : ℝ) (f x : ℕ → ℝ) (n : ℕ) : ℝ :=
  (∑ p ∈ range P, O (n % b) p * cv (kn b lo hi f p) (fw b V x p) (n / b)) / den

lemma Supp.kn {f A b} (h : Supp f (A * b)) (lo hi p) : Supp (kn b lo hi f p) (A + 1) := fun m hm => by
  --> ⊢ TF.kn b lo hi f p m = 0
  rw [TF.kn, h.fw lo p m (by omega), h.fw hi p _ (by omega)]; /-> ⊢ (0 + if m = 0 then 0 else 0) = 0 -/ simp

lemma Supp.nv {f x A B b} (hf : Supp f (A * b)) (hx : Supp x (B * b)) (hb : 0 < b) (P O lo hi V den) :
    Supp (nv b P O lo hi V den f x) ((A + B) * b) := fun n hn => by
  --> ⊢ TF.nv b P O lo hi V den f x n = 0
  have := (Nat.le_div_iff_mul_le hb).2 hn
  --> this : A + B ≤ n / b
  refine div_eq_zero_iff.2 (.inl (sum_eq_zero fun p _ => mul_eq_zero_of_right _ (sum_eq_zero fun j _ => ?_)))
  --> p : ℕ;  x✝¹ : p ∈ range P;  j : ℕ;  x✝ : j ∈ range (n / b + 1)
  --> ⊢ TF.kn b lo hi f p (n / b - j) * TF.fw b V x p j = 0
  by_cases hj : B ≤ j
  --> hj : B ≤ j
  · rw [hx.fw V p j hj, mul_zero]
  --> hj : ¬B ≤ j
  · rw [hf.kn lo hi p _ (by omega), zero_mul]

/-- Word `k` of the square. -/
def sqw (mul : (ℕ → ℝ) → (ℕ → ℝ) → ℕ → ℝ) (U : ℕ → ℕ → ℝ) (k n : ℕ) : ℝ :=
  2 * ∑ i ∈ range (k / 2 + 1), (if 2 * i = k then 1 / 2 else 1) * mul (U i) (U (k - i)) n

lemma sqw_supp {U : ℕ → ℕ → ℝ} {k L B b : ℕ} (h : ∀ j ≤ k, Supp (U j) ((j + 1) * L)) (hL : L = B * b) (hb : 0 < b)
    (P O lo hi V den) : Supp (sqw (nv b P O lo hi V den) U k) ((k + 2) * L) :=
  fun n hn => mul_eq_zero_of_right _ (sum_eq_zero fun i hi => mul_eq_zero_of_right _ (by
    --> ⊢ nv b P O lo hi✝ V den (U i) (U (k - i)) n = 0
    obtain ⟨l, rfl⟩ := Nat.exists_eq_add_of_le (by grind : i ≤ k)
    --> l : ℕ;  h : ∀ j ≤ i + l, Supp (U j) ((j + 1) * L);  hn : (i + l + 2) * L ≤ n
    --> hi : i ∈ range ((i + l) / 2 + 1)  ⊢ nv b P O lo hi✝ V den (U i) (U (i + l - i)) n = 0
    simp only [hL, ← mul_assoc] at h hn
    --> h : ∀ j ≤ i + l, Supp (U j) ((j + 1) * B * b);  hn : (i + l + 2) * B * b ≤ n
    rw [Nat.add_sub_cancel_left]
    --> ⊢ nv b P O lo hi✝ V den (U i) (U l) n = 0
    exact (h i (by omega)).nv (h l (by omega)) hb _ _ _ _ _ _ n (by linarith)))

def sten (Y0 : ℝ) (ca cb : ℕ → ℕ → ℝ) (u s : ℕ → ℝ) (n : ℕ) : ℝ :=
  ∑ d ∈ range (min 11 (n + 1)), (Y0 * ca (n - d) d * u (n - d) + cb (n - d) d * s (n - d))

lemma sten_supp {u s N} (hu : Supp u N) (hs : Supp s N) (Y0 ca cb) {n} (hn : N + 6 ≤ n) :
    sten Y0 ca cb u s (n + 6) = 0 :=
  sum_eq_zero fun d hd => by rw [hu _ (by grind), hs _ (by grind)]; /-> ⊢ Y0 * ca (n + 6 - d) d * 0 + cb (n + 6 - d) d * 0 = 0 -/ simp

/-- The scaled residual after word `k`. -/
def res (Y Y0 : ℝ) (ca cb : ℕ → ℕ → ℝ) (cc : ℕ → ℝ) (U S : ℕ → ℕ → ℝ) : ℕ → ℕ → ℝ
  | 0, n => Y0 ^ 2 * cc n + sten Y0 ca cb (U 0) (S 0) (n + 6)
  | k + 1, n => Y * res Y Y0 ca cb cc U S k n + sten Y0 ca cb (U (k + 1)) (S (k + 1)) (n + 6)

/-- The tables up to word `k` are what they should be. -/
structure Done (b c P1 P2 L : ℕ) (O1 lo hi V1 H2 V2 : ℕ → ℕ → ℝ) (den1 Y Y0 : ℝ) (ca cb : ℕ → ℕ → ℝ) (cc : ℕ → ℝ)
    (U : ℕ → ℕ → ℝ) (k : ℕ) (FA KA : ℕ → ℕ → ℕ → ℕ → ℝ) (r : ℕ → ℝ) : Prop where
  su : ∀ j ≤ k, Supp (U j) ((j + 1) * L)
  hF : ∀ j ≤ k, 0 < j → ∀ p < P1, ∀ q M, FA j p q M = fw c V2 (fw b V1 (U j) p) q M
  hK : ∀ j ≤ k, 0 < j → ∀ p q M, KA j p q M = kw c P2 H2 (kn b lo hi (U j) p) q M
  hr : ∀ n, r n = res Y Y0 ca cb cc U (sqw (nv b P1 O1 lo hi V1 den1) U) k n
  sr : Supp r ((k + 2) * L + 6)

structure Setup (b c B P1 P2 L SL : ℕ) (O1 lo hi V1 O2 H2 V2 U A0 near : ℕ → ℕ → ℝ) (den1 den2 : ℝ) (span : ℕ → ℕ) : Prop where
  hb : 0 < b
  t2 : Toom c P2 O2 H2 V2 den2
  hL : L = B * b
  hSL : SL = 2 * P1 + 2 * b
  sp : ∀ k, (k + 1) * B ≤ span k * c
  hA0 : ∀ p J, A0 p J = kn b lo hi (U 0) p J
  hn : ∀ i j, near i j = (∑ p ∈ range P1, O1 i p * A0 p 0 * V1 p j) / den1
  tri : ∀ j, j < b → ∀ i, i < j → near i j = 0

variable {b c B P1 P2 L SL : ℕ} {O1 lo hi V1 O2 H2 V2 U A0 near ca cb : ℕ → ℕ → ℝ} {den1 den2 Y Y0 : ℝ} {cc : ℕ → ℝ}
  {span : ℕ → ℕ}

lemma Setup.past (S : Setup b c B P1 P2 L SL O1 lo hi V1 O2 H2 V2 U A0 near den1 den2 span) (x : ℕ → ℝ) (n : ℕ) :
    nv b P1 O1 lo hi V1 den1 (U 0) x n =
      (∑ p ∈ range P1, O1 (n % b) p * ∑ a ∈ range (n / b), kn b lo hi (U 0) p (n / b - a) * fw b V1 x p a) / den1 +
      (∑ j ∈ range (n % b), near (n % b) j * x (n / b * b + j) + near (n % b) (n % b) * x n) := by
  simp only [nv, cv, sum_range_succ, mul_add, sum_add_distrib, add_div, Nat.sub_self, add_right_inj]
  --> ⊢ (∑ x_1 ∈ range P1, O1 (n % b) x_1 * (kn b lo hi (U 0) x_1 0 * fw b V1 x x_1 (n / b))) / den1 = … + near (n % b) (n % b) * x n
  trans ∑ j ∈ range b, near (n % b) j * x (n / b * b + j)
  --> ⊢ … = ∑ j ∈ range b, near (n % b) j * x (n / b * b + j)
  · simp only [S.hn, ← S.hA0, fw, mul_sum, sum_div, sum_mul]
    --> ⊢ ∑ x_1 ∈ range P1, ∑ i ∈ range b, O1 (n % b) x_1 * (A0 x_1 0 * (V1 x_1 i * x (n / b * b + i))) / den1 = ∑ x_1 ∈ range b, ∑ i ∈ range P1, O1 (n % b) i * A0 i 0 * V1 i x_1 / den1 * x (n / b * b + x_1)
    rw [sum_comm]
    --> ⊢ ∑ y ∈ range b, ∑ x_1 ∈ range P1, O1 (n % b) x_1 * (A0 x_1 0 * (V1 x_1 y * x (n / b * b + y))) / den1 = …
    exact sum_congr rfl fun _ _ => sum_congr rfl fun _ _ => by ring
  --> ⊢ ∑ j ∈ range b, near (n % b) j * x (n / b * b + j) = …
  rw [← sum_subset (range_mono (Nat.succ_le_of_lt (Nat.mod_lt n S.hb))) fun j h1 h2 => by
    --> j : ℕ;  h1 : j ∈ range b;  h2 : j ∉ range (n % b).succ  ⊢ near (n % b) j * x (n / b * b + j) = 0
    rw [S.tri j (mem_range.1 h1) _ (by simpa using h2), zero_mul], sum_range_succ, Nat.div_add_mod']

lemma Done.first (S : Setup b c B P1 P2 L SL O1 lo hi V1 O2 H2 V2 U A0 near den1 den2 span) {FA KA} {F E : ℕ → ℕ → ℝ}
    {lead u s r : ℕ → ℝ} (sc : Supp cc 6) (hU : U 0 = u) (hu : ∀ n, u n = if n < L then lead n else 0)
    (hF : ∀ p m, F p m = fw b V1 u p m) (hE : ∀ p m, E p m = cv (A0 p) (F p) m)
    (hs : ∀ n, s n = (∑ p ∈ range P1, O1 (n % b) p * E p (n / b)) / den1)
    (hr : ∀ n, r n = Y0 ^ 2 * cc n + sten Y0 ca cb u s (n + 6)) :
    Done b c P1 P2 L O1 lo hi V1 H2 V2 den1 Y Y0 ca cb cc U 0 FA KA r := by
  subst hU
  --> hu : ∀ (n : ℕ), U 0 n = if n < L then lead n else 0;  hF : ∀ (p m : ℕ), F p m = fw b V1 (U 0) p m
  --> hr : ∀ (n : ℕ), r n = Y0 ^ 2 * cc n + sten Y0 ca cb (U 0) s (n + 6)
  have su : ∀ j ≤ 0, Supp (U j) ((j + 1) * L) := fun j hj n hn => by
    --> j : ℕ;  hj : j ≤ 0;  n : ℕ;  hn : (j + 1) * L ≤ n  ⊢ U j n = 0
    obtain rfl : j = 0 := by omega
    --> ⊢ U 0 n = 0
    rw [hu, if_neg (by omega)]
  obtain rfl : s = sqw (nv b P1 O1 lo hi V1 den1) U 0 := funext fun n => by simp [hs, sqw, nv, hE, cv, hF, S.hA0]
  refine ⟨su, fun _ _ _ => by omega, fun _ _ _ => by omega, hr, fun n hn => ?_⟩
  --> n : ℕ;  hn : (0 + 2) * L + 6 ≤ n  ⊢ r n = 0
  rw [hr, sc n (by omega), sten_supp ((su 0 le_rfl).mono (by omega)) (sqw_supp su S.hL S.hb _ _ _ _ _ _) _ _ _ hn]; /-> ⊢ Y0 ^ 2 * 0 + 0 = 0 -/ simp

set_option maxHeartbeats 1000000 in
lemma Done.next {k' : ℕ} {FA KA FA' KA'} {r' : ℕ → ℝ}
    (D : Done b c P1 P2 L O1 lo hi V1 H2 V2 den1 Y Y0 ca cb cc U k' FA KA r')
    (S : Setup b c B P1 P2 L SL O1 lo hi V1 O2 H2 V2 U A0 near den1 den2 span)
    (k : ℕ) (hk : k = k' + 1) {G F K : ℕ → ℕ → ℕ → ℝ} {A E : ℕ → ℕ → ℝ} {T u s r : ℕ → ℝ}
    (hG : ∀ p q M, G p q M = ∑ i ∈ range (k / 2), (if 2 * (i + 1) = k then 1 / 2 else 1) *
      ∑ d ∈ range (min (M + 1) (span (k - (i + 1))) - (M - span (i + 1))),
        KA (i + 1) p q (M - (M - span (i + 1) + d)) * FA (k - (i + 1)) p q (M - span (i + 1) + d))
    (hE : ∀ p m, E p m = (∑ q ∈ range P2, O2 (m % c) q * G p q (m / c)) / den2)
    (hu : ∀ n, u n = if n < (k + 1) * L then T (n / b * SL + (P1 + 2 * (n % b) + 1) + 1) else 0)
    (hT : ∀ pos, ∃ digit, T pos =
      let m := (pos - 1) / SL; let slot := (pos - 1) % SL; let i := (slot - P1) / 2; let n := m * b + i
      if pos = 0 then 0 else if slot < P1 then
        ser2 (min m ((k + 1) * B) - (m - B)) (fun d => A0 slot (m - (m - B + d)) *
          T (min ((m - B + d) * SL + (P1 + 2 * b + slot) + 1) (pos - 1))) + E slot m
      else if P1 + 2 * b ≤ slot then
        ser2 b fun j => V1 (slot - (P1 + 2 * b)) j * T (min (m * SL + (P1 + 2 * j + 1) + 1) (pos - 1))
      else if (slot - P1) % 2 = 0 then
        ser P1 (fun p => O1 i p * T (min (m * SL + p + 1) (pos - 1))) / den1 +
        ser2 i fun j => near i j * T (min (m * SL + (P1 + 2 * j + 1) + 1) (pos - 1))
      else if n < (k + 1) * L then digit else 0)
    (hs : ∀ n, s n = if n < (k + 2) * L then
      2 * (T (n / b * SL + (P1 + 2 * (n % b)) + 1) + near (n % b) (n % b) * u n) else 0)
    (hr : ∀ n, r n = (if n < (k + 1) * L + 6 then Y * r' n else 0) + sten Y0 ca cb u s (n + 6))
    (hF : ∀ p q M, F p q M =
      ∑ j ∈ range (min c ((k + 1) * B - M * c)), V2 q j * T ((M * c + j) * SL + (P1 + 2 * b + p) + 1))
    (hA : ∀ p J, A p J = kn b lo hi u p J) (hK : ∀ p q J, K p q J = kw c P2 H2 (A p) q J)
    (hFA : ∀ j p q M, FA' j p q M = if j = k then F p q M else FA j p q M)
    (hKA : ∀ j p q M, KA' j p q M = if j = k then K p q M else KA j p q M) (hU : U k = u) :
    Done b c P1 P2 L O1 lo hi V1 H2 V2 den1 Y Y0 ca cb cc U k FA' KA' r := by
  subst hU
  --> hu : ∀ (n : ℕ), U k n = if n < (k + 1) * L then T (n / b * SL + (P1 + 2 * (n % b) + 1) + 1) else 0
  --> hs : ∀ (n : ℕ), s n = if n < (k + 2) * L then 2 * (… + near (n % b) (n % b) * U k n) else 0
  --> hr : ∀ (n : ℕ), r n = (if n < (k + 1) * L + 6 then Y * r' n else 0) + sten Y0 ca cb (U k) s (n + 6)
  --> hA : ∀ (p J : ℕ), A p J = kn b lo hi (U k) p J
  have ⟨b0, t2, hL, hSL, sp, hA0, _, _⟩ := S
  --> b0 : 0 < b;  t2 : Toom c P2 O2 H2 V2 den2;  hL : L = B * b;  hSL : SL = 2 * P1 + 2 * b
  --> sp : ∀ (k : ℕ), (k + 1) * B ≤ span k * c;  hA0 : ∀ (p J : ℕ), A0 p J = kn b lo hi (U 0) p J
  --> hn✝ : ∀ (i j : ℕ), near i j = (∑ p ∈ range P1, O1 i p * A0 p 0 * V1 p j) / den1
  --> tri✝ : ∀ j < b, ∀ i < j, near i j = 0
  have dm (m : ℕ) {B e : ℕ} (he : e < B) : (m * B + e) / B = m ∧ (m * B + e) % B = e :=
    (Nat.div_mod_unique (by omega)).2 ⟨by ring, he⟩
  choose dig hT using hT
  --> dig : ℕ → ℝ
  --> hT : ∀ (pos : ℕ), T pos = let m := (pos - 1) / SL; let slot := (pos - 1) % SL; let i := (slot - P1) / 2; let n := m * b + i; if pos = 0 then 0 else if slot < P1 then … else if P1 + 2 * b ≤ slot then … else if (slot - P1) % 2 = 0 then … else if n < (k + 1) * L then dig pos else 0
  simp only [ser_eq, ser2_eq] at hT
  have Tu m i (hi : i < b) : T (m * SL + (P1 + 2 * i + 1) + 1) = U k (m * b + i) := by
    rw [hu, (dm m hi).1, (dm m hi).2]
    --> ⊢ T (m * SL + (P1 + 2 * i + 1) + 1) = if m * b + i < (k + 1) * L then T (m * SL + (P1 + 2 * i + 1) + 1) else 0
    split_ifs with h
    --> h : m * b + i < (k + 1) * L  ⊢ T (m * SL + (P1 + 2 * i + 1) + 1) = T (m * SL + (P1 + 2 * i + 1) + 1)
    · rfl
    --> h : ¬m * b + i < (k + 1) * L  ⊢ T (m * SL + (P1 + 2 * i + 1) + 1) = 0
    obtain ⟨e1, e2⟩ := dm m (by omega : P1 + 2 * i + 1 < SL)
    --> e1 : (m * SL + (P1 + 2 * i + 1)) / SL = m;  e2 : (m * SL + (P1 + 2 * i + 1)) % SL = P1 + 2 * i + 1
    rw [hT, if_neg (by omega), Nat.add_sub_cancel, e1, e2, if_neg (by omega), if_neg (by omega), if_neg (by omega),
      if_neg (by omega)]
  have su : ∀ j ≤ k, Supp (U j) ((j + 1) * L) := fun j hj => by
    --> j : ℕ;  hj : j ≤ k  ⊢ Supp (U j) ((j + 1) * L)
    rcases hj.eq_or_lt with rfl | hj
    --> hk : j = k' + 1
    --> hG : ∀ (p q M : ℕ), G p q M = ∑ i ∈ range (j / 2), (if 2 * (i + 1) = j then 1 / 2 else 1) * ∑ d ∈ range (min (M + 1) (span (j - (i + 1))) - (M - span (i + 1))), … * FA (j - (i + 1)) p q (M - span (i + 1) + d)
    --> hF : ∀ (p q M : ℕ), F p q M = ∑ j ∈ range (min c ((j + 1) * B - M * c)), …
    --> hFA : ∀ (j_1 p q M : ℕ), FA' j_1 p q M = if j_1 = j then F p q M else FA j_1 p q M
    --> hKA : ∀ (j_1 p q M : ℕ), KA' j_1 p q M = if j_1 = j then K p q M else KA j_1 p q M
    --> hu : ∀ (n : ℕ), U j n = if n < (j + 1) * L then T (n / b * SL + (P1 + 2 * (n % b) + 1) + 1) else 0
    --> hs : ∀ (n : ℕ), s n = if n < (j + 2) * L then 2 * (… + near (n % b) (n % b) * U j n) else 0
    --> hr : ∀ (n : ℕ), r n = (if n < (j + 1) * L + 6 then Y * r' n else 0) + sten Y0 ca cb (U j) s (n + 6)
    --> hA : ∀ (p J : ℕ), A p J = kn b lo hi (U j) p J
    --> Tu : ∀ (m i : ℕ), i < b → T (m * SL + (P1 + 2 * i + 1) + 1) = U j (m * b + i);  hj : j ≤ j
    · exact fun n hn => by rw [hu, if_neg (by omega)]
    --> hj : j < k
    · exact D.su j (by omega)
  have su' j (hj : j ≤ k) : Supp (U j) ((j + 1) * B * b) := (su j hj).mono (by rw [hL, mul_assoc])
  have TF m p (hp : p < P1) : T (m * SL + (P1 + 2 * b + p) + 1) = fw b V1 (U k) p m := by
    obtain ⟨e1, e2⟩ := dm m (by omega : P1 + 2 * b + p < SL)
    --> e1 : (m * SL + (P1 + 2 * b + p)) / SL = m;  e2 : (m * SL + (P1 + 2 * b + p)) % SL = P1 + 2 * b + p
    rw [hT, if_neg (by omega), Nat.add_sub_cancel, e1, e2, if_neg (by omega), if_pos (by omega), Nat.add_sub_cancel_left]
    --> ⊢ ∑ j ∈ range b, V1 p j * T (min (m * SL + (P1 + 2 * j + 1) + 1) (m * SL + (P1 + 2 * b + p))) = fw b V1 (U k) p m
    refine sum_congr rfl fun j hj => ?_
    --> j : ℕ;  hj : j ∈ range b
    --> ⊢ V1 p j * T (min (m * SL + (P1 + 2 * j + 1) + 1) (m * SL + (P1 + 2 * b + p))) = V1 p j * U k (m * b + j)
    rw [mem_range] at hj
    --> hj : j < b
    rw [min_eq_left (by omega), Tu m j hj]
  have eG p (hp : p < P1) q M : G p q M = ∑ i ∈ range (k / 2), (if 2 * (i + 1) = k then 1 / 2 else 1) *
      cv (kw c P2 H2 (kn b lo hi (U (i + 1)) p) q) (fw c V2 (fw b V1 (U (k - (i + 1))) p) q) M := by
    rw [hG]
    --> ⊢ ∑ i ∈ range (k / 2), … * ∑ d ∈ range (min (M + 1) (span (k - (i + 1))) - (M - span (i + 1))), KA (i + 1) p q (M - (M - span (i + 1) + d)) * FA (k - (i + 1)) p q (M - span (i + 1) + d) = ∑ i ∈ range (k / 2), (if 2 * (i + 1) = k then 1 / 2 else 1) * …
    refine sum_congr rfl fun i hi' => ?_
    --> i : ℕ;  hi' : i ∈ range (k / 2)
    --> ⊢ (if 2 * (i + 1) = k then 1 / 2 else 1) * ∑ d ∈ range (min (M + 1) (span (k - (i + 1))) - (M - span (i + 1))), KA (i + 1) p q (M - (M - span (i + 1) + d)) * FA (k - (i + 1)) p q (M - span (i + 1) + d) = (if 2 * (i + 1) = k then 1 / 2 else 1) * cv (kw c P2 H2 (kn b lo hi (U (i + 1)) p) q) (fw c V2 (fw b V1 (U (k - (i + 1))) p) q) M
    rw [mem_range] at hi'
    --> hi' : i < k / 2
    simp only [D.hK (i + 1) (by omega) (by omega), D.hF (k - (i + 1)) (by omega) (by omega) p hp]
    --> ⊢ … * ∑ x ∈ …, kw c P2 H2 (kn b lo hi (U (i + 1)) p) q (M - (M - span (i + 1) + x)) * fw c V2 (fw b V1 (U (k - (i + 1))) p) q (M - span (i + 1) + x) = …
    rw [cv, ← window ((((su' (i + 1) (by omega)).kn lo hi p).mono (Nat.succ_le_succ (sp _))).kw P2 H2 q)
      ((((su' (k - (i + 1)) (by omega)).fw V1 p).mono (sp _)).fw V2 q)]
  have TG m p (hp : p < P1) : T (m * SL + p + 1) = ∑ a ∈ range m, kn b lo hi (U 0) p (m - a) * fw b V1 (U k) p a + E p m := by
    obtain ⟨e1, e2⟩ := dm m (by omega : p < SL)
    --> e1 : (m * SL + p) / SL = m;  e2 : (m * SL + p) % SL = p
    rw [hT, if_neg (by omega), Nat.add_sub_cancel, e1, e2, if_pos hp, add_left_inj,
      ← window (A := B) (by simpa using (su' 0 (by omega)).kn lo hi p) ((su' k le_rfl).fw V1 p)]
    --> ⊢ ∑ d ∈ range (min m ((k + 1) * B) - (m - B)), A0 p (m - (m - B + d)) * T (min ((m - B + d) * SL + (P1 + 2 * b + p) + 1) (m * SL + p)) = ∑ d ∈ range (min m ((k + 1) * B) - (m - B)), kn b lo hi (U 0) p (m - (m - B + d)) * fw b V1 (U k) p (m - B + d)
    refine sum_congr rfl fun d hd => ?_
    --> d : ℕ;  hd : d ∈ range (min m ((k + 1) * B) - (m - B))
    --> ⊢ A0 p (m - (m - B + d)) * T (min ((m - B + d) * SL + (P1 + 2 * b + p) + 1) (m * SL + p)) = kn b lo hi (U 0) p (m - (m - B + d)) * fw b V1 (U k) p (m - B + d)
    rw [mem_range] at hd
    --> hd : d < min m ((k + 1) * B) - (m - B)
    have := Nat.mul_le_mul_right SL (by omega : m - B + d + 1 ≤ m)
    --> this : (m - B + d + 1) * SL ≤ m * SL
    rw [Nat.succ_mul] at this
    --> this : (m - B + d) * SL + SL ≤ m * SL
    rw [min_eq_left (by omega), TF _ _ hp, hA0]
  have eE n : ∑ i ∈ range (k / 2), (if 2 * (i + 1) = k then 1 / 2 else 1) *
      nv b P1 O1 lo hi V1 den1 (U (i + 1)) (U (k - (i + 1))) n = (∑ p ∈ range P1, O1 (n % b) p * E p (n / b)) / den1 := by
    simp only [nv, sum_div, mul_sum]
    --> ⊢ ∑ x ∈ range (k / 2), ∑ i ∈ range P1, (if 2 * (x + 1) = k then 1 / 2 else 1) * (O1 (n % b) i * cv (kn b lo hi (U (x + 1)) i) (fw b V1 (U (k - (x + 1))) i) (n / b) / den1) = ∑ i ∈ range P1, O1 (n % b) i * E i (n / b) / den1
    rw [sum_comm]
    --> ⊢ ∑ y ∈ range P1, ∑ x ∈ range (k / 2), … * (O1 (n % b) y * cv (kn b lo hi (U (x + 1)) y) (fw b V1 (U (k - (x + 1))) y) (n / b) / den1) = …
    refine sum_congr rfl fun p hp => ?_
    --> p : ℕ;  hp : p ∈ range P1
    --> ⊢ ∑ x ∈ range (k / 2), … * (O1 (n % b) p * cv (kn b lo hi (U (x + 1)) p) (fw b V1 (U (k - (x + 1))) p) (n / b) / den1) = O1 (n % b) p * E p (n / b) / den1
    simp only [hE, eG p (mem_range.1 hp)]
    --> ⊢ … = O1 (n % b) p * ((∑ x ∈ range P2, O2 (n / b % c) x * ∑ i ∈ range (k / 2), (if 2 * (i + 1) = k then 1 / 2 else 1) * cv (kw c P2 H2 (kn b lo hi (U (i + 1)) p) x) (fw c V2 (fw b V1 (U (k - (i + 1))) p) x) (n / b / c)) / den2) / den1
    rw [t2.sums, mul_sum, sum_div]
    --> ⊢ … = ∑ i ∈ range (k / 2), O1 (n % b) p * (… * cv (kn b lo hi (U (i + 1)) p) (fw b V1 (U (k - (i + 1))) p) (n / b)) / den1
    exact sum_congr rfl fun _ _ => by ring
  have sS := sqw_supp su hL b0 P1 O1 lo hi V1 den1
  --> sS : Supp (sqw (nv b P1 O1 lo hi V1 den1) U k) ((k + 2) * L)
  obtain rfl : s = sqw (nv b P1 O1 lo hi V1 den1) U k := funext fun n => by
    --> n : ℕ  ⊢ s n = sqw (nv b P1 O1 lo hi V1 den1) U k n
    rw [hs, ← sS.ite]
    --> ⊢ (if n < (k + 2) * L then 2 * (T (n / b * SL + (P1 + 2 * (n % b)) + 1) + near (n % b) (n % b) * U k n) else 0) = if n < (k + 2) * L then … else 0
    congr 1
    --> ⊢ 2 * (T (n / b * SL + (P1 + 2 * (n % b)) + 1) + near (n % b) (n % b) * U k n) = sqw (nv b P1 O1 lo hi V1 den1) U k n
    have hi := Nat.mod_lt n b0
    --> D : Done b c P1 P2 L O1 lo hi✝ V1 H2 V2 den1 Y Y0 ca cb cc U k' FA KA r'
    --> S : Setup b c B P1 P2 L SL O1 lo hi✝ V1 O2 H2 V2 U A0 near den1 den2 span
    --> hA : ∀ (p J : ℕ), A p J = kn b lo hi✝ (U k) p J;  hA0 : ∀ (p J : ℕ), A0 p J = kn b lo hi✝ (U 0) p J
    --> eG : ∀ p < P1, ∀ (q M : ℕ), G p q M = ∑ i ∈ range (k / 2), … * cv (kw c P2 H2 (kn b lo hi✝ (U (i + 1)) p) q) … M
    --> TG : ∀ (m p : ℕ), p < P1 → T (m * SL + p + 1) = ∑ a ∈ range m, kn b lo hi✝ (U 0) p (m - a) * fw b V1 (U k) p a + E p m
    --> eE : ∀ (n : ℕ), ∑ i ∈ range (k / 2), … * nv b P1 O1 lo hi✝ V1 den1 (U (i + 1)) (U (k - (i + 1))) n = …
    --> sS : Supp (sqw (nv b P1 O1 lo hi✝ V1 den1) U k) ((k + 2) * L);  hi : n % b < b
    --> ⊢ … = sqw (nv b P1 O1 lo hi✝ V1 den1) U k n
    rw [sqw, sum_range_succ', eE, if_neg (by omega), S.past, Nat.sub_zero]
    --> ⊢ … = 2 * ((∑ p ∈ range P1, O1 (n % b) p * E p (n / b)) / den1 + 1 * ((∑ p ∈ range P1, O1 (n % b) p * ∑ a ∈ range (n / b), kn b lo hi✝ (U 0) p (n / b - a) * fw b V1 (U k) p a) / den1 + (∑ j ∈ range (n % b), near (n % b) j * U k (n / b * b + j) + near (n % b) (n % b) * U k n)))
    generalize n / b = m, n % b = i at hi ⊢
    --> m i : ℕ;  hi : i < b
    --> ⊢ 2 * (T (m * SL + (P1 + 2 * i) + 1) + near i i * U k n) = 2 * ((∑ p ∈ range P1, O1 i p * E p m) / den1 + 1 * ((∑ p ∈ range P1, O1 i p * ∑ a ∈ range m, kn b lo hi✝ (U 0) p (m - a) * fw b V1 (U k) p a) / den1 + (∑ j ∈ range i, near i j * U k (m * b + j) + near i i * U k n)))
    obtain ⟨e1, e2⟩ := dm m (by omega : P1 + 2 * i < SL)
    --> e1 : (m * SL + (P1 + 2 * i)) / SL = m;  e2 : (m * SL + (P1 + 2 * i)) % SL = P1 + 2 * i
    rw [hT, if_neg (by omega), Nat.add_sub_cancel, e1, e2, if_neg (by omega), if_neg (by omega), if_pos (by omega),
      show (P1 + 2 * i - P1) / 2 = i by omega,
      sum_congr (s₁ := range P1) rfl fun p hp => by
        --> p : ℕ;  hp : p ∈ range P1  ⊢ O1 i p * T (min (m * SL + p + 1) (m * SL + (P1 + 2 * i))) = ?m.2071 p
        rw [min_eq_left (by rw [mem_range] at hp; omega), TG m p (mem_range.1 hp), mul_add],
      sum_congr (s₁ := range i) rfl fun j hj => by
        --> j : ℕ;  hj : j ∈ range i
        --> ⊢ near i j * T (min (m * SL + (P1 + 2 * j + 1) + 1) (m * SL + (P1 + 2 * i))) = ?m.2115 j
        rw [min_eq_left (by rw [mem_range] at hj; omega), Tu m j ((mem_range.1 hj).trans hi)],
      sum_add_distrib, add_div]
    --> ⊢ 2 * ((∑ x ∈ range P1, O1 i x * ∑ a ∈ range m, kn b lo hi✝ (U 0) x (m - a) * fw b V1 (U k) x a) / den1 + (∑ x ∈ range P1, O1 i x * E x m) / den1 + … + near i i * U k n) = 2 * ((∑ p ∈ range P1, O1 i p * E p m) / den1 + 1 * ((∑ p ∈ range P1, O1 i p * ∑ a ∈ range m, kn b lo hi✝ (U 0) p (m - a) * fw b V1 (U k) p a) / den1 + (∑ j ∈ range i, near i j * U k (m * b + j) + near i i * U k n)))
    linarith
  have hr' n : r n = Y * r' n + sten Y0 ca cb (U k) (sqw (nv b P1 O1 lo hi V1 den1) U k) (n + 6) := by
    rw [hr]
    --> ⊢ (if n < (k + 1) * L + 6 then Y * r' n else 0) + … = Y * r' n + sten Y0 ca cb (U k) (sqw (nv b P1 O1 lo hi V1 den1) U k) (n + 6)
    split_ifs with h
    --> h : n < (k + 1) * L + 6
    --> ⊢ … = Y * r' n + sten Y0 ca cb (U k) (sqw (nv b P1 O1 lo hi V1 den1) U k) (n + 6)
    · rfl
    --> h : ¬n < (k + 1) * L + 6
    --> ⊢ 0 + sten Y0 ca cb (U k) (sqw (nv b P1 O1 lo hi V1 den1) U k) (n + 6) = Y * r' n + sten Y0 ca cb (U k) (sqw (nv b P1 O1 lo hi V1 den1) U k) (n + 6)
    · rw [D.sr n (by subst hk; exact not_lt.1 h), mul_zero]
  refine ⟨su, fun j hj j0 p hp q M => ?_, fun j hj j0 p q M => ?_, fun n => by rw [hr', D.hr, hk, res], fun n hn => ?_⟩
  --> j : ℕ;  hj : j ≤ k;  j0 : 0 < j;  p : ℕ;  hp : p < P1;  q M : ℕ
  --> ⊢ FA' j p q M = fw c V2 (fw b V1 (U j) p) q M
  · rw [hFA]
    --> ⊢ (if j = k then F p q M else FA j p q M) = fw c V2 (fw b V1 (U j) p) q M
    split_ifs with h
    --> h : j = k  ⊢ F p q M = fw c V2 (fw b V1 (U j) p) q M
    · simp only [hF, TF _ p hp, h]
      --> ⊢ ∑ x ∈ range (min c ((k + 1) * B - M * c)), V2 q x * fw b V1 (U k) p (M * c + x) = fw c V2 (fw b V1 (U k) p) q M
      exact sum_subset (range_mono (min_le_left _ _)) fun a h1 h2 => mul_eq_zero_of_right _
        ((su' k le_rfl).fw V1 p _ (by rw [mem_range] at h1 h2; /-> a : ℕ;  h1 : a < c;  h2 : ¬a < min c ((k + 1) * B - M * c)  ⊢ (k + 1) * B ≤ M * c + a -/ omega))
    --> h : ¬j = k  ⊢ FA j p q M = fw c V2 (fw b V1 (U j) p) q M
    · exact D.hF j (by omega) j0 p hp q M
  --> j : ℕ;  hj : j ≤ k;  j0 : 0 < j;  p q M : ℕ  ⊢ KA' j p q M = kw c P2 H2 (kn b lo hi (U j) p) q M
  · rw [hKA]
    --> ⊢ (if j = k then K p q M else KA j p q M) = kw c P2 H2 (kn b lo hi (U j) p) q M
    split_ifs with h
    --> h : j = k  ⊢ K p q M = kw c P2 H2 (kn b lo hi (U j) p) q M
    · rw [hK, funext (hA p), h]
    --> h : ¬j = k  ⊢ KA j p q M = kw c P2 H2 (kn b lo hi (U j) p) q M
    · exact D.hK j (by omega) j0 p q M
  --> n : ℕ;  hn : (k + 2) * L + 6 ≤ n  ⊢ r n = 0
  · rw [hr', D.sr n (by nlinarith), sten_supp ((su k le_rfl).mono (by nlinarith)) sS _ _ _ hn]; /-> ⊢ Y * 0 + 0 = 0 -/ simp

end TF
end
/-! ## The Newton basis on six repeated nodes: bounds, products and derivatives -/
noncomputable section
namespace TF
open Finset Polynomial

/-- On `[-1, 1]`, the `k`th derivative is at most `N ^ k * B`. -/
def Sm (p : ℝ[X]) (N : ℕ) (B : ℝ) : Prop := ∀ k, ∀ z ∈ Set.Icc (-1 : ℝ) 1, |(derivative^[k] p).eval z| ≤ (N : ℝ) ^ k * B

namespace Sm
variable {p q : ℝ[X]} {N M : ℕ} {A B : ℝ}
lemma val (h : Sm p N A) {z : ℝ} (hz : z ∈ Set.Icc (-1 : ℝ) 1) : |p.eval z| ≤ A := by simpa using h 0 z hz
lemma nonneg (h : Sm p N A) : 0 ≤ A := (abs_nonneg _).trans (h.val (z := 0) (by simp))
lemma mono (h : Sm p N A) (h1 : N ≤ M) (h2 : A ≤ B) : Sm p M B := fun k z hz =>
  (h k z hz).trans (by have := h.nonneg; /-> this : 0 ≤ A  ⊢ ↑N ^ k * A ≤ ↑M ^ k * B -/ gcongr)
lemma add (h : Sm p N A) (g : Sm q M B) : Sm (p + q) (max N M) (A + B) := fun k z hz => by
  --> ⊢ |eval z ((⇑derivative)^[k] (p + q))| ≤ ↑(max N M) ^ k * (A + B)
  rw [iterate_map_add, eval_add, mul_add]
  --> ⊢ |eval z ((⇑derivative)^[k] p) + eval z ((⇑derivative)^[k] q)| ≤ ↑(max N M) ^ k * A + ↑(max N M) ^ k * B
  exact (abs_add_le _ _).trans (add_le_add (h.mono (le_max_left _ _) le_rfl k z hz) (g.mono (le_max_right _ _) le_rfl k z hz))
lemma der (h : Sm p N A) : Sm (derivative p) N (A * N) := fun k z hz => (h (k + 1) z hz).trans_eq (by ring)
lemma mul (h : Sm p N A) (g : Sm q M B) : Sm (p * q) (N + M) (A * B) := fun k z hz => by
  --> ⊢ |eval z ((⇑derivative)^[k] (p * q))| ≤ ↑(N + M) ^ k * (A * B)
  induction k generalizing p q A B with
  --> ⊢ |eval z ((⇑derivative)^[0] (p * q))| ≤ ↑(N + M) ^ 0 * (A * B)
  | zero => simpa using mul_le_mul (h.val hz) (g.val hz) (abs_nonneg _) h.nonneg
  | succ k ih =>
    --> ih : ∀ {p q : ℝ[X]} {A B : ℝ}, Sm p N A → Sm q M B → |eval z ((⇑derivative)^[k] (p * q))| ≤ ↑(N + M) ^ k * (A * B)
    --> ⊢ |eval z ((⇑derivative)^[k + 1] (p * q))| ≤ ↑(N + M) ^ (k + 1) * (A * B)
    rw [Function.iterate_succ_apply, derivative_mul, iterate_map_add, eval_add]
    --> ⊢ |eval z ((⇑derivative)^[k] (derivative p * q)) + eval z ((⇑derivative)^[k] (p * derivative q))| ≤ ↑(N + M) ^ (k + 1) * (A * B)
    exact (abs_add_le _ _).trans ((add_le_add (ih h.der g) (ih h g.der)).trans_eq (by push_cast; /-> ⊢ (↑N + ↑M) ^ k * (A * ↑N * B) + (↑N + ↑M) ^ k * (A * (B * ↑M)) = (↑N + ↑M) ^ (k + 1) * (A * B) -/ ring))
lemma const {a : ℝ} (ha : |a| ≤ B) : Sm (C a) 0 B := fun k z _ => by
  --> ⊢ |eval z ((⇑derivative)^[k] (C a))| ≤ ↑0 ^ k * B
  cases k
  --> ⊢ |eval z ((⇑derivative)^[0] (C a))| ≤ ↑0 ^ 0 * B
  · simpa
  --> ⊢ |eval z ((⇑derivative)^[n✝ + 1] (C a))| ≤ ↑0 ^ (n✝ + 1) * B
  · simp
lemma smul (h : Sm p N A) {a : ℝ} (ha : |a| ≤ B) : Sm (C a * p) N (B * A) := by simpa using (const ha).mul h
lemma line (a b : ℝ) : Sm (C a + C b * X) 1 (|a| + |b|) := fun k z hz => by
  --> ⊢ |eval z ((⇑derivative)^[k] (C a + C b * X))| ≤ ↑1 ^ k * (|a| + |b|)
  rcases k with _ | _ | k
  --> ⊢ |eval z ((⇑derivative)^[0] (C a + C b * X))| ≤ ↑1 ^ 0 * (|a| + |b|)
  · simpa using (abs_add_le a (b * z)).trans
      (add_le_add le_rfl (abs_mul b z ▸ mul_le_of_le_one_right (abs_nonneg b) (abs_le.2 hz)))
  --> ⊢ |eval z ((⇑derivative)^[0 + 1] (C a + C b * X))| ≤ ↑1 ^ (0 + 1) * (|a| + |b|)
  · simp
  --> ⊢ |eval z ((⇑derivative)^[k + 1 + 1] (C a + C b * X))| ≤ ↑1 ^ (k + 1 + 1) * (|a| + |b|)
  · simp; /-> ⊢ 0 ≤ |a| + |b| -/ positivity
lemma pow (h : Sm p N A) (n : ℕ) : Sm (p ^ n) (N * n) (A ^ n) := by
  induction n with
  --> ⊢ Sm (p ^ 0) (N * 0) (A ^ 0)
  | zero => simpa using const (a := 1) le_rfl
  --> ih : Sm (p ^ n) (N * n) (A ^ n)  ⊢ Sm (p ^ (n + 1)) (N * (n + 1)) (A ^ (n + 1))
  | succ n ih => exact ih.mul h
lemma sum {S : Finset ℕ} {f : ℕ → ℝ[X]} (n : ℕ) (A0 : 0 ≤ A) (hS : S.card ≤ n) (h : ∀ i ∈ S, Sm (f i) N A) :
    Sm (∑ i ∈ S, f i) N (n * A) := fun k z hz => by
  --> ⊢ |eval z ((⇑derivative)^[k] (∑ i ∈ S, f i))| ≤ ↑N ^ k * (↑n * A)
  rw [iterate_derivative_sum, eval_finsetSum]
  --> ⊢ |∑ i ∈ S, eval z ((⇑derivative)^[k] (f i))| ≤ ↑N ^ k * (↑n * A)
  refine (abs_sum_le_sum_abs _ _).trans ((sum_le_card_nsmul _ _ _ fun i hi => h i hi k z hz).trans ?_)
  --> ⊢ #S • (↑N ^ k * A) ≤ ↑N ^ k * (↑n * A)
  rw [nsmul_eq_mul, mul_left_comm]; /-> ⊢ ↑N ^ k * (↑(#S) * A) ≤ ↑N ^ k * (↑n * A) -/ gcongr
end Sm

def nd (n : ℕ) : ℝ := if n = 0 then 30 else if n = 1 then -30 else if n = 2 then 8 else if n = 3 then -8 else
  if n = 4 then 22 else if n = 5 then -22 else 0
def QQ : ℝ := 26100009 / 16777216
def nb (n : ℕ) : ℝ[X] := ∏ i ∈ range n, (C (-nd (i % 6) / 16) + C (31 / 16) * X)
def ee (n : ℕ) : ℝ[X] := C QQ⁻¹ ^ (n / 6) * nb n
def nbv (n : ℕ) (y : ℝ) : ℝ := ∏ i ∈ range n, (y - nd (i % 6)) / 16
def eev (n : ℕ) (z : ℝ) : ℝ := nbv n (31 * z) / QQ ^ (n / 6)
def ndv : ℕ → ℝ → ℝ
  | 0, _ => 0
  | n + 1, z => ndv n z * ((31 * z - nd (n % 6)) / 16) + nbv n (31 * z) * (31 / 16)

lemma QQ_pos : 0 < QQ := by norm_num [QQ]
lemma eval_nb (n z) : (nb n).eval z = nbv n (31 * z) := by
  rw [nb, eval_prod]; /-> ⊢ ∏ j ∈ range n, eval z (C (-nd (j % 6) / 16) + C (31 / 16) * X) = nbv n (31 * z) -/ exact prod_congr rfl fun i _ => by simp; /-> i : ℕ;  x✝ : i ∈ range n  ⊢ -nd (i % 6) / 16 + 31 / 16 * z = (31 * z - nd (i % 6)) / 16 -/ ring
lemma eval_ee (n z) : (ee n).eval z = eev n z := by simp [ee, eev, eval_nb]; /-> ⊢ (QQ ^ (n / 6))⁻¹ * nbv n (31 * z) = nbv n (31 * z) / QQ ^ (n / 6) -/ ring
lemma eval_nd (n z) : (derivative (nb n)).eval z = ndv n z := by
  induction n with
  --> ⊢ eval z (derivative (nb 0)) = ndv 0 z
  | zero => simp [nb, ndv]
  --> ih : eval z (derivative (nb n)) = ndv n z  ⊢ eval z (derivative (nb (n + 1))) = ndv (n + 1) z
  | succ n ih => rw [nb, prod_range_succ, ← nb, ndv, ← ih, ← eval_nb]; simp [-mul_eq_mul_left_iff]; /-> ⊢ eval z (derivative (nb n)) * (-nd (n % 6) / 16 + 31 / 16 * z) = eval z (derivative (nb n)) * ((31 * z - nd (n % 6)) / 16) -/ ring
lemma ee_shift (k n : ℕ) : ee (6 * k + n) = ee 6 ^ k * ee n := by
  have h n : ee (6 + n) = ee 6 * ee n := by
    rw [ee, ee, ee, nb, prod_range_add, show (6 + n) / 6 = n / 6 + 6 / 6 by omega]
    --> ⊢ C QQ⁻¹ ^ (n / 6 + 6 / 6) * ((∏ x ∈ range 6, (C (-nd (x % 6) / 16) + C (31 / 16) * X)) * ∏ x ∈ range n, (C (-nd ((6 + x) % 6) / 16) + C (31 / 16) * X)) = C QQ⁻¹ ^ (6 / 6) * nb 6 * (C QQ⁻¹ ^ (n / 6) * nb n)
    simp only [Nat.add_mod_left, nb]; /-> ⊢ C QQ⁻¹ ^ (n / 6 + 6 / 6) * (… * ∏ x ∈ range n, (C (-nd (x % 6) / 16) + C (31 / 16) * X)) = (C QQ⁻¹ ^ (6 / 6) * ∏ x ∈ range 6, (C (-nd (x % 6) / 16) + C (31 / 16) * X)) * (C QQ⁻¹ ^ (n / 6) * ∏ x ∈ range n, (C (-nd (x % 6) / 16) + C (31 / 16) * X)) -/ ring
  induction k with
  --> ⊢ ee (6 * 0 + n) = ee 6 ^ 0 * ee n
  | zero => simp
  --> ih : ee (6 * k + n) = ee 6 ^ k * ee n  ⊢ ee (6 * (k + 1) + n) = ee 6 ^ (k + 1) * ee n
  | succ k ih => rw [show 6 * (k + 1) + n = 6 + (6 * k + n) by ring, h, ih]; /-> ⊢ ee 6 * (ee 6 ^ k * ee n) = ee 6 ^ (k + 1) * ee n -/ ring
lemma ee_small {n : ℕ} (h : n < 6) : ee n = nb n := by simp [ee, Nat.div_eq_of_lt h]
lemma ee_eq (n : ℕ) : ee n = ee 6 ^ (n / 6) * nb (n % 6) := by
  rw [← ee_small (by omega), ← ee_shift, Nat.div_add_mod]
lemma eev_six (z : ℝ) : eev 6 z = (((31 * z) ^ 3 - 724 * (31 * z)) ^ 2 - 5280 ^ 2) / 26100009 := by
  simp [eev, nbv, prod_range_succ, nd, QQ]; /-> ⊢ (31 * z - 30) * (31 * z + 30) * (31 * z - 8) * (31 * z + 8) * (31 * z - 22) * (31 * z + 22) / 16 ^ 6 / (26100009 / 16777216) = … -/ ring
lemma eev_end (n : ℕ) {z : ℝ} (hz : z = 1 ∨ z = -1) : eev n z = nbv (n % 6) (31 * z) := by
  rw [← eval_ee, ee_eq, eval_mul, eval_pow, eval_ee, eval_nb, eev_six]
  --> ⊢ ((((31 * z) ^ 3 - 724 * (31 * z)) ^ 2 - 5280 ^ 2) / 26100009) ^ (n / 6) * nbv (n % 6) (31 * z) = nbv (n % 6) (31 * z)
  rcases hz with rfl | rfl <;> norm_num

lemma sm_nb (n : ℕ) : Sm (nb n) n (4 ^ n) := by
  induction n with
  --> ⊢ Sm (nb 0) 0 (4 ^ 0)
  | zero => simpa [nb] using Sm.const (a := 1) le_rfl
  | succ n ih =>
    --> ih : Sm (nb n) n (4 ^ n)  ⊢ Sm (nb (n + 1)) (n + 1) (4 ^ (n + 1))
    rw [nb, prod_range_succ, pow_succ]
    --> ⊢ Sm ((∏ x ∈ range n, (C (-nd (x % 6) / 16) + C (31 / 16) * X)) * (C (-nd (n % 6) / 16) + C (31 / 16) * X)) (n + 1) (4 ^ n * 4)
    exact ih.mul ((Sm.line _ _).mono le_rfl (by unfold nd; /-> ⊢ |(-if n % 6 = 0 then 30 else if n % 6 = 1 then -30 else if n % 6 = 2 then 8 else if n % 6 = 3 then -8 else if n % 6 = 4 then 22 else if n % 6 = 5 then -22 else 0) / 16| + |31 / 16| ≤ 4 -/ split_ifs <;> norm_num))

lemma sm_ee {n : ℕ} (hn : n ≤ 130000) : Sm (ee n) (2 ^ 29) ((1087 / 1000) ^ (n / 6) * 4 ^ 5) := by
  have : Sm (ee 6) 24576 (1087 / 1000) := fun k z hz => by
    --> k : ℕ;  z : ℝ;  hz : z ∈ Set.Icc (-1) 1
    --> ⊢ |eval z ((⇑derivative)^[k] (ee 6))| ≤ ↑24576 ^ k * (1087 / 1000)
    cases k with
    | zero =>
      --> ⊢ |eval z ((⇑derivative)^[0] (ee 6))| ≤ ↑24576 ^ 0 * (1087 / 1000)
      rw [Function.iterate_zero_apply, eval_ee, eev_six, abs_le]
      --> ⊢ -(↑24576 ^ 0 * (1087 / 1000)) ≤ (((31 * z) ^ 3 - 724 * (31 * z)) ^ 2 - 5280 ^ 2) / 26100009 ∧ (((31 * z) ^ 3 - 724 * (31 * z)) ^ 2 - 5280 ^ 2) / 26100009 ≤ ↑24576 ^ 0 * (1087 / 1000)
      have h1 : (31 * z) ^ 3 - 724 * (31 * z) ≤ 7499 := by
        nlinarith [mul_nonneg (by linarith [hz.2] : 0 ≤ 3107 / 100 - 31 * z) (sq_nonneg (31 * z + 3107 / 200)), hz.1, hz.2]
      have h2 : -7499 ≤ (31 * z) ^ 3 - 724 * (31 * z) := by
        nlinarith [mul_nonneg (by linarith [hz.1] : 0 ≤ 3107 / 100 + 31 * z) (sq_nonneg (31 * z - 3107 / 200)), hz.1, hz.2]
      generalize (31 * z) ^ 3 - 724 * (31 * z) = y at *
      --> y : ℝ;  h1 : y ≤ 7499;  h2 : -7499 ≤ y
      --> ⊢ -(↑24576 ^ 0 * (1087 / 1000)) ≤ (y ^ 2 - 5280 ^ 2) / 26100009 ∧ (y ^ 2 - 5280 ^ 2) / 26100009 ≤ ↑24576 ^ 0 * (1087 / 1000)
      constructor <;> nlinarith [sq_nonneg y]
    | succ k =>
      --> ⊢ |eval z ((⇑derivative)^[k + 1] (ee 6))| ≤ ↑24576 ^ (k + 1) * (1087 / 1000)
      have h := ((Sm.const (a := QQ⁻¹) (B := 1) (by norm_num [QQ])).pow (6 / 6)).mul (sm_nb 6) (k + 1) z hz
      --> h : |eval z ((⇑derivative)^[k + 1] (C QQ⁻¹ ^ (6 / 6) * nb 6))| ≤ ↑(0 * (6 / 6) + 6) ^ (k + 1) * (1 ^ (6 / 6) * 4 ^ 6)
      have : (6 : ℝ) ^ k ≤ 24576 ^ k := by gcongr; /-> ⊢ 6 ≤ 24576 -/ norm_num
      refine h.trans ?_
      --> ⊢ ↑(0 * (6 / 6) + 6) ^ (k + 1) * (1 ^ (6 / 6) * 4 ^ 6) ≤ ↑24576 ^ (k + 1) * (1087 / 1000)
      norm_num [pow_succ _ k]
      --> ⊢ 6 ^ k * 6 * 4096 ≤ 24576 ^ k * 24576 * (1087 / 1000)
      linarith [(by positivity : (0 : ℝ) < 6 ^ k)]
  rw [ee_eq]
  --> ⊢ Sm (ee 6 ^ (n / 6) * nb (n % 6)) (2 ^ 29) ((1087 / 1000) ^ (n / 6) * 4 ^ 5)
  exact ((this.pow _).mul (sm_nb _)).mono (by omega) (by gcongr; /-> ⊢ 1 ≤ 4 -/ exacts [by norm_num, by omega])

def poly (f : ℕ → ℝ) (N : ℕ) : ℝ[X] := ∑ n ∈ range N, C (f n) * ee n

lemma eval_poly (f N z) : (poly f N).eval z = ∑ n ∈ range N, f n * eev n z := by simp [poly, eval_finsetSum, eval_ee]
lemma Supp.poly_eq {f N M} (h : Supp f N) (hM : N ≤ M) : poly f M = poly f N :=
  (sum_subset (range_mono hM) fun n _ hn => by rw [h n (by simpa using hn)]; simp).symm
lemma poly_add (a : ℝ) (f g : ℕ → ℝ) (N) : poly (fun n => a * f n + g n) N = C a * poly f N + poly g N := by
  simp [poly, add_mul, sum_add_distrib, mul_sum, mul_assoc]

lemma sm_poly {f : ℕ → ℝ} {N L : ℕ} {B Θ : ℝ} (hΘ : (1087 / 1000) ^ (L / 6) ≤ Θ) (hL : 6 ∣ L) (J : ℕ) (h1 : N ≤ J * L)
    (h2 : N ≤ 130000) (B0 : 0 ≤ B) (h : ∀ n < N, |f n| ≤ B) : Sm (poly f N) (2 ^ 29) (2 ^ 27 * B * Θ ^ J) := by
  have Θ0 : 0 ≤ Θ := le_trans (by positivity) hΘ
  refine (Sm.sum (A := B * (Θ ^ J * 4 ^ 5)) (2 ^ 17) (by positivity) (by simp; omega) fun n hn => ?_).mono le_rfl
    (le_of_eq (by push_cast; /-> ⊢ 131072 * (B * (Θ ^ J * 4 ^ 5)) = 2 ^ 27 * B * Θ ^ J -/ ring))
  --> n : ℕ;  hn : n ∈ range N  ⊢ Sm (C (f n) * ee n) (2 ^ 29) (B * (Θ ^ J * 4 ^ 5))
  rw [mem_range] at hn
  --> hn : n < N
  refine ((sm_ee (by omega)).smul (h n hn)).mono le_rfl ?_
  --> ⊢ B * ((1087 / 1000) ^ (n / 6) * 4 ^ 5) ≤ B * (Θ ^ J * 4 ^ 5)
  gcongr _ * (?_ * _)
  --> ⊢ (1087 / 1000) ^ (n / 6) ≤ Θ ^ J
  refine le_trans ?_ (pow_le_pow_left₀ (by positivity) hΘ J)
  --> ⊢ (1087 / 1000) ^ (n / 6) ≤ ((1087 / 1000) ^ (L / 6)) ^ J
  rw [← pow_mul', ← Nat.mul_div_assoc J hL]
  --> ⊢ (1087 / 1000) ^ (n / 6) ≤ (1087 / 1000) ^ (J * L / 6)
  exact pow_le_pow_right₀ (by norm_num) (by omega)

/-- A bilinear rule for the product of two blocks. -/
structure Rule (b P : ℕ) (O lo hi V : ℕ → ℕ → ℝ) (den : ℝ) : Prop where
  hb : 0 < b
  h6 : 6 ∣ b
  pos : 0 < den
  ok : ∀ l < b, ∀ j < b, ∀ z, ∑ p ∈ range P, (∑ i ∈ range b, O i p * eev i z) * (lo p l + hi p l * eev b z) * V p j =
    den * eev l z * eev j z

variable {b P : ℕ} {O lo hi V : ℕ → ℕ → ℝ} {den : ℝ}

lemma Rule.of_samples (hb : 0 < b) (h6 : 6 ∣ b) {sa out : ℕ → ℕ → ℝ} (hs : ∀ n y : ℕ, sa n y = nbv n y * QQ ^ (b / 6 - n / 6))
    (ho : ∀ p y, out p y = ∑ i ∈ range b, O i p * sa i y)
    (h : 0 < den ∧ ∀ l, l < b → ∀ j, j < b → ∀ y, y < 2 * b →
      ∑ p ∈ range P, out p y * (lo p l * sa 0 y + hi p l * sa b y) * V p j = den * sa l y * sa j y) :
    Rule b P O lo hi V den := by
  refine ⟨hb, h6, h.1, fun l hl j hj z => ?_⟩
  --> l : ℕ;  hl : l < b;  j : ℕ;  hj : j < b;  z : ℝ
  --> ⊢ ∑ p ∈ range P, (∑ i ∈ range b, O i p * eev i z) * (lo p l + hi p l * eev b z) * V p j = den * eev l z * eev j z
  have dg n : (ee n).natDegree ≤ n := by
    rw [ee, ← C_pow]
    --> ⊢ (C (QQ⁻¹ ^ (n / 6)) * nb n).natDegree ≤ n
    exact (natDegree_C_mul_le _ _).trans ((natDegree_prod_le _ _).trans
      ((sum_le_card_nsmul _ _ 1 fun i _ => by compute_degree).trans (by simp)))
  suffices ∑ p ∈ range P, (∑ i ∈ range b, C (O i p) * ee i) * (C (lo p l) + C (hi p l) * ee b) * C (V p j) =
      C den * ee l * ee j by simpa [eval_finsetSum, eval_ee] using congrArg (eval z) this
  refine eq_of_natDegree_lt_card_of_eval_eq _ _ (f := fun y : Fin (2 * b) => (y.val : ℝ) / 31)
    (fun x y e => Fin.ext (by simpa using e)) (fun y => ?_) ?_
  --> y : Fin (2 * b)  ⊢ eval (↑↑y / 31) (∑ p ∈ range P, …) = eval (↑↑y / 31) (C den * ee l * ee j)
  · have := QQ_pos
    --> this : 0 < QQ
    have s n (hn : n ≤ b) : sa n y = QQ ^ (b / 6) * eev n (y.val / 31) := by
      rw [hs, eev, mul_div_cancel₀ _ (by norm_num), pow_sub₀ _ this.ne' (by omega)]; /-> ⊢ nbv n ↑↑y * (QQ ^ (b / 6) * (QQ ^ (n / 6))⁻¹) = QQ ^ (b / 6) * (nbv n ↑↑y / QQ ^ (n / 6)) -/ ring
    have o p : out p y = QQ ^ (b / 6) * ∑ i ∈ range b, O i p * eev i (y.val / 31) := by
      rw [ho, mul_sum]; /-> ⊢ ∑ i ∈ range b, O i p * sa i ↑y = ∑ i ∈ range b, QQ ^ (b / 6) * (O i p * eev i (↑↑y / 31)) -/ exact sum_congr rfl fun i hi => by rw [s i (mem_range.1 hi).le]; /-> h : 0 < den ∧ ∀ l < b, ∀ j < b, ∀ y < 2 * b, ∑ p ∈ range P, out p y * (lo p l * sa 0 y + hi✝ p l * sa b y) * V p j = den * sa l y * sa j y;  i : ℕ;  hi : i ∈ range b  ⊢ O i p * (QQ ^ (b / 6) * eev i (↑↑y / 31)) = QQ ^ (b / 6) * (O i p * eev i (↑↑y / 31)) -/ ring
    have e := h.2 l hl j hj y y.2
    --> e : ∑ p ∈ range P, out p ↑y * (lo p l * sa 0 ↑y + hi p l * sa b ↑y) * V p j = den * sa l ↑y * sa j ↑y
    rw [s l hl.le, s j hj.le, s b le_rfl, s 0 hb.le, show eev 0 _ = 1 by simp [eev, nbv]] at e
    --> e : ∑ p ∈ range P, out p ↑y * (lo p l * (QQ ^ (b / 6) * 1) + hi p l * (QQ ^ (b / 6) * eev b (↑↑y / 31))) * V p j = den * (QQ ^ (b / 6) * eev l (↑↑y / 31)) * (QQ ^ (b / 6) * eev j (↑↑y / 31))
    simp only [eval_finsetSum, eval_mul, eval_add, eval_C, eval_ee]
    --> ⊢ ∑ x ∈ range P, (∑ x_1 ∈ range b, O x_1 x * eev x_1 (↑↑y / 31)) * (lo x l + hi x l * eev b (↑↑y / 31)) * V x j = den * eev l (↑↑y / 31) * eev j (↑↑y / 31)
    refine mul_left_cancel₀ (by positivity : (QQ ^ (b / 6)) ^ 2 ≠ 0) (Eq.trans ?_ (e.trans (by ring)))
    --> ⊢ (QQ ^ (b / 6)) ^ 2 * … = ∑ p ∈ range P, out p ↑y * (lo p l * (QQ ^ (b / 6) * 1) + hi p l * (QQ ^ (b / 6) * eev b (↑↑y / 31))) * V p j
    rw [mul_sum]; /-> ⊢ ∑ i ∈ range P, (QQ ^ (b / 6)) ^ 2 * ((∑ x ∈ range b, O x i * eev x (↑↑y / 31)) * (lo i l + hi i l * eev b (↑↑y / 31)) * V i j) = … -/ exact sum_congr rfl fun p _ => by rw [o]; /-> p : ℕ;  x✝ : p ∈ range P  ⊢ (QQ ^ (b / 6)) ^ 2 * ((∑ x ∈ range b, O x p * eev x (↑↑y / 31)) * (lo p l + hi p l * eev b (↑↑y / 31)) * V p j) = (QQ ^ (b / 6) * ∑ i ∈ range b, O i p * eev i (↑↑y / 31)) * … * V p j -/ ring
  --> ⊢ max (∑ p ∈ range P, …).natDegree (C den * ee l * ee j).natDegree < Fintype.card (Fin (2 * b))
  · rw [Fintype.card_fin]
    --> ⊢ max (∑ p ∈ range P, (∑ i ∈ range b, C (O i p) * ee i) * (C (lo p l) + C (hi p l) * ee b) * C (V p j)).natDegree (C den * ee l * ee j).natDegree < 2 * b
    refine max_lt (lt_of_le_of_lt (natDegree_sum_le_of_forall_le (n := b - 1 + b) _ _ fun p _ => ?_) (by omega))
      ((natDegree_mul_le_of_le ((natDegree_C_mul_le _ _).trans (dg l)) (dg j)).trans_lt (by omega))
    --> p : ℕ;  x✝ : p ∈ range P
    --> ⊢ ((∑ i ∈ range b, C (O i p) * ee i) * (C (lo p l) + C (hi p l) * ee b) * C (V p j)).natDegree ≤ b - 1 + b
    exact (natDegree_mul_C_le _ _).trans (natDegree_mul_le_of_le
      (natDegree_sum_le_of_forall_le _ _ fun i hi => (natDegree_C_mul_le _ _).trans ((dg i).trans (by grind)))
      (natDegree_C_add.trans_le ((natDegree_C_mul_le _ _).trans (dg b))))

lemma Rule.mul (R : Rule b P O lo hi V den) {f x A B} (hf : Supp f (A * b)) (hx : Supp x (B * b)) :
    poly (nv b P O lo hi V den f x) ((A + B) * b) = poly f (A * b) * poly x (B * b) := Polynomial.funext fun z => by
  --> ⊢ eval z (poly (nv b P O lo hi V den f x) ((A + B) * b)) = eval z (poly f (A * b) * poly x (B * b))
  have ok l hl j hj := R.ok l hl j hj z
  --> ok : ∀ l < b, ∀ j < b, ∑ p ∈ range P, (∑ i ∈ range b, O i p * eev i z) * (lo p l + hi p l * eev b z) * V p j = den * eev l z * eev j z
  have sh m j : eev (m * b + j) z = eev b z ^ m * eev j z := by
    obtain ⟨t, rfl⟩ := R.h6
    --> t : ℕ;  R : Rule (6 * t) P O lo hi V den;  hf : Supp f (A * (6 * t));  hx : Supp x (B * (6 * t))
    --> ok : ∀ l < 6 * t, ∀ j < 6 * t, ∑ p ∈ range P, (∑ i ∈ range (6 * t), O i p * eev i z) * (lo p l + hi p l * eev (6 * t) z) * V p j = den * eev l z * eev j z
    --> ⊢ eev (m * (6 * t) + j) z = eev (6 * t) z ^ m * eev j z
    have := ee_shift t 0
    --> this : ee (6 * t + 0) = ee 6 ^ t * ee 0
    rw [show ee 0 = 1 by simp [ee, nb], add_zero, mul_one] at this
    --> this : ee (6 * t) = ee 6 ^ t
    simp only [← eval_ee, ← eval_pow, ← eval_mul]
    --> ⊢ eval z (ee (m * (6 * t) + j)) = eval z (ee (6 * t) ^ m * ee j)
    rw [mul_left_comm, ee_shift, this, pow_mul']
  generalize eev b z = β at ok sh
  --> β : ℝ
  --> ok : ∀ l < b, ∀ j < b, ∑ p ∈ range P, (∑ i ∈ range b, O i p * eev i z) * (lo p l + hi p l * β) * V p j = den * eev l z * eev j z
  --> sh : ∀ (m j : ℕ), eev (m * b + j) z = β ^ m * eev j z
  let g (f : ℕ → ℝ) (A j : ℕ) := ∑ a ∈ range A, f (a * b + j) * β ^ a
  have e1 f A : (poly f (A * b)).eval z = ∑ j ∈ range b, g f A j * eev j z := by
    rw [eval_poly]
    --> ⊢ ∑ n ∈ range (A * b), f n * eev n z = ∑ j ∈ range b, g f A j * eev j z
    induction A with
    --> hf : Supp f✝ (A * b)  ⊢ ∑ n ∈ range (0 * b), f n * eev n z = ∑ j ∈ range b, g f 0 j * eev j z
    | zero => simp [g]
    --> ih : ∑ n ∈ range (A * b), f n * eev n z = ∑ j ∈ range b, g f A j * eev j z
    --> ⊢ ∑ n ∈ range ((A + 1) * b), f n * eev n z = ∑ j ∈ range b, g f (A + 1) j * eev j z
    | succ A ih => rw [Nat.succ_mul, sum_range_add, ih]; /-> ⊢ ∑ j ∈ range b, g f A j * eev j z + ∑ x ∈ range b, f (A * b + x) * eev (A * b + x) z = … -/ simp only [g, sum_range_succ, add_mul, sum_add_distrib, sh, mul_assoc]
  have e2 V f p A : ∑ a ∈ range A, fw b V f p a * β ^ a = ∑ j ∈ range b, V p j * g f A j := by
    simp only [fw, g, sum_mul, mul_sum, mul_assoc]; /-> ⊢ ∑ a ∈ range A, ∑ x ∈ range b, V p x * (f (a * b + x) * β ^ a) = ∑ x ∈ range b, ∑ i ∈ range A, V p x * (f (i * b + x) * β ^ i) -/ exact sum_comm
  have e3 p : ∑ a ∈ range (A + 1), kn b lo hi f p a * β ^ a = ∑ l ∈ range b, (lo p l + hi p l * β) * g f A l := by
    simp only [kn, add_mul, sum_add_distrib]
    --> ⊢ ∑ x ∈ range (A + 1), fw b lo f p x * β ^ x + ∑ x ∈ range (A + 1), (if x = 0 then 0 else fw b hi f p (x - 1)) * β ^ x = ∑ x ∈ range b, lo p x * g f A x + ∑ x ∈ range b, hi p x * β * g f A x
    rw [sum_range_succ, hf.fw lo p A le_rfl, e2, sum_range_succ']
    --> ⊢ ∑ j ∈ range b, lo p j * g f A j + 0 * β ^ A + (∑ k ∈ range A, (if k + 1 = 0 then 0 else fw b hi f p (k + 1 - 1)) * β ^ (k + 1) + (if 0 = 0 then 0 else fw b hi f p (0 - 1)) * β ^ 0) = …
    simp [pow_succ, ← mul_assoc, mul_right_comm _ β, ← sum_mul, e2]
  have e4 p : ∑ m ∈ range (A + B), cv (kn b lo hi f p) (fw b V x p) m * β ^ m =
      (∑ a ∈ range (A + 1), kn b lo hi f p a * β ^ a) * ∑ a ∈ range B, fw b V x p a * β ^ a := by
    refine Eq.trans (sum_congr rfl fun m _ => ?_)
      ((sum_range_diag_flip (A + B) fun j l => kn b lo hi f p l * β ^ l * (fw b V x p j * β ^ j)).trans ?_)
    --> m : ℕ;  x✝ : m ∈ range (A + B)
    --> ⊢ … = ∑ k ∈ range (m + 1), kn b lo hi f p (m - k) * β ^ (m - k) * (fw b V x p k * β ^ k)
    · rw [cv, sum_mul]
      --> ⊢ ∑ i ∈ range (m + 1), kn b lo hi f p (m - i) * fw b V x p i * β ^ m = …
      exact sum_congr rfl fun j hj => by rw [← pow_mul_pow_sub β (Nat.le_of_lt_succ (mem_range.1 hj))]; /-> j : ℕ;  hj : j ∈ range (m + 1)  ⊢ kn b lo hi f p (m - j) * fw b V x p j * (β ^ j * β ^ (m - j)) = kn b lo hi f p (m - j) * β ^ (m - j) * (fw b V x p j * β ^ j) -/ ring
    --> ⊢ ∑ m ∈ range (A + B), ∑ k ∈ range (A + B - m), kn b lo hi f p k * β ^ k * (fw b V x p m * β ^ m) = …
    rw [mul_sum, ← sum_subset (range_mono (Nat.le_add_left B A)) fun j _ hj => by simp [hx.fw V p j (by simpa using hj)]]
    --> ⊢ ∑ x_1 ∈ range B, ∑ k ∈ range (A + B - x_1), kn b lo hi f p k * β ^ k * (fw b V x p x_1 * β ^ x_1) = ∑ i ∈ range B, … * (fw b V x p i * β ^ i)
    refine sum_congr rfl fun j hj => ?_
    --> j : ℕ;  hj : j ∈ range B
    --> ⊢ ∑ k ∈ range (A + B - j), kn b lo hi f p k * β ^ k * (fw b V x p j * β ^ j) = … * (fw b V x p j * β ^ j)
    rw [sum_mul]
    --> ⊢ … = ∑ i ∈ range (A + 1), kn b lo hi f p i * β ^ i * (fw b V x p j * β ^ j)
    exact (sum_subset (range_mono (by rw [mem_range] at hj; omega)) fun l _ hl => by
      --> l : ℕ;  x✝ : l ∈ range (A + B - j);  hl : l ∉ range (A + 1)
      --> ⊢ kn b lo hi f p l * β ^ l * (fw b V x p j * β ^ j) = 0
      simp [hf.kn lo hi p l (by simpa using hl)]).symm
  rw [eval_mul, e1, e1, e1]
  --> ⊢ ∑ j ∈ range b, g (nv b P O lo hi V den f x) (A + B) j * eev j z = (∑ j ∈ range b, g f A j * eev j z) * ∑ j ∈ range b, g x B j * eev j z
  have := R.pos
  --> this : 0 < den
  calc _ = (∑ p ∈ range P, (∑ i ∈ range b, O i p * eev i z) *
        ∑ m ∈ range (A + B), cv (kn b lo hi f p) (fw b V x p) m * β ^ m) / den := by
        simp only [sum_mul, sum_div]
        --> ⊢ … = ∑ x_1 ∈ range P, ∑ i ∈ range b, (O i x_1 * eev i z * ∑ m ∈ range (A + B), cv (kn b lo hi f x_1) (fw b V x x_1) m * β ^ m) / den
        rw [sum_comm (s := range P)]
        --> ⊢ … = ∑ y ∈ range b, ∑ x_1 ∈ range P, (O y x_1 * eev y z * …) / den
        refine sum_congr rfl fun i hi => ?_
        --> R : Rule b P O lo hi✝ V den
        --> ok : ∀ l < b, ∀ j < b, ∑ p ∈ range P, (∑ i ∈ range b, O i p * eev i z) * (lo p l + hi✝ p l * β) * V p j = den * eev l z * eev j z
        --> e3 : ∀ (p : ℕ), ∑ a ∈ range (A + 1), kn b lo hi✝ f p a * β ^ a = ∑ l ∈ range b, (lo p l + hi✝ p l * β) * g f A l
        --> e4 : ∀ (p : ℕ), ∑ m ∈ range (A + B), cv (kn b lo hi✝ f p) (fw b V x p) m * β ^ m = (∑ a ∈ range (A + 1), kn b lo hi✝ f p a * β ^ a) * ∑ a ∈ range B, fw b V x p a * β ^ a
        --> i : ℕ;  hi : i ∈ range b
        --> ⊢ g (nv b P O lo hi✝ V den f x) (A + B) i * eev i z = ∑ x_1 ∈ range P, (O i x_1 * eev i z * ∑ m ∈ range (A + B), cv (kn b lo hi✝ f x_1) (fw b V x x_1) m * β ^ m) / den
        have dm m : (m * b + i) / b = m ∧ (m * b + i) % b = i := (Nat.div_mod_unique R.hb).2 ⟨by ring, mem_range.1 hi⟩
        simp only [g, nv, dm, sum_mul, mul_sum, sum_div]
        --> ⊢ ∑ x_1 ∈ range (A + B), ∑ i_1 ∈ range P, O i i_1 * cv (kn b lo hi✝ f i_1) (fw b V x i_1) x_1 / den * β ^ x_1 * eev i z = ∑ x_1 ∈ range P, ∑ i_1 ∈ range (A + B), O i x_1 * eev i z * (cv (kn b lo hi✝ f x_1) (fw b V x x_1) i_1 * β ^ i_1) / den
        rw [sum_comm]
        --> ⊢ ∑ y ∈ range P, ∑ x_1 ∈ range (A + B), O i y * cv (kn b lo hi✝ f y) (fw b V x y) x_1 / den * β ^ x_1 * eev i z = …
        exact sum_congr rfl fun _ _ => sum_congr rfl fun _ _ => by ring
    _ = _ := by
        simp only [e4, e3, e2, sum_mul_sum (range b) (range b) (fun l => _ * g f A l)]
        --> ⊢ (∑ x_1 ∈ range P, (∑ i ∈ range b, O i x_1 * eev i z) * ∑ i ∈ range b, ∑ j ∈ range b, (lo x_1 i + hi x_1 i * β) * g f A i * (V x_1 j * g x B j)) / den = …
        obtain ⟨Λ, hΛ⟩ : ∃ Λ : ℕ → ℝ, ∀ p, ∑ i ∈ range b, O i p * eev i z = Λ p := ⟨_, fun _ => rfl⟩
        rw [div_eq_iff this.ne', sum_mul_sum]
        --> ⊢ ∑ x_1 ∈ range P, … = (∑ i ∈ range b, ∑ j ∈ range b, g f A i * eev i z * (g x B j * eev j z)) * den
        simp only [hΛ] at ok ⊢
        --> ok : ∀ l < b, ∀ j < b, ∑ x ∈ range P, Λ x * (lo x l + hi x l * β) * V x j = den * eev l z * eev j z
        --> ⊢ ∑ x_1 ∈ range P, Λ x_1 * … = …
        simp only [mul_sum, sum_mul]
        --> ⊢ ∑ x_1 ∈ range P, ∑ x_2 ∈ range b, ∑ i ∈ range b, Λ x_1 * ((lo x_1 x_2 + hi x_1 x_2 * β) * g f A x_2 * (V x_1 i * g x B i)) = ∑ x_1 ∈ range b, ∑ i ∈ range b, g f A x_1 * eev x_1 z * (g x B i * eev i z) * den
        rw [sum_comm]
        --> ⊢ ∑ y ∈ range b, ∑ x_1 ∈ range P, ∑ i ∈ range b, Λ x_1 * ((lo x_1 y + hi x_1 y * β) * g f A y * (V x_1 i * g x B i)) = …
        refine sum_congr rfl fun l hl => ?_
        --> l : ℕ;  hl : l ∈ range b
        --> ⊢ ∑ x_1 ∈ range P, ∑ i ∈ range b, Λ x_1 * ((lo x_1 l + hi x_1 l * β) * g f A l * (V x_1 i * g x B i)) = ∑ i ∈ range b, g f A l * eev l z * (g x B i * eev i z) * den
        rw [sum_comm]
        --> ⊢ ∑ y ∈ range b, ∑ x_1 ∈ range P, Λ x_1 * ((lo x_1 l + hi x_1 l * β) * g f A l * (V x_1 y * g x B y)) = …
        refine sum_congr rfl fun j hj => ?_
        --> j : ℕ;  hj : j ∈ range b
        --> ⊢ ∑ x_1 ∈ range P, Λ x_1 * ((lo x_1 l + hi x_1 l * β) * g f A l * (V x_1 j * g x B j)) = g f A l * eev l z * (g x B j * eev j z) * den
        refine Eq.trans ?_ ((congrArg (g f A l * g x B j * ·) (ok l (mem_range.1 hl) j (mem_range.1 hj))).trans (by ring))
        --> ⊢ … = g f A l * g x B j * ∑ x ∈ range P, Λ x * (lo x l + hi x l * β) * V x j
        simp only [mul_sum]
        --> ⊢ … = ∑ i ∈ range P, g f A l * g x B j * (Λ i * (lo i l + hi i l * β) * V i j)
        exact sum_congr rfl fun _ _ => by ring

/-- The operator `p1 d/dz + p0` is banded in the basis, with entries `c`. -/
structure Sten (p1 p0 : ℝ[X]) (c0 c1 c : ℕ → ℕ → ℝ) : Prop where
  eq : ∀ n d, c n d = c0 (n % 6) d + (n / 6 : ℕ) * c1 (n % 6) d
  zero : ∀ j < 6, ∀ d < 6 - j, c0 j d = 0
  h0 : ∀ j < 6, ∀ z, ∑ d ∈ range 11, c0 j d * eev (j + d) z = eev 6 z * (p1.eval z * ndv j z + p0.eval z * nbv j (31 * z))
  h1 : ∀ j < 6, ∀ z, ∑ d ∈ range 11, c1 j d * eev (j + d) z = p1.eval z * (QQ⁻¹ * ndv 6 z) * nbv j (31 * z)

variable {p1 p0 : ℝ[X]} {c0 c1 c : ℕ → ℕ → ℝ}

lemma Sten.one (h : Sten p1 p0 c0 c1 c) (n : ℕ) :
    p1 * derivative (ee n) + p0 * ee n = ∑ d ∈ range 11, if 6 ≤ n + d then C (c n d) * ee (n + d - 6) else 0 := by
  refine mul_left_cancel₀ (a := ee 6) (fun e => by have := congrArg (eval 0) e; norm_num [eval_ee, eev_six] at this) ?_
  --> ⊢ ee 6 * (p1 * derivative (ee n) + p0 * ee n) = ee 6 * …
  trans ∑ d ∈ range 11, C (c n d) * ee (n + d)
  --> ⊢ ee 6 * (p1 * derivative (ee n) + p0 * ee n) = ∑ d ∈ range 11, C (c n d) * ee (n + d)
  · refine Polynomial.funext fun z => ?_
    --> z : ℝ
    --> ⊢ eval z (ee 6 * (p1 * derivative (ee n) + p0 * ee n)) = eval z (∑ d ∈ range 11, C (c n d) * ee (n + d))
    have e d : (C (c n d) * ee (n + d)).eval z = eev 6 z ^ (n / 6) *
        (c0 (n % 6) d * eev (n % 6 + d) z + (n / 6 : ℕ) * (c1 (n % 6) d * eev (n % 6 + d) z)) := by
      rw [show n + d = 6 * (n / 6) + (n % 6 + d) by omega, ee_shift, h.eq]
      --> ⊢ eval z (C (c0 (n % 6) d + ↑(n / 6) * c1 (n % 6) d) * (ee 6 ^ (n / 6) * ee (n % 6 + d))) = …
      simp only [eval_mul, eval_C, eval_pow, eval_ee]; /-> ⊢ … * (eev 6 z ^ (n / 6) * eev (n % 6 + d) z) = … -/ ring
    have d6 : (derivative (ee 6)).eval z = QQ⁻¹ * ndv 6 z := by simp [ee, eval_nd]
    simp only [eval_finsetSum, e, ← mul_sum, sum_add_distrib]
    --> ⊢ … = eev 6 z ^ (n / 6) * (∑ x ∈ range 11, c0 (n % 6) x * eev (n % 6 + x) z + ↑(n / 6) * ∑ i ∈ range 11, c1 (n % 6) i * eev (n % 6 + i) z)
    rw [h.h0 _ (by omega), h.h1 _ (by omega), ee_eq n]
    --> ⊢ eval z (ee 6 * (p1 * derivative (ee 6 ^ (n / 6) * nb (n % 6)) + p0 * (ee 6 ^ (n / 6) * nb (n % 6)))) = eev 6 z ^ (n / 6) * (eev 6 z * (eval z p1 * ndv (n % 6) z + eval z p0 * nbv (n % 6) (31 * z)) + ↑(n / 6) * (eval z p1 * (QQ⁻¹ * ndv 6 z) * nbv (n % 6) (31 * z)))
    simp only [derivative_mul, derivative_pow, eval_mul, eval_add, eval_C, eval_pow, eval_ee, eval_nb, eval_nd, d6]
    --> ⊢ eev 6 z * (eval z p1 * (↑(n / 6) * eev 6 z ^ (n / 6 - 1) * (QQ⁻¹ * ndv 6 z) * nbv (n % 6) (31 * z) + eev 6 z ^ (n / 6) * ndv (n % 6) z) + eval z p0 * (eev 6 z ^ (n / 6) * nbv (n % 6) (31 * z))) = …
    rcases n / 6 with _ | k
    --> ⊢ eev 6 z * (eval z p1 * (↑0 * eev 6 z ^ (0 - 1) * (QQ⁻¹ * ndv 6 z) * nbv (n % 6) (31 * z) + eev 6 z ^ 0 * ndv (n % 6) z) + eval z p0 * (eev 6 z ^ 0 * nbv (n % 6) (31 * z))) = eev 6 z ^ 0 * (… + ↑0 * …)
    · push_cast; /-> ⊢ eev 6 z * (eval z p1 * (0 * eev 6 z ^ 0 * (QQ⁻¹ * ndv 6 z) * nbv (n % 6) (31 * z) + eev 6 z ^ 0 * ndv (n % 6) z) + …) = eev 6 z ^ 0 * (… + 0 * …) -/ ring
    --> k : ℕ
    --> ⊢ eev 6 z * (eval z p1 * (↑(k + 1) * eev 6 z ^ (k + 1 - 1) * (QQ⁻¹ * ndv 6 z) * nbv (n % 6) (31 * z) + eev 6 z ^ (k + 1) * ndv (n % 6) z) + eval z p0 * (eev 6 z ^ (k + 1) * nbv (n % 6) (31 * z))) = eev 6 z ^ (k + 1) * (… + ↑(k + 1) * …)
    · rw [Nat.add_sub_cancel]; /-> ⊢ eev 6 z * (eval z p1 * (↑(k + 1) * eev 6 z ^ k * (QQ⁻¹ * ndv 6 z) * nbv (n % 6) (31 * z) + eev 6 z ^ (k + 1) * ndv (n % 6) z) + …) = … -/ ring
  --> ⊢ ∑ d ∈ range 11, C (c n d) * ee (n + d) = …
  · rw [mul_sum]
    --> ⊢ … = ∑ i ∈ range 11, ee 6 * if 6 ≤ n + i then C (c n i) * ee (n + i - 6) else 0
    refine sum_congr rfl fun d _ => ?_
    --> d : ℕ;  x✝ : d ∈ range 11
    --> ⊢ C (c n d) * ee (n + d) = ee 6 * if 6 ≤ n + d then C (c n d) * ee (n + d - 6) else 0
    split_ifs with hd
    --> hd : 6 ≤ n + d  ⊢ C (c n d) * ee (n + d) = ee 6 * (C (c n d) * ee (n + d - 6))
    · rw [mul_left_comm, ← pow_one (ee 6), ← ee_shift]; congr 2; /-> ⊢ n + d = 6 * 1 + (n + d - 6) -/ omega
    --> hd : ¬6 ≤ n + d  ⊢ C (c n d) * ee (n + d) = ee 6 * 0
    · rw [h.eq, h.zero _ (by omega) d (by omega), show n / 6 = 0 by omega]; /-> ⊢ C (0 + ↑0 * c1 (n % 6) d) * ee (n + d) = ee 6 * 0 -/ simp

lemma Sten.all (h : Sten p1 p0 c0 c1 c) {f N} (hf : Supp f N) : p1 * derivative (poly f N) + p0 * poly f N =
    poly (fun n => ∑ d ∈ range (min 11 (n + 6 + 1)), c (n + 6 - d) d * f (n + 6 - d)) (N + 6) := by
  trans ∑ n ∈ range N, C (f n) * (p1 * derivative (ee n) + p0 * ee n)
  --> ⊢ p1 * derivative (poly f N) + p0 * poly f N = ∑ n ∈ range N, C (f n) * (p1 * derivative (ee n) + p0 * ee n)
  · simp only [poly, derivative_sum, derivative_C_mul, mul_sum, ← sum_add_distrib]
    --> ⊢ ∑ x ∈ range N, (p1 * (C (f x) * derivative (ee x)) + p0 * (C (f x) * ee x)) = …
    exact sum_congr rfl fun _ _ => by ring
  --> ⊢ ∑ n ∈ range N, C (f n) * (p1 * derivative (ee n) + p0 * ee n) = …
  simp only [h.one, poly, map_sum, mul_sum, sum_mul, sum_sigma', mul_ite, mul_zero, C_mul]
  --> ⊢ (∑ x ∈ (range N).sigma fun a => range 11, if 6 ≤ x.fst + x.snd then C (f x.fst) * (C (c x.fst x.snd) * ee (x.fst + x.snd - 6)) else 0) = ∑ x ∈ (range (N + 6)).sigma fun a => range (min 11 (a + 6 + 1)), C (c (x.fst + 6 - x.snd) x.snd) * C (f (x.fst + 6 - x.snd)) * ee x.fst
  refine sum_bij_ne_zero (fun a _ _ => ⟨a.1 + a.2 - 6, a.2⟩) ?_ ?_ ?_ ?_
  --> ⊢ ∀ a ∈ (range N).sigma fun a => range 11, (if 6 ≤ a.fst + a.snd then C (f a.fst) * (C (c a.fst a.snd) * ee (a.fst + a.snd - 6)) else 0) ≠ 0 → ⟨a.fst + a.snd - 6, a.snd⟩ ∈ …
  · rintro ⟨n, d⟩ h1 _
    --> n d : ℕ;  h1 : ⟨n, d⟩ ∈ (range N).sigma fun a => range 11
    --> h₂✝ : (if 6 ≤ ⟨n, d⟩.fst + ⟨n, d⟩.snd then C (f ⟨n, d⟩.fst) * (C (c ⟨n, d⟩.fst ⟨n, d⟩.snd) * ee (⟨n, d⟩.fst + ⟨n, d⟩.snd - 6)) else 0) ≠ 0
    --> ⊢ ⟨⟨n, d⟩.fst + ⟨n, d⟩.snd - 6, ⟨n, d⟩.snd⟩ ∈ (range (N + 6)).sigma fun a => range (min 11 (a + 6 + 1))
    simp only [mem_sigma, mem_range] at h1 ⊢; /-> h1 : n < N ∧ d < 11  ⊢ n + d - 6 < N + 6 ∧ d < min 11 (n + d - 6 + 6 + 1) -/ omega
  --> ⊢ ∀ a₁ ∈ (range N).sigma fun a => range 11, (if 6 ≤ a₁.fst + a₁.snd then C (f a₁.fst) * (C (c a₁.fst a₁.snd) * ee (a₁.fst + a₁.snd - 6)) else 0) ≠ 0 → ∀ a₂ ∈ (range N).sigma fun a => range 11, (if 6 ≤ a₂.fst + a₂.snd then C (f a₂.fst) * (C (c a₂.fst a₂.snd) * ee (a₂.fst + a₂.snd - 6)) else 0) ≠ 0 → ⟨a₁.fst + a₁.snd - 6, a₁.snd⟩ = ⟨a₂.fst + a₂.snd - 6, a₂.snd⟩ → a₁ = a₂
  · rintro ⟨n, d⟩ _ h1 ⟨m, e⟩ _ h2 h3
    --> n d : ℕ;  h₁₁✝ : ⟨n, d⟩ ∈ (range N).sigma fun a => range 11
    --> h1 : (if 6 ≤ ⟨n, d⟩.fst + ⟨n, d⟩.snd then C (f ⟨n, d⟩.fst) * (C (c ⟨n, d⟩.fst ⟨n, d⟩.snd) * ee (⟨n, d⟩.fst + ⟨n, d⟩.snd - 6)) else 0) ≠ 0
    --> m e : ℕ;  h₂₁✝ : ⟨m, e⟩ ∈ (range N).sigma fun a => range 11
    --> h2 : (if 6 ≤ ⟨m, e⟩.fst + ⟨m, e⟩.snd then C (f ⟨m, e⟩.fst) * (C (c ⟨m, e⟩.fst ⟨m, e⟩.snd) * ee (⟨m, e⟩.fst + ⟨m, e⟩.snd - 6)) else 0) ≠ 0
    --> h3 : ⟨⟨n, d⟩.fst + ⟨n, d⟩.snd - 6, ⟨n, d⟩.snd⟩ = ⟨⟨m, e⟩.fst + ⟨m, e⟩.snd - 6, ⟨m, e⟩.snd⟩
    --> ⊢ ⟨n, d⟩ = ⟨m, e⟩
    have := (ite_ne_right_iff.1 h1).1
    --> this : 6 ≤ ⟨n, d⟩.fst + ⟨n, d⟩.snd
    have := (ite_ne_right_iff.1 h2).1
    --> this : 6 ≤ ⟨m, e⟩.fst + ⟨m, e⟩.snd
    simp only [Sigma.mk.injEq, heq_eq_eq] at *; /-> this✝ : 6 ≤ n + d;  this : 6 ≤ m + e;  h1 : (if 6 ≤ n + d then C (f n) * (C (c n d) * ee (n + d - 6)) else 0) ≠ 0;  h2 : (if 6 ≤ m + e then C (f m) * (C (c m e) * ee (m + e - 6)) else 0) ≠ 0;  h3 : n + d - 6 = m + e - 6 ∧ d = e  ⊢ n = m ∧ d = e -/ omega
  --> ⊢ ∀ b ∈ …, C (c (b.fst + 6 - b.snd) b.snd) * C (f (b.fst + 6 - b.snd)) * ee b.fst ≠ 0 → ∃ a, ∃ (_ : a ∈ (range N).sigma fun a => range 11) (_ : (if 6 ≤ a.fst + a.snd then C (f a.fst) * (C (c a.fst a.snd) * ee (a.fst + a.snd - 6)) else 0) ≠ 0), ⟨a.fst + a.snd - 6, a.snd⟩ = b
  · rintro ⟨n, d⟩ h1 h2
    --> n d : ℕ;  h1 : ⟨n, d⟩ ∈ (range (N + 6)).sigma fun a => range (min 11 (a + 6 + 1))
    --> h2 : C (c (⟨n, d⟩.fst + 6 - ⟨n, d⟩.snd) ⟨n, d⟩.snd) * C (f (⟨n, d⟩.fst + 6 - ⟨n, d⟩.snd)) * ee ⟨n, d⟩.fst ≠ 0
    --> ⊢ ∃ a, ∃ (_ : …) (_ : …), ⟨a.fst + a.snd - 6, a.snd⟩ = ⟨n, d⟩
    simp only [mem_sigma, mem_range] at h1 h2
    --> h2 : C (c (n + 6 - d) d) * C (f (n + 6 - d)) * ee n ≠ 0;  h1 : n < N + 6 ∧ d < min 11 (n + 6 + 1)
    have : n + 6 - d < N := by by_contra! H; /-> H : N ≤ n + 6 - d  ⊢ False -/ simp [hf _ H] at h2
    have e : n + 6 - d + d - 6 = n := by omega
    refine ⟨⟨n + 6 - d, d⟩, by simp only [mem_sigma, mem_range]; omega, ?_, by simp only [e]⟩
    --> ⊢ (if 6 ≤ ⟨n + 6 - d, d⟩.fst + ⟨n + 6 - d, d⟩.snd then C (f ⟨n + 6 - d, d⟩.fst) * (C (c ⟨n + 6 - d, d⟩.fst ⟨n + 6 - d, d⟩.snd) * ee (⟨n + 6 - d, d⟩.fst + ⟨n + 6 - d, d⟩.snd - 6)) else 0) ≠ 0
    dsimp only
    --> ⊢ (if 6 ≤ n + 6 - d + d then C (f (n + 6 - d)) * (C (c (n + 6 - d) d) * ee (n + 6 - d + d - 6)) else 0) ≠ 0
    rw [if_pos (by omega), e]
    --> ⊢ C (f (n + 6 - d)) * (C (c (n + 6 - d) d) * ee n) ≠ 0
    exact fun H => h2 (by rw [← H]; /-> H : C (f (n + 6 - d)) * (C (c (n + 6 - d) d) * ee n) = 0  ⊢ C (c (n + 6 - d) d) * C (f (n + 6 - d)) * ee n = C (f (n + 6 - d)) * (C (c (n + 6 - d) d) * ee n) -/ ring)
  · rintro ⟨n, d⟩ _ h1
    --> n d : ℕ;  h₁✝ : ⟨n, d⟩ ∈ (range N).sigma fun a => range 11
    --> h1 : (if 6 ≤ ⟨n, d⟩.fst + ⟨n, d⟩.snd then C (f ⟨n, d⟩.fst) * (C (c ⟨n, d⟩.fst ⟨n, d⟩.snd) * ee (⟨n, d⟩.fst + ⟨n, d⟩.snd - 6)) else 0) ≠ 0
    --> ⊢ (long)
    have : 6 ≤ n + d := (ite_ne_right_iff.1 h1).1
    dsimp only
    --> ⊢ (if 6 ≤ n + d then C (f n) * (C (c n d) * ee (n + d - 6)) else 0) = C (c (n + d - 6 + 6 - d) d) * C (f (n + d - 6 + 6 - d)) * ee (n + d - 6)
    rw [if_pos this, show n + d - 6 + 6 - d = n by omega]; /-> ⊢ C (f n) * (C (c n d) * ee (n + d - 6)) = C (c n d) * C (f n) * ee (n + d - 6) -/ ring

end TF
end
/-! ## From small words and a small residual to an approximate solution of Majorana's equation -/
noncomputable section
namespace TF
open Finset Polynomial

/-- Majorana's equation is `pa u' + pb (u²)' + pe u² + pc = 0`, where `t = 256 (1 + z) (1681 + 81 z) / (881 (41 - 9 z)²)`. -/
def pa : ℝ[X] := C (881 ^ 2) * (C 41 + C (-9) * X) ^ 5
def pb : ℝ[X] := C (-32768) * ((C 1 + C 1 * X) * (C 1681 + C 81 * X)) ^ 2 * (C 41 + C (-9) * X)
def pe : ℝ[X] := C (-1310720000) * ((C 1 + C 1 * X) * (C 1681 + C 81 * X)) * (C 41 + C 9 * X)
def pc : ℝ[X] := C 4510720000 * (C 41 + C 9 * X) * (C 41 + C (-9) * X) ^ 2
def lin (u s : ℝ[X]) : ℝ[X] := pa * derivative u + pb * derivative s + pe * s

lemma koebe {W : ℝ[X]} (W1 : W.eval 1 = 1) {E : ℝ} (E1 : E ≤ 1 / 10)
    (hE : Sm (pc + lin W (W * W)) (2 ^ 31) (2 ^ 11 * E)) : ∃ u u', Maj E u u' ∧ u 0 = W.eval (-1) := by
  have E0 : 0 ≤ E := by linarith [hE.nonneg]
  let M (t : ℝ) := √(256 / 625 + 325089 / 160000 * t)
  let ζ (t : ℝ) := 41 / 9 * ((M t - 1) / (M t + 1))
  let ζ' (t : ℝ) := 41 / 9 * (325089 / 160000) / (M t * (M t + 1) ^ 2)
  have M0 : M 0 = 16 / 25 := (Real.sqrt_eq_iff_mul_self_eq_of_pos (by norm_num)).2 (by norm_num)
  have M1 : M 1 = 25 / 16 := (Real.sqrt_eq_iff_mul_self_eq_of_pos (by norm_num)).2 (by norm_num)
  have hM t (ht : t ∈ Set.Icc (0 : ℝ) 1) : 16 / 25 ≤ M t ∧ M t ≤ 25 / 16 :=
    ⟨M0 ▸ Real.sqrt_le_sqrt (by linarith [ht.1]), M1 ▸ Real.sqrt_le_sqrt (by linarith [ht.2])⟩
  have Mp t ht : 0 < M t := lt_of_lt_of_le (by norm_num) (hM t ht).1
  have dζ t (ht : t ∈ Set.Icc (0 : ℝ) 1) : HasDerivAt ζ (ζ' t) t := by
    have d : HasDerivAt M (325089 / 160000 * 1 / (2 * M t)) t :=
      (((hasDerivAt_id' t).const_mul _).const_add _).sqrt (by linarith [ht.1])
    have := Mp t ht
    --> this : 0 < M t
    exact (((d.sub_const 1).fun_div (d.add_const 1) (by positivity)).const_mul _).congr_deriv (by simp only [ζ']; field_simp; /-> ⊢ M t + 1 - (M t - 1) = 2 -/ ring)
  refine ⟨fun t => W.eval (ζ t), fun t => (derivative W).eval (ζ t) * ζ' t,
    ⟨fun t ht => (W.hasDerivAt _).comp t (dζ t ht), ?_, by norm_num [ζ, M1, W1], E0, E1, fun t ht => ?_⟩,
    by norm_num [ζ, M0]⟩
  --> ⊢ ContinuousOn (fun t => eval (ζ t) (derivative W) * ζ' t) (Set.Icc 0 1)
  · exact ((derivative W).continuous.comp_continuousOn fun t ht => (dζ t ht).continuousAt.continuousWithinAt).mul
      (continuousOn_const.div (by fun_prop) fun t ht => by have := Mp t ht; /-> t : ℝ;  ht : t ∈ Set.Icc 0 1;  this : 0 < M t  ⊢ M t * (M t + 1) ^ 2 ≠ 0 -/ positivity)
  --> t : ℝ;  ht : t ∈ Set.Icc 0 1
  --> ⊢ |(1 - t ^ 2 * eval (ζ t) W) * (eval (ζ t) (derivative W) * ζ' t) - 8 * (t * eval (ζ t) W ^ 2 - 1)| ≤ E * (1 - t)
  have mp := Mp t ht
  --> mp : 0 < M t
  have hz : ζ t ∈ Set.Icc (-1 : ℝ) 1 := by
    simp only [ζ, Set.mem_Icc, ← mul_div_assoc]
    --> ⊢ -1 ≤ 41 / 9 * (M t - 1) / (M t + 1) ∧ 41 / 9 * (M t - 1) / (M t + 1) ≤ 1
    rw [le_div_iff₀ (by positivity), div_le_iff₀ (by positivity)]
    --> ⊢ -1 * (M t + 1) ≤ 41 / 9 * (M t - 1) ∧ 41 / 9 * (M t - 1) ≤ 1 * (M t + 1)
    constructor <;> linarith [hM t ht]
  have d1 : 32 ≤ 41 - 9 * ζ t := by linarith [hz.2]
  have d2 : 32 ≤ 41 + 9 * ζ t := by linarith [hz.1]
  have eM : M t = (41 + 9 * ζ t) / (41 - 9 * ζ t) := by rw [eq_div_iff (by positivity)]; simp only [ζ]; field_simp; /-> ⊢ M t * (M t + 1 - (M t - 1)) = M t + 1 + (M t - 1) -/ ring
  have et : t = (M t ^ 2 - 256 / 625) * (160000 / 325089) := by rw [Real.sq_sqrt (by linarith [ht.1])]; /-> ⊢ t = (256 / 625 + 325089 / 160000 * t - 256 / 625) * (160000 / 325089) -/ ring
  simp only [ζ']
  --> ⊢ |(1 - t ^ 2 * eval (ζ t) W) * (eval (ζ t) (derivative W) * (41 / 9 * (325089 / 160000) / (M t * (M t + 1) ^ 2))) - 8 * (t * eval (ζ t) W ^ 2 - 1)| ≤ E * (1 - t)
  rw [eM] at et ⊢
  --> et : t = (((41 + 9 * ζ t) / (41 - 9 * ζ t)) ^ 2 - 256 / 625) * (160000 / 325089)
  --> ⊢ |(1 - t ^ 2 * eval (ζ t) W) * (eval (ζ t) (derivative W) * (41 / 9 * (325089 / 160000) / ((41 + 9 * ζ t) / (41 - 9 * ζ t) * ((41 + 9 * ζ t) / (41 - 9 * ζ t) + 1) ^ 2))) - 8 * (t * eval (ζ t) W ^ 2 - 1)| ≤ E * (1 - t)
  generalize ζ t = z at *
  --> z : ℝ;  hz : z ∈ Set.Icc (-1) 1;  d1 : 32 ≤ 41 - 9 * z;  d2 : 32 ≤ 41 + 9 * z
  --> eM : M t = (41 + 9 * z) / (41 - 9 * z)
  --> et : t = (((41 + 9 * z) / (41 - 9 * z)) ^ 2 - 256 / 625) * (160000 / 325089)
  --> ⊢ |(1 - t ^ 2 * eval z W) * (eval z (derivative W) * (41 / 9 * (325089 / 160000) / ((41 + 9 * z) / (41 - 9 * z) * ((41 + 9 * z) / (41 - 9 * z) + 1) ^ 2))) - 8 * (t * eval z W ^ 2 - 1)| ≤ E * (1 - t)
  have lip := (convex_Icc (-1 : ℝ) 1).norm_image_sub_le_of_norm_hasDerivWithin_le
    (fun x _ => (Polynomial.hasDerivAt _ x).hasDerivWithinAt) (fun x hx => hE.der.val hx) ⟨by norm_num, le_rfl⟩ hz
  --> lip : ‖eval z (pc + lin W (W * W)) - eval 1 (pc + lin W (W * W))‖ ≤ 2 ^ 11 * E * ↑(2 ^ 31) * ‖z - 1‖
  have R1 : (pc + lin W (W * W)).eval 1 = 0 := by
    simp only [lin, derivative_mul, eval_add, eval_mul, pa, pb, pc, pe, eval_pow, eval_C, eval_X, W1]; /-> ⊢ 4510720000 * (41 + 9 * 1) * (41 + -9 * 1) ^ 2 + (881 ^ 2 * (41 + -9 * 1) ^ 5 * eval 1 (derivative W) + -32768 * ((1 + 1 * 1) * (1681 + 81 * 1)) ^ 2 * (41 + -9 * 1) * (eval 1 (derivative W) * 1 + 1 * eval 1 (derivative W)) + -1310720000 * ((1 + 1 * 1) * (1681 + 81 * 1)) * (41 + 9 * 1) * (1 * 1)) = 0 -/ ring
  rw [R1, sub_zero, Real.norm_eq_abs, Real.norm_of_nonpos (sub_nonpos.2 hz.2)] at lip
  --> lip : |eval z (pc + lin W (W * W))| ≤ 2 ^ 11 * E * ↑(2 ^ 31) * -(z - 1)
  have z1 := sub_nonneg.2 hz.2
  --> z1 : 0 ≤ 1 - z
  have tz : 1 - z ≤ 3 * (1 - t) := by
    rw [show 3 * (1 - t) = (1 - z) * (1875 * (1681 - 81 * z) / (881 * (41 - 9 * z) ^ 2)) by rw [et]; field_simp; /-> ⊢ 3 * ((41 - 9 * z) ^ 2 * 625 * 325089 - ((41 + 9 * z) ^ 2 * 625 - (41 - 9 * z) ^ 2 * 256) * 160000) * 881 = 625 * 325089 * (1 - z) * 1875 * (1681 - z * 81) -/ ring]
    --> ⊢ 1 - z ≤ (1 - z) * (1875 * (1681 - 81 * z) / (881 * (41 - 9 * z) ^ 2))
    exact le_mul_of_one_le_right z1 ((one_le_div (by positivity)).2 (by nlinarith))
  calc _ = |(pc + lin W (W * W)).eval z / (563840000 * (41 + 9 * z) * (41 - 9 * z) ^ 2)| := by
        congr 1
        --> ⊢ (1 - t ^ 2 * eval z W) * (eval z (derivative W) * (41 / 9 * (325089 / 160000) / ((41 + 9 * z) / (41 - 9 * z) * ((41 + 9 * z) / (41 - 9 * z) + 1) ^ 2))) - 8 * (t * eval z W ^ 2 - 1) = eval z (pc + lin W (W * W)) / (563840000 * (41 + 9 * z) * (41 - 9 * z) ^ 2)
        simp only [lin, derivative_mul, eval_add, eval_mul, pa, pb, pc, pe, eval_pow, eval_C, eval_X, et]
        have : 41 - 9 * z ≠ 0 := by positivity
        have : 41 + 9 * z ≠ 0 := by positivity
        generalize hx : 41 - 9 * z = x at *
        --> x : ℝ;  hx : 41 - 9 * z = x;  d1 : 32 ≤ x;  eM : M t = (41 + 9 * z) / x
        --> et : t = (((41 + 9 * z) / x) ^ 2 - 256 / 625) * (160000 / 325089);  this : x ≠ 0  ⊢ (long)
        generalize hy : 41 + 9 * z = y at *
        --> y : ℝ;  hy : 41 + 9 * z = y;  d2 : 32 ≤ y;  this : y ≠ 0;  eM : M t = y / x
        --> et : t = ((y / x) ^ 2 - 256 / 625) * (160000 / 325089)  ⊢ (long)
        field_simp
        subst hx hy; /-> d1 : 32 ≤ 41 - 9 * z;  d2 : 32 ≤ 41 + 9 * z;  this : 41 + 9 * z ≠ 0;  eM : M t = (41 + 9 * z) / (41 - 9 * z);  et : t = (((41 + 9 * z) / (41 - 9 * z)) ^ 2 - 256 / 625) * (160000 / 325089)  ⊢ (long) -/ ring
    _ ≤ 3 * 2 ^ 42 * E * (1 - t) / (563840000 * 32 * 32 ^ 2) := by
        rw [abs_div, abs_of_pos (a := _ * _) (by positivity)]
        --> ⊢ |eval z (pc + lin W (W * W))| / … ≤ …
        have := sub_nonneg.2 ht.2
        --> this : 0 ≤ 1 - t
        gcongr
        --> ⊢ |eval z (pc + lin W (W * W))| ≤ 3 * 2 ^ 42 * E * (1 - t)
        push_cast at lip
        --> lip : |eval z (pc + lin W (W * W))| ≤ 2 ^ 11 * E * 2147483648 * -(z - 1)
        nlinarith
    _ ≤ _ := by linarith [mul_nonneg E0 (sub_nonneg.2 ht.2)]

lemma miss_eq {Y : ℝ} (hY : 0 < Y) {miss x : ℕ → ℝ} (h : ∀ k, miss k = if k = 0 then 0 else Y * miss (k - 1) + x (k - 1))
    (K : ℕ) : miss K * Y / Y ^ K = ∑ k ∈ range K, x k / Y ^ k := by
  induction K with
  --> ⊢ miss 0 * Y / Y ^ 0 = ∑ k ∈ range 0, x k / Y ^ k
  | zero => rw [h]; /-> ⊢ (if 0 = 0 then 0 else Y * miss (0 - 1) + x (0 - 1)) * Y / Y ^ 0 = ∑ k ∈ range 0, x k / Y ^ k -/ simp
  --> ih : miss K * Y / Y ^ K = ∑ k ∈ range K, x k / Y ^ k
  --> ⊢ miss (K + 1) * Y / Y ^ (K + 1) = ∑ k ∈ range (K + 1), x k / Y ^ k
  | succ K ih => rw [sum_range_succ, ← ih, h, if_neg (by omega), Nat.add_sub_cancel]; field_simp; /-> ⊢ Y * (Y * miss K + x K) * Y ^ K = (Y * miss K + x K) * Y ^ (K + 1) -/ ring

lemma sum_half (g : ℕ → ℝ) (k : ℕ) : ∑ i ∈ range (k + 1), g i * g (k - i) =
    2 * ∑ i ∈ range (k / 2 + 1), (if 2 * i = k then 1 / 2 else 1) * (g i * g (k - i)) := by
  rw [show range (k / 2 + 1) = (range (k + 1)).filter (2 * · ≤ k) by ext j; simp only [mem_filter, mem_range]; /-> j : ℕ  ⊢ j < k / 2 + 1 ↔ j < k + 1 ∧ 2 * j ≤ k -/ omega,
    sum_filter, two_mul]
  --> ⊢ … = (∑ a ∈ range (k + 1), if 2 * a ≤ k then (if 2 * a = k then 1 / 2 else 1) * (g a * g (k - a)) else 0) + ∑ a ∈ range (k + 1), if 2 * a ≤ k then (if 2 * a = k then 1 / 2 else 1) * (g a * g (k - a)) else 0
  conv_rhs => arg 1; rw [← sum_range_reflect]
  --> ⊢ … = (∑ j ∈ range (k + 1), if 2 * (k + 1 - 1 - j) ≤ k then (if 2 * (k + 1 - 1 - j) = k then 1 / 2 else 1) * (g (k + 1 - 1 - j) * g (k - (k + 1 - 1 - j))) else 0) + …
  rw [← sum_add_distrib]
  --> ⊢ … = ∑ x ∈ range (k + 1), ((if 2 * (k + 1 - 1 - x) ≤ k then (if 2 * (k + 1 - 1 - x) = k then 1 / 2 else 1) * (g (k + 1 - 1 - x) * g (k - (k + 1 - 1 - x))) else 0) + if 2 * x ≤ k then (if 2 * x = k then 1 / 2 else 1) * (g x * g (k - x)) else 0)
  refine sum_congr rfl fun i hi => ?_
  --> i : ℕ;  hi : i ∈ range (k + 1)
  --> ⊢ g i * g (k - i) = (if 2 * (k + 1 - 1 - i) ≤ k then (if 2 * (k + 1 - 1 - i) = k then 1 / 2 else 1) * (g (k + 1 - 1 - i) * g (k - (k + 1 - 1 - i))) else 0) + if 2 * i ≤ k then (if 2 * i = k then 1 / 2 else 1) * (g i * g (k - i)) else 0
  have hi : i ≤ k := by grind
  simp only [Nat.add_sub_cancel, Nat.sub_sub_self hi]
  --> ⊢ g i * g (k - i) = (if 2 * (k - i) ≤ k then (if 2 * (k - i) = k then 1 / 2 else 1) * (g (k - i) * g i) else 0) + …
  split_ifs <;> first | omega | ring

/-- There is an approximate solution whose value at `t = 0` has the given words. -/
def Close (Y Y0 Θ : ℝ) (K : ℕ) (word : ℕ → ℝ) : Prop := ∃ u u', Maj (2 ^ 136 * (Θ ^ (K + 2) / Y ^ K)) u u' ∧
  |u 0 - (∑ j ∈ range K, word j / Y ^ j) / Y0| ≤ 2 ^ 136 * (Θ ^ (K + 2) / Y ^ K)

variable {b c B P1 P2 L k : ℕ} {O1 lo hi V1 H2 V2 U ca cb ca0 ca1 cb0 cb1 : ℕ → ℕ → ℝ} {den1 Y Y0 sc : ℝ} {cc r : ℕ → ℝ}
  {FA KA : ℕ → ℕ → ℕ → ℕ → ℝ} (D : Done b c P1 P2 L O1 lo hi V1 H2 V2 den1 Y Y0 ca cb cc U k FA KA r)
  (R : Rule b P1 O1 lo hi V1 den1) (hL : L = B * b) (sa : Sten (C sc * pa) (C sc * 0) ca0 ca1 ca)
  (sb : Sten (C sc * pb) (C sc * pe) cb0 cb1 cb) (c6 : Supp cc 6) (hc : ∀ z, ∑ n ∈ range 6, cc n * eev n z = sc * pc.eval z)
include D R hL sa sb c6 hc

lemma Done.residual (Yp : 0 < Y) (hY0 : 0 < Y0) {q : ℕ → ℝ[X]} (hq : ∀ j, poly (U j) ((j + 1) * L) = C (Y0 * Y ^ j) * q j) :
    poly r ((k + 2) * L + 6) = C (sc * Y0 ^ 2 * Y ^ k) *
      (pc + lin (∑ l ∈ range (k + 1), q l) (∑ l ∈ range (k + 1), ∑ i ∈ range (l + 1), q i * q (l - i))) := by
  have sS l (hl : l ≤ k) := sqw_supp (k := l) (fun j hj => D.su j (hj.trans hl)) hL R.hb P1 O1 lo hi V1 den1
  --> sS : ∀ l ≤ k, Supp (sqw (nv b P1 O1 lo hi V1 den1) U l) ((l + 2) * L)
  have eS l (hl : l ≤ k) : poly (sqw (nv b P1 O1 lo hi V1 den1) U l) ((l + 2) * L) =
      C (Y0 ^ 2 * Y ^ l) * ∑ i ∈ range (l + 1), q i * q (l - i) := Polynomial.funext fun z => by
    --> l : ℕ;  hl : l ≤ k;  z : ℝ
    --> ⊢ eval z (poly (sqw (nv b P1 O1 lo hi V1 den1) U l) ((l + 2) * L)) = eval z (C (Y0 ^ 2 * Y ^ l) * …)
    simp only [eval_mul, eval_C, eval_finsetSum]
    --> ⊢ … = Y0 ^ 2 * Y ^ l * ∑ x ∈ range (l + 1), eval z (q x) * eval z (q (l - x))
    rw [sum_half fun i => (q i).eval z, eval_poly]
    --> ⊢ ∑ n ∈ range ((l + 2) * L), sqw (nv b P1 O1 lo hi V1 den1) U l n * eev n z = Y0 ^ 2 * Y ^ l * (2 * ∑ i ∈ range (l / 2 + 1), (if 2 * i = l then 1 / 2 else 1) * (eval z (q i) * eval z (q (l - i))))
    simp only [sqw, mul_sum, sum_mul]
    --> ⊢ ∑ x ∈ range ((l + 2) * L), ∑ i ∈ range (l / 2 + 1), 2 * ((if 2 * i = l then 1 / 2 else 1) * nv b P1 O1 lo hi V1 den1 (U i) (U (l - i)) x) * eev x z = ∑ i ∈ range (l / 2 + 1), Y0 ^ 2 * Y ^ l * (2 * ((if 2 * i = l then 1 / 2 else 1) * (eval z (q i) * eval z (q (l - i)))))
    rw [sum_comm]
    --> ⊢ ∑ y ∈ range (l / 2 + 1), ∑ x ∈ range ((l + 2) * L), 2 * ((if 2 * y = l then 1 / 2 else 1) * nv b P1 O1 lo hi V1 den1 (U y) (U (l - y)) x) * eev x z = …
    refine sum_congr rfl fun i hi' => ?_
    --> i : ℕ;  hi' : i ∈ range (l / 2 + 1)
    --> ⊢ ∑ x ∈ range ((l + 2) * L), 2 * ((if 2 * i = l then 1 / 2 else 1) * nv b P1 O1 lo hi V1 den1 (U i) (U (l - i)) x) * eev x z = …
    obtain ⟨j, rfl⟩ := Nat.exists_eq_add_of_le (by rw [mem_range] at hi'; omega : i ≤ l)
    --> j : ℕ;  hl : i + j ≤ k;  hi' : i ∈ range ((i + j) / 2 + 1)
    --> ⊢ ∑ x ∈ range ((i + j + 2) * L), 2 * ((if 2 * i = i + j then 1 / 2 else 1) * nv b P1 O1 lo hi V1 den1 (U i) (U (i + j - i)) x) * eev x z = Y0 ^ 2 * Y ^ (i + j) * (2 * ((if 2 * i = i + j then 1 / 2 else 1) * (eval z (q i) * eval z (q (i + j - i)))))
    have su j (hj : j ≤ k) : Supp (U j) ((j + 1) * B * b) := (D.su j hj).mono (by rw [hL, mul_assoc])
    have := congrArg (eval z) (R.mul (su i (by omega)) (su j (by omega)))
    --> this : eval z (poly (nv b P1 O1 lo hi V1 den1 (U i) (U j)) (((i + 1) * B + (j + 1) * B) * b)) = eval z (poly (U i) ((i + 1) * B * b) * poly (U j) ((j + 1) * B * b))
    rw [show ((i + 1) * B + (j + 1) * B) * b = (i + j + 2) * L by rw [hL]; ring, eval_poly] at this
    --> this : ∑ n ∈ range ((i + j + 2) * L), nv b P1 O1 lo hi V1 den1 (U i) (U j) n * eev n z = …
    simp only [mul_assoc, ← hL, hq, eval_mul, eval_C] at this
    --> this : … = Y0 * (Y ^ i * (eval z (q i) * (Y0 * (Y ^ j * eval z (q j)))))
    simp only [mul_assoc, ← mul_sum, Nat.add_sub_cancel_left, this]
    --> ⊢ 2 * (… * (Y0 * (Y ^ i * (eval z (q i) * (Y0 * (Y ^ j * eval z (q j))))))) = Y0 ^ 2 * (Y ^ (i + j) * (2 * (… * (eval z (q i) * eval z (q j)))))
    ring
  have st l (hl : l ≤ k) : poly (fun n => sten Y0 ca cb (U l) (sqw (nv b P1 O1 lo hi V1 den1) U l) (n + 6)) ((k + 2) * L + 6) =
      C (sc * Y0 ^ 2 * Y ^ l) * lin (q l) (∑ i ∈ range (l + 1), q i * q (l - i)) := by
    have l1 : (l + 1) * L ≤ (k + 2) * L := Nat.mul_le_mul_right _ (by omega)
    have l2 : (l + 2) * L ≤ (k + 2) * L := Nat.mul_le_mul_right _ (by omega)
    simp only [sten, sum_add_distrib, mul_assoc Y0, ← mul_sum]
    --> ⊢ poly (fun n => Y0 * ∑ i ∈ range (min 11 (n + 6 + 1)), ca (n + 6 - i) i * U l (n + 6 - i) + ∑ x ∈ range (min 11 (n + 6 + 1)), cb (n + 6 - x) x * sqw (nv b P1 O1 lo hi V1 den1) U l (n + 6 - x)) ((k + 2) * L + 6) = …
    rw [poly_add, ← sa.all ((D.su l hl).mono l1), ← sb.all ((sS l hl).mono l2), (D.su l hl).poly_eq l1,
      (sS l hl).poly_eq l2, eS l hl, hq, derivative_C_mul, derivative_C_mul]
    --> ⊢ C Y0 * (C sc * pa * (C (Y0 * Y ^ l) * derivative (q l)) + C sc * 0 * (C (Y0 * Y ^ l) * q l)) + (C sc * pb * (C (Y0 ^ 2 * Y ^ l) * derivative …) + C sc * pe * (C (Y0 ^ 2 * Y ^ l) * ∑ i ∈ range (l + 1), q i * q (l - i))) = C (sc * Y0 ^ 2 * Y ^ l) * lin (q l) (∑ i ∈ range (l + 1), q i * q (l - i))
    simp only [lin, C_mul, C_pow]; /-> ⊢ C Y0 * (C sc * pa * (C Y0 * C Y ^ l * derivative (q l)) + C sc * 0 * (C Y0 * C Y ^ l * q l)) + (C sc * pb * (C Y0 ^ 2 * C Y ^ l * …) + C sc * pe * (C Y0 ^ 2 * C Y ^ l * …)) = C sc * C Y0 ^ 2 * C Y ^ l * (pa * derivative (q l) + pb * derivative … + pe * ∑ i ∈ range (l + 1), q i * q (l - i)) -/ ring
  have cR l (hl : l ≤ k) : poly (res Y Y0 ca cb cc U (sqw (nv b P1 O1 lo hi V1 den1) U) l) ((k + 2) * L + 6) =
      C (sc * Y0 ^ 2 * Y ^ l) * (pc + ∑ j ∈ range (l + 1), lin (q j) (∑ i ∈ range (j + 1), q i * q (j - i))) := by
    induction l with
    | zero =>
      --> hl : 0 ≤ k
      --> ⊢ poly (res Y Y0 ca cb cc U (sqw (nv b P1 O1 lo hi V1 den1) U) 0) ((k + 2) * L + 6) = C (sc * Y0 ^ 2 * Y ^ 0) * (pc + ∑ j ∈ range (0 + 1), …)
      have : poly cc 6 = C sc * pc := Polynomial.funext fun z => by rw [eval_poly, hc, eval_mul, eval_C]
      refine (poly_add _ _ _ _).trans ?_
      --> ⊢ C (Y0 ^ 2) * poly cc ((k + 2) * L + 6) + poly (fun n => sten Y0 ca cb (U 0) (sqw (nv b P1 O1 lo hi V1 den1) U 0) (n + 6)) ((k + 2) * L + 6) = …
      rw [sum_range_one, st 0 hl, c6.poly_eq (by omega), this]
      --> ⊢ C (Y0 ^ 2) * (C sc * pc) + C (sc * Y0 ^ 2 * Y ^ 0) * lin (q 0) (∑ i ∈ range (0 + 1), q i * q (0 - i)) = C (sc * Y0 ^ 2 * Y ^ 0) * (pc + lin (q 0) (∑ i ∈ range (0 + 1), q i * q (0 - i)))
      simp only [C_mul, C_pow]; /-> ⊢ C Y0 ^ 2 * (C sc * pc) + C sc * C Y0 ^ 2 * C Y ^ 0 * … = C sc * C Y0 ^ 2 * C Y ^ 0 * … -/ ring
    | succ l ih =>
      --> ih : l ≤ k → poly (res Y Y0 ca cb cc U (sqw (nv b P1 O1 lo hi V1 den1) U) l) ((k + 2) * L + 6) = C (sc * Y0 ^ 2 * Y ^ l) * (pc + ∑ j ∈ range (l + 1), lin (q j) (∑ i ∈ range (j + 1), q i * q (j - i)))
      --> hl : l + 1 ≤ k
      --> ⊢ poly (res Y Y0 ca cb cc U (sqw (nv b P1 O1 lo hi V1 den1) U) (l + 1)) ((k + 2) * L + 6) = C (sc * Y0 ^ 2 * Y ^ (l + 1)) * (pc + ∑ j ∈ range (l + 1 + 1), …)
      refine (poly_add _ _ _ _).trans ?_
      --> ⊢ C Y * poly (res Y Y0 ca cb cc U (sqw (nv b P1 O1 lo hi V1 den1) U) l) ((k + 2) * L + 6) + poly (fun n => sten Y0 ca cb (U (l + 1)) (sqw (nv b P1 O1 lo hi V1 den1) U (l + 1)) (n + 6)) ((k + 2) * L + 6) = …
      rw [sum_range_succ, st _ hl]
      --> ⊢ … + C (sc * Y0 ^ 2 * Y ^ (l + 1)) * lin (q (l + 1)) (∑ i ∈ range (l + 1 + 1), q i * q (l + 1 - i)) = C (sc * Y0 ^ 2 * Y ^ (l + 1)) * (pc + (∑ x ∈ range (l + 1), lin (q x) (∑ i ∈ range (x + 1), q i * q (x - i)) + lin (q (l + 1)) (∑ i ∈ range (l + 1 + 1), q i * q (l + 1 - i))))
      erw [ih (by omega)]
      --> ⊢ C Y * (C (sc * Y0 ^ 2 * Y ^ l) * (pc + ∑ j ∈ range (l + 1), lin (q j) (∑ i ∈ range (j + 1), q i * q (j - i)))) + … = …
      simp only [C_mul, C_pow]; /-> ⊢ C Y * (C sc * C Y0 ^ 2 * C Y ^ l * …) + C sc * C Y0 ^ 2 * C Y ^ (l + 1) * … = C sc * C Y0 ^ 2 * C Y ^ (l + 1) * (pc + (∑ j ∈ range (l + 1), lin (q j) (∑ i ∈ range (j + 1), q i * q (j - i)) + …)) -/ ring
  rw [_root_.funext D.hr, cR k le_rfl]
  --> ⊢ C (sc * Y0 ^ 2 * Y ^ k) * (pc + ∑ j ∈ range (k + 1), lin (q j) (∑ i ∈ range (j + 1), q i * q (j - i))) = …
  simp only [lin, sum_add_distrib, ← mul_sum, ← derivative_sum]

set_option maxHeartbeats 1000000 in
theorem Done.close (K : ℕ) (hK : K = k + 1) (K1 : K ≤ 64) (hN : (k + 2) * L + 6 ≤ 130000) (L6 : 6 ≤ L) (sc0 : 0 < sc)
    (hY0 : 0 < Y0) {Θ : ℝ} (hY : 2 ^ 160 * Θ ^ 3 ≤ Y) (hΘ : (1087 / 1000) ^ (L / 6) ≤ Θ) {word miss miss' : ℕ → ℝ}
    (hm : ∀ j, miss j = if j = 0 then 0 else
      Y * miss (j - 1) + (∑ n ∈ range ((j - 1 + 1) * L), U (j - 1) n * nbv (n % 6) (-31) - word (j - 1)))
    (hm' : ∀ j, miss' j = if j = 0 then 0 else
      Y * miss' (j - 1) + (∑ n ∈ range ((j - 1 + 1) * L), U (j - 1) n * nbv (n % 6) 31 - if j - 1 = 0 then Y0 else 0))
    (bU : ∀ j, j < K → ∀ n, n < (j + 1) * L → |U j n| ≤ 2 * Y0)
    (br : ∀ n, n < (k + 2) * L + 6 → |r n| * Y ≤ 2 ^ 64 * sc * Y0 * Y0) (bm : |miss K| * Y ≤ Y0)
    (bm' : |miss' K| * Y ≤ Y0) : Close Y Y0 Θ K word := by
  have Θ1 : 1 ≤ Θ := (one_le_pow₀ (by norm_num)).trans hΘ
  have ΘY : Θ ≤ Y := by linarith [le_self_pow₀ Θ1 three_ne_zero]
  have Θp : 0 < Θ := by linarith
  have Yp : 0 < Y := by linarith
  have y1 : Θ / Y ≤ 1 := (div_le_one Yp).2 ΘY
  have d6 : 6 ∣ L := hL ▸ R.h6.mul_left B
  let q j := C (1 / (Y0 * Y ^ j)) * poly (U j) ((j + 1) * L)
  have sq j (hj : j < K) : Sm (q j) (2 ^ 29) (2 ^ 28 * Θ * (Θ / Y) ^ j) :=
    ((sm_poly hΘ d6 (j + 1) le_rfl (by nlinarith only [hj, hK, hN]) (by positivity) (bU j hj)).smul
      (abs_of_pos (by positivity)).le).mono le_rfl (le_of_eq (by rw [div_pow]; field_simp; /-> j : ℕ;  hj : j < K  ⊢ Θ ^ (j + 1) = Θ * Θ ^ j -/ ring))
  obtain ⟨η, hη⟩ : ∃ η, η = Θ ^ (K + 2) / Y ^ K := ⟨_, rfl⟩
  have η0 : 0 < η := by rw [hη]; /-> ⊢ 0 < Θ ^ (K + 2) / Y ^ K -/ positivity
  have η1 : η ≤ 1 / 2 ^ 160 := calc
    _ = Θ ^ 3 / Y * (Θ / Y) ^ k := by rw [hη, hK]; /-> ⊢ Θ ^ (k + 1 + 2) / Y ^ (k + 1) = Θ ^ 3 / Y * (Θ / Y) ^ k -/ ring
    _ ≤ Θ ^ 3 / Y := mul_le_of_le_one_right (by positivity) (pow_le_one₀ (by positivity) y1)
    _ ≤ _ := (div_le_iff₀ Yp).2 (by linarith)
  have η2 : 1 / Y ^ K * Θ ≤ η := by rw [hη, one_div_mul_eq_div]; gcongr; /-> ⊢ Θ ≤ Θ ^ (K + 2) -/ exact le_self_pow₀ Θ1 (by omega)
  have η3 : 1 / Y ^ K ≤ η := (le_mul_of_one_le_right (by positivity) Θ1).trans η2
  let V := ∑ j ∈ range K, q j
  let S := ∑ l ∈ range K, ∑ i ∈ range (l + 1), q i * q (l - i)
  have sR : Sm (pc + lin V S) (2 ^ 29) (2 ^ 91 * η) := by
    have : pc + lin V S = C (1 / (sc * Y0 ^ 2 * Y ^ k)) * poly r ((k + 2) * L + 6) := by
      rw [D.residual R hL sa sb c6 hc Yp hY0 (q := q) fun j => by
        --> j : ℕ  ⊢ poly (U j) ((j + 1) * L) = C (Y0 * Y ^ j) * q j
        rw [← mul_assoc, ← C_mul, mul_one_div_cancel (by positivity), C_1, one_mul],
        ← mul_assoc, ← C_mul, one_div_mul_cancel (by positivity), C_1, one_mul, ← hK]
    rw [this]
    --> ⊢ Sm (C (1 / (sc * Y0 ^ 2 * Y ^ k)) * poly r ((k + 2) * L + 6)) (2 ^ 29) (2 ^ 91 * η)
    exact ((sm_poly hΘ d6 (k + 3) (by linarith) hN (by positivity) fun n hn => (le_div_iff₀ Yp).2 (br n hn)).smul
      (abs_of_pos (by positivity)).le).mono le_rfl (le_of_eq (by rw [hη, hK]; field_simp; /-> ⊢ Y ^ (k + 1) = Y ^ k * Y -/ ring))
  have sV : Sm V (2 ^ 29) ((64 : ℕ) * (2 ^ 28 * Θ)) := Sm.sum 64 (by positivity) (by simpa) fun j hj =>
    (sq j (mem_range.1 hj)).mono le_rfl (mul_le_of_le_one_right (by positivity) (pow_le_one₀ (by positivity) y1))
  have sΔ : Sm (V * V - S) (2 ^ 30) ((64 : ℕ) * ((64 : ℕ) * (2 ^ 56 * η))) := by
    simp only [V, S]
    --> ⊢ Sm ((∑ j ∈ range K, q j) * ∑ j ∈ range K, q j - ∑ l ∈ range K, ∑ i ∈ range (l + 1), q i * q (l - i)) (2 ^ 30) (↑64 * (↑64 * (2 ^ 56 * η)))
    rw [sum_range_diag_flip K fun i j => q i * q j, sum_mul_sum, ← sum_sub_distrib]
    --> ⊢ Sm (∑ x ∈ range K, (∑ j ∈ range K, q x * q j - ∑ k ∈ range (K - x), q x * q k)) (2 ^ 30) (↑64 * (↑64 * (2 ^ 56 * η)))
    refine Sm.sum 64 (by positivity) (by simpa) fun i hi => ?_
    --> D : Done b c P1 P2 L O1 lo hi✝ V1 H2 V2 den1 Y Y0 ca cb cc U k FA KA r
    --> R : Rule b P1 O1 lo hi✝ V1 den1;  i : ℕ;  hi : i ∈ range K
    --> ⊢ Sm (∑ j ∈ range K, q i * q j - ∑ k ∈ range (K - i), q i * q k) (2 ^ 30) (↑64 * (2 ^ 56 * η))
    rw [← sum_Ico_eq_sub _ (Nat.sub_le _ _)]
    --> ⊢ Sm (∑ k ∈ Ico (K - i) K, q i * q k) (2 ^ 30) (↑64 * (2 ^ 56 * η))
    refine Sm.sum 64 (by positivity) (by simp; omega) fun j hj => ?_
    --> j : ℕ;  hj : j ∈ Ico (K - i) K  ⊢ Sm (q i * q j) (2 ^ 30) (2 ^ 56 * η)
    rw [mem_Ico] at hj
    --> hj : K - i ≤ j ∧ j < K
    refine ((sq i (mem_range.1 hi)).mul (sq j hj.2)).mono (by norm_num) ?_
    --> ⊢ 2 ^ 28 * Θ * (Θ / Y) ^ i * (2 ^ 28 * Θ * (Θ / Y) ^ j) ≤ 2 ^ 56 * η
    calc _ = 2 ^ 56 * Θ ^ 2 * (Θ / Y) ^ (i + j) := by ring
      _ ≤ 2 ^ 56 * Θ ^ 2 * (Θ / Y) ^ K :=
        mul_le_mul_of_nonneg_left (pow_le_pow_of_le_one (by positivity) y1 (by omega)) (by positivity)
      _ = _ := by rw [hη]; /-> ⊢ 2 ^ 56 * Θ ^ 2 * (Θ / Y) ^ K = 2 ^ 56 * (Θ ^ (K + 2) / Y ^ K) -/ ring
  have eV z (hz : z = 1 ∨ z = -1) :
      V.eval z = (∑ j ∈ range K, (∑ n ∈ range ((j + 1) * L), U j n * nbv (n % 6) (31 * z)) / Y ^ j) / Y0 := by
    rw [eval_finsetSum, sum_div]
    --> ⊢ ∑ i ∈ range K, eval z (q i) = ∑ i ∈ range K, (∑ n ∈ range ((i + 1) * L), U i n * nbv (n % 6) (31 * z)) / Y ^ i / Y0
    exact sum_congr rfl fun j _ => by rw [eval_mul, eval_C, eval_poly]; simp only [eev_end _ hz]; /-> j : ℕ;  x✝ : j ∈ range K  ⊢ 1 / (Y0 * Y ^ j) * ∑ x ∈ range ((j + 1) * L), U j x * nbv (x % 6) (31 * z) = (∑ x ∈ range ((j + 1) * L), U j x * nbv (x % 6) (31 * z)) / Y ^ j / Y0 -/ ring
  have small {x : ℝ} (hx : |x| * Y ≤ Y0) : |x * Y / Y ^ K / Y0| ≤ 1 / Y ^ K := by
    rw [abs_div, abs_div, abs_mul, abs_pow, abs_of_pos Yp, abs_of_pos hY0, div_right_comm]
    --> ⊢ |x| * Y / Y0 / Y ^ K ≤ 1 / Y ^ K
    gcongr; /-> ⊢ |x| * Y / Y0 ≤ 1 -/ exact (div_le_one hY0).2 hx
  have v0 := small bm
  --> v0 : |miss K * Y / Y ^ K / Y0| ≤ 1 / Y ^ K
  have v1 := small bm'
  --> v1 : |miss' K * Y / Y ^ K / Y0| ≤ 1 / Y ^ K
  rw [miss_eq Yp (x := fun j => ∑ n ∈ range ((j + 1) * L), U j n * nbv (n % 6) (-31) - word j) hm] at v0
  --> v0 : |(∑ k ∈ range K, (∑ n ∈ range ((k + 1) * L), U k n * nbv (n % 6) (-31) - word k) / Y ^ k) / Y0| ≤ 1 / Y ^ K
  rw [miss_eq Yp (x := fun j => ∑ n ∈ range ((j + 1) * L), U j n * nbv (n % 6) 31 - if j = 0 then Y0 else 0) hm'] at v1
  --> v1 : |(∑ k ∈ range K, (∑ n ∈ range ((k + 1) * L), U k n * nbv (n % 6) 31 - if k = 0 then Y0 else 0) / Y ^ k) / Y0| ≤ 1 / Y ^ K
  simp only [sub_div, sum_sub_distrib] at v0 v1
  --> v0 : |(∑ x ∈ range K, (∑ n ∈ range ((x + 1) * L), U x n * nbv (n % 6) (-31)) / Y ^ x) / Y0 - (∑ x ∈ range K, word x / Y ^ x) / Y0| ≤ 1 / Y ^ K
  --> v1 : |(∑ x ∈ range K, (∑ n ∈ range ((x + 1) * L), U x n * nbv (n % 6) 31) / Y ^ x) / Y0 - (∑ x ∈ range K, (if x = 0 then Y0 else 0) / Y ^ x) / Y0| ≤ 1 / Y ^ K
  rw [← mul_neg_one 31, ← eV _ (.inr rfl)] at v0
  --> v0 : |eval (-1) V - (∑ x ∈ range K, word x / Y ^ x) / Y0| ≤ 1 / Y ^ K
  have hδ : |1 - V.eval 1| ≤ 1 / Y ^ K := by
    rw [abs_sub_comm, eV _ (.inl rfl)]
    --> ⊢ |(∑ j ∈ range K, (∑ n ∈ range ((j + 1) * L), U j n * nbv (n % 6) (31 * 1)) / Y ^ j) / Y0 - 1| ≤ 1 / Y ^ K
    simpa [ite_div, hK, hY0.ne'] using v1
  have tn := (Sm.line 1 1).mul (Sm.line 1681 81)
  --> tn : Sm ((C 1 + C 1 * X) * (C 1681 + C 81 * X)) (1 + 1) ((|1| + |1|) * (|1681| + |81|))
  have spb : Sm pb 5 (2 ^ 45) := (((tn.pow 2).smul le_rfl).mul (Sm.line 41 (-9))).mono le_rfl (by norm_num)
  have spe : Sm pe 3 (2 ^ 48) := ((tn.smul le_rfl).mul (Sm.line 41 9)).mono le_rfl (by norm_num)
  generalize 1 / Y ^ K = δ at η2 η3 hδ v0
  --> δ : ℝ;  η2 : δ * Θ ≤ η;  η3 : δ ≤ η;  hδ : |1 - eval 1 V| ≤ δ
  --> v0 : |eval (-1) V - (∑ x ∈ range K, word x / Y ^ x) / Y0| ≤ δ
  have sW := ((((sV.add sV).add (Sm.const (hδ.trans (η3.trans η1)))).smul hδ).add sΔ).mono (M := 2 ^ 30) (B := 2 ^ 69 * η)
    (by norm_num) (by push_cast; /-> ⊢ δ * (64 * (2 ^ 28 * Θ) + 64 * (2 ^ 28 * Θ) + 1 / 2 ^ 160) + 64 * (64 * (2 ^ 56 * η)) ≤ 2 ^ 69 * η -/ linarith only [η2, η3, η0])
  --> sW : Sm (C (1 - eval 1 V) * (V + V + C (1 - eval 1 V)) + (V * V - S)) (2 ^ 30) (2 ^ 69 * η)
  have sE := (sR.add (spb.mul sW.der)).add (spe.mul sW)
  --> sE : Sm (pc + lin V S + pb * derivative (C (1 - eval 1 V) * (V + V + C (1 - eval 1 V)) + (V * V - S)) + pe * (C (1 - eval 1 V) * (V + V + C (1 - eval 1 V)) + (V * V - S))) (max (max (2 ^ 29) (5 + 2 ^ 30)) (3 + 2 ^ 30)) (2 ^ 91 * η + 2 ^ 45 * (2 ^ 69 * η * ↑(2 ^ 30)) + 2 ^ 48 * (2 ^ 69 * η))
  obtain ⟨u, u', hu, e⟩ := koebe (W := V + C (1 - V.eval 1)) (by simp) (E := 2 ^ 136 * η) (by linarith) (by
    --> ⊢ Sm (pc + lin (V + C (1 - eval 1 V)) ((V + C (1 - eval 1 V)) * (V + C (1 - eval 1 V)))) (2 ^ 31) (2 ^ 11 * (2 ^ 136 * η))
    convert sE.mono (M := 2 ^ 31) (B := 2 ^ 11 * (2 ^ 136 * η)) (by norm_num) (by push_cast; linarith only [η0]) using 1
    --> ⊢ pc + … = pc + lin V S + pb * derivative (C (1 - eval 1 V) * (V + V + C (1 - eval 1 V)) + (V * V - S)) + pe * (C (1 - eval 1 V) * (V + V + C (1 - eval 1 V)) + (V * V - S))
    simp only [lin, derivative_add, derivative_sub, derivative_mul, derivative_C]
    --> ⊢ pc + (pa * (derivative V + 0) + pb * ((derivative V + 0) * (V + C (1 - eval 1 V)) + (V + C (1 - eval 1 V)) * (derivative V + 0)) + pe * …) = pc + (pa * derivative V + pb * derivative S + pe * S) + pb * (0 * (V + V + C (1 - eval 1 V)) + C (1 - eval 1 V) * (derivative V + derivative V + 0) + (derivative V * V + V * derivative V - derivative S)) + …
    ring)
  --> u u' : ℝ → ℝ;  hu : Maj (2 ^ 136 * η) u u';  e : u 0 = eval (-1) (V + C (1 - eval 1 V))
  rw [Close, ← hη]
  --> ⊢ ∃ u u', Maj (2 ^ 136 * η) u u' ∧ |u 0 - (∑ j ∈ range K, word j / Y ^ j) / Y0| ≤ 2 ^ 136 * η
  refine ⟨u, u', hu, ?_⟩
  --> ⊢ |u 0 - (∑ j ∈ range K, word j / Y ^ j) / Y0| ≤ 2 ^ 136 * η
  rw [e, eval_add, eval_C]
  --> ⊢ |eval (-1) V + (1 - eval 1 V) - (∑ j ∈ range K, word j / Y ^ j) / Y0| ≤ 2 ^ 136 * η
  rw [abs_le] at v0 hδ ⊢
  --> hδ : -δ ≤ 1 - eval 1 V ∧ 1 - eval 1 V ≤ δ
  --> v0 : -δ ≤ … ∧ eval (-1) V - (∑ x ∈ range K, word x / Y ^ x) / Y0 ≤ δ
  --> ⊢ -(2 ^ 136 * η) ≤ … ∧ eval (-1) V + (1 - eval 1 V) - (∑ j ∈ range K, word j / Y ^ j) / Y0 ≤ 2 ^ 136 * η
  constructor <;> linarith only [v0.1, v0.2, hδ.1, hδ.2, η3, η0]

end TF
end
/-! ## The last step, in integer arithmetic that the kernel can do: Machin's formula and a cube -/
noncomputable section
namespace TF
open Finset Real

/-- Binary splitting of `2 ^ d` pairs of terms of the series for `arctan (1 / x)`: denominator and numerator. -/
def bq (d : ℕ) : ℕ → ℕ :=
  d.rec (fun a => Nat.mul (Nat.add (Nat.mul 4 a) 1) (Nat.add (Nat.mul 4 a) 3))
    fun d f a => Nat.mul (f a) (f (Nat.add a (Nat.pow 2 d)))
def bp (x d : ℕ) : ℕ → ℕ :=
  d.rec (fun a => Nat.add (Nat.mul (Nat.add (Nat.mul 4 a) 3) (Nat.sub (Nat.pow x 2) 1)) 2)
    fun d f a => Nat.add (Nat.mul (Nat.mul (f a) (bq d (Nat.add a (Nat.pow 2 d)))) (Nat.pow (Nat.pow x 4) (Nat.pow 2 d)))
      (Nat.mul (f (Nat.add a (Nat.pow 2 d))) (bq d a))

lemma bq_zero (a) : bq 0 a = (4 * a + 1) * (4 * a + 3) := rfl
lemma bq_succ (d a) : bq (d + 1) a = bq d a * bq d (a + 2 ^ d) := rfl
lemma bp_zero (x a) : bp x 0 a = (4 * a + 3) * (x ^ 2 - 1) + 2 := rfl
lemma bp_succ (x d a) : bp x (d + 1) a = bp x d a * bq d (a + 2 ^ d) * (x ^ 4) ^ 2 ^ d + bp x d (a + 2 ^ d) * bq d a := rfl
lemma bq_pos (d a) : 0 < bq d a := by
  induction d generalizing a with
  --> ⊢ 0 < bq 0 a
  | zero => rw [bq_zero]; /-> ⊢ 0 < (4 * a + 1) * (4 * a + 3) -/ positivity
  --> ih : ∀ (a : ℕ), 0 < bq d a  ⊢ 0 < bq (d + 1) a
  | succ d ih => exact Nat.mul_pos (ih _) (ih _)

def atn (x : ℝ) (n : ℕ) : ℝ := ∑ i ∈ range n, (-1) ^ i * (x⁻¹ ^ (2 * i + 1) / (2 * i + 1 : ℕ))

lemma atn_split {x : ℕ} (hx : 1 < x) (d a : ℕ) :
    atn x (2 * (a + 2 ^ d)) = atn x (2 * a) + x * bp x d a / (bq d a * ((x : ℝ) ^ 4) ^ (a + 2 ^ d)) := by
  have x0 : (0 : ℝ) < x := by positivity
  induction d generalizing a with
  | zero =>
    --> ⊢ atn (↑x) (2 * (a + 2 ^ 0)) = atn (↑x) (2 * a) + ↑x * ↑(bp x 0 a) / (↑(bq 0 a) * (↑x ^ 4) ^ (a + 2 ^ 0))
    rw [bp_zero, bq_zero, show 2 * (a + 2 ^ 0) = 2 * a + 1 + 1 by ring, atn, sum_range_succ, sum_range_succ, add_assoc, atn]
    --> ⊢ ∑ x_1 ∈ range (2 * a), (-1) ^ x_1 * ((↑x)⁻¹ ^ (2 * x_1 + 1) / ↑(2 * x_1 + 1)) + ((-1) ^ (2 * a) * ((↑x)⁻¹ ^ (2 * (2 * a) + 1) / ↑(2 * (2 * a) + 1)) + (-1) ^ (2 * a + 1) * ((↑x)⁻¹ ^ (2 * (2 * a + 1) + 1) / ↑(2 * (2 * a + 1) + 1))) = ∑ i ∈ range (2 * a), (-1) ^ i * ((↑x)⁻¹ ^ (2 * i + 1) / ↑(2 * i + 1)) + ↑x * ↑((4 * a + 3) * (x ^ 2 - 1) + 2) / (↑((4 * a + 1) * (4 * a + 3)) * (↑x ^ 4) ^ (a + 2 ^ 0))
    push_cast [Nat.cast_sub (Nat.one_le_pow 2 x (by omega))]
    --> ⊢ ∑ x_1 ∈ range (2 * a), (-1) ^ x_1 * ((↑x)⁻¹ ^ (2 * x_1 + 1) / (2 * ↑x_1 + 1)) + ((-1) ^ (2 * a) * ((↑x)⁻¹ ^ (2 * (2 * a) + 1) / (2 * (2 * ↑a) + 1)) + (-1) ^ (2 * a + 1) * ((↑x)⁻¹ ^ (2 * (2 * a + 1) + 1) / (2 * (2 * ↑a + 1) + 1))) = ∑ x_1 ∈ range (2 * a), (-1) ^ x_1 * ((↑x)⁻¹ ^ (2 * x_1 + 1) / (2 * ↑x_1 + 1)) + ↑x * ((4 * ↑a + 3) * (↑x ^ 2 - 1) + 2) / ((4 * ↑a + 1) * (4 * ↑a + 3) * (↑x ^ 4) ^ (a + 1))
    rw [add_right_inj, Even.neg_one_pow (by simp), Odd.neg_one_pow (by simp), inv_pow, inv_pow]
    --> ⊢ 1 * ((↑x ^ (2 * (2 * a) + 1))⁻¹ / (2 * (2 * ↑a) + 1)) + -1 * ((↑x ^ (2 * (2 * a + 1) + 1))⁻¹ / (2 * (2 * ↑a + 1) + 1)) = …
    field_simp; /-> ⊢ (↑x ^ (2 * (2 * a + 1) + 1) * (2 * (2 * ↑a + 1) + 1) + -(↑x ^ (2 * (2 * a) + 1) * (2 ^ 2 * ↑a + 1))) * (↑a * 4 + 3) * (↑a * 4 + 1) * (↑x ^ 4) ^ (a + 1) = ↑x ^ (2 * (2 * a) + 1) * (2 ^ 2 * ↑a + 1) * ↑x ^ (2 * (2 * a + 1) + 1) * (2 * (2 * ↑a + 1) + 1) * ↑x * ((↑a * 4 + 3) * (↑x ^ 2 - 1) + 2) -/ ring
  | succ d ih =>
    --> ih : ∀ (a : ℕ), atn (↑x) (2 * (a + 2 ^ d)) = atn (↑x) (2 * a) + ↑x * ↑(bp x d a) / (↑(bq d a) * (↑x ^ 4) ^ (a + 2 ^ d))
    --> ⊢ atn (↑x) (2 * (a + 2 ^ (d + 1))) = atn (↑x) (2 * a) + ↑x * ↑(bp x (d + 1) a) / (↑(bq (d + 1) a) * (↑x ^ 4) ^ (a + 2 ^ (d + 1)))
    have := bq_pos d a
    --> this : 0 < bq d a
    have := bq_pos d (a + 2 ^ d)
    --> this : 0 < bq d (a + 2 ^ d)
    rw [show a + 2 ^ (d + 1) = a + 2 ^ d + 2 ^ d by ring, ih, ih, bp_succ, bq_succ, add_assoc (atn _ _), add_right_inj]
    --> ⊢ ↑x * ↑(bp x d a) / (↑(bq d a) * (↑x ^ 4) ^ (a + 2 ^ d)) + ↑x * ↑(bp x d (a + 2 ^ d)) / (↑(bq d (a + 2 ^ d)) * (↑x ^ 4) ^ (a + 2 ^ d + 2 ^ d)) = ↑x * ↑(bp x d a * bq d (a + 2 ^ d) * (x ^ 4) ^ 2 ^ d + bp x d (a + 2 ^ d) * bq d a) / (↑(bq d a * bq d (a + 2 ^ d)) * (↑x ^ 4) ^ (a + 2 ^ d + 2 ^ d))
    push_cast
    --> ⊢ … = ↑x * (↑(bp x d a) * ↑(bq d (a + 2 ^ d)) * (↑x ^ 4) ^ 2 ^ d + ↑(bp x d (a + 2 ^ d)) * ↑(bq d a)) / (↑(bq d a) * ↑(bq d (a + 2 ^ d)) * (↑x ^ 4) ^ (a + 2 ^ d + 2 ^ d))
    generalize (x : ℝ) ^ 4 = X, (by positivity : (0 : ℝ) < x ^ 4) = hX
    --> X : ℝ;  hX : 0 < X
    --> ⊢ ↑x * ↑(bp x d a) / (↑(bq d a) * X ^ (a + 2 ^ d)) + ↑x * ↑(bp x d (a + 2 ^ d)) / (↑(bq d (a + 2 ^ d)) * X ^ (a + 2 ^ d + 2 ^ d)) = ↑x * (↑(bp x d a) * ↑(bq d (a + 2 ^ d)) * X ^ 2 ^ d + ↑(bp x d (a + 2 ^ d)) * ↑(bq d a)) / (↑(bq d a) * ↑(bq d (a + 2 ^ d)) * X ^ (a + 2 ^ d + 2 ^ d))
    rw [pow_add _ (a + 2 ^ d)]
    --> ⊢ … + ↑x * ↑(bp x d (a + 2 ^ d)) / (↑(bq d (a + 2 ^ d)) * (X ^ (a + 2 ^ d) * X ^ 2 ^ d)) = … / (↑(bq d a) * ↑(bq d (a + 2 ^ d)) * (X ^ (a + 2 ^ d) * X ^ 2 ^ d))
    field_simp

def atI (x d D : ℕ) : ℕ := x * bp x d 0 * D / (bq d 0 * (x ^ 4) ^ 2 ^ d)

lemma atI_bounds {x d D : ℕ} (hx : 1 < x) (hD : D ≤ (x ^ 4) ^ 2 ^ d) :
    atI x d D ≤ arctan (x : ℝ)⁻¹ * D ∧ arctan (x : ℝ)⁻¹ * D ≤ atI x d D + 2 := by
  have x0 : (0 : ℝ) < x := by positivity
  have x1 : (x : ℝ)⁻¹ < 1 := inv_lt_one_of_one_lt₀ (by exact_mod_cast hx)
  have lim := (hasSum_arctan (x := (x : ℝ)⁻¹) (by simpa using x1)).tendsto_sum_nat
  --> lim : Filter.Tendsto (fun n => ∑ i ∈ range n, (-1) ^ i * (↑x)⁻¹ ^ (2 * i + 1) / ↑(2 * i + 1)) Filter.atTop (nhds (arctan (↑x)⁻¹))
  simp only [mul_div_assoc] at lim
  --> lim : Filter.Tendsto (fun n => ∑ x_1 ∈ range n, (-1) ^ x_1 * ((↑x)⁻¹ ^ (2 * x_1 + 1) / ↑(2 * x_1 + 1))) Filter.atTop (nhds (arctan (↑x)⁻¹))
  have anti : Antitone fun i : ℕ => (x : ℝ)⁻¹ ^ (2 * i + 1) / (2 * i + 1 : ℕ) := fun i j hij =>
    div_le_div₀ (by positivity) (pow_le_pow_of_le_one (by positivity) x1.le (by omega)) (by positivity) (by gcongr)
  have h1 := anti.alternating_series_le_tendsto lim (2 ^ d)
  --> h1 : ∑ i ∈ range (2 * 2 ^ d), (-1) ^ i * ((↑x)⁻¹ ^ (2 * i + 1) / ↑(2 * i + 1)) ≤ arctan (↑x)⁻¹
  have h2 := anti.tendsto_le_alternating_series lim (2 ^ d)
  --> h2 : arctan (↑x)⁻¹ ≤ ∑ i ∈ range (2 * 2 ^ d + 1), (-1) ^ i * ((↑x)⁻¹ ^ (2 * i + 1) / ↑(2 * i + 1))
  rw [sum_range_succ, Even.neg_one_pow (by simp), one_mul] at h2
  --> h2 : arctan (↑x)⁻¹ ≤ ∑ x_1 ∈ range (2 * 2 ^ d), (-1) ^ x_1 * ((↑x)⁻¹ ^ (2 * x_1 + 1) / ↑(2 * x_1 + 1)) + (↑x)⁻¹ ^ (2 * (2 * 2 ^ d) + 1) / ↑(2 * (2 * 2 ^ d) + 1)
  have e : atn x (2 * 2 ^ d) * D = (x * bp x d 0 * D : ℕ) / (bq d 0 * (x ^ 4) ^ 2 ^ d : ℕ) := by
    have := atn_split hx d 0
    --> this : atn (↑x) (2 * (0 + 2 ^ d)) = atn (↑x) (2 * 0) + ↑x * ↑(bp x d 0) / (↑(bq d 0) * (↑x ^ 4) ^ (0 + 2 ^ d))
    rw [zero_add] at this
    --> this : atn (↑x) (2 * 2 ^ d) = atn (↑x) (2 * 0) + ↑x * ↑(bp x d 0) / (↑(bq d 0) * (↑x ^ 4) ^ 2 ^ d)
    rw [this]; simp [atn]; /-> ⊢ ↑x * ↑(bp x d 0) / (↑(bq d 0) * (↑x ^ 4) ^ 2 ^ d) * ↑D = ↑x * ↑(bp x d 0) * ↑D / (↑(bq d 0) * (↑x ^ 4) ^ 2 ^ d) -/ ring
  have f : atI x d D = ⌊atn x (2 * 2 ^ d) * D⌋₊ := by rw [e, Nat.floor_div_eq_div, atI]
  have f1 := Nat.floor_le (a := atn x (2 * 2 ^ d) * D) (by rw [e]; /-> ⊢ 0 ≤ ↑(x * bp x d 0 * D) / ↑(bq d 0 * (x ^ 4) ^ 2 ^ d) -/ positivity)
  --> f1 : ↑⌊atn (↑x) (2 * 2 ^ d) * ↑D⌋₊ ≤ atn (↑x) (2 * 2 ^ d) * ↑D
  have f2 := Nat.lt_floor_add_one (atn x (2 * 2 ^ d) * D)
  --> f2 : atn (↑x) (2 * 2 ^ d) * ↑D < ↑⌊atn (↑x) (2 * 2 ^ d) * ↑D⌋₊ + 1
  have t : (x : ℝ)⁻¹ ^ (2 * (2 * 2 ^ d) + 1) / (2 * (2 * 2 ^ d) + 1 : ℕ) * D ≤ 1 := by
    calc _ ≤ (x : ℝ)⁻¹ ^ (4 * 2 ^ d) * ((x : ℝ) ^ 4) ^ 2 ^ d :=
          mul_le_mul ((div_le_self (by positivity) (by norm_cast; omega)).trans
            (pow_le_pow_of_le_one (by positivity) x1.le (by omega))) (by exact_mod_cast hD) (by positivity) (by positivity)
      _ = 1 := by rw [← pow_mul, ← mul_pow, inv_mul_cancel₀ x0.ne', one_pow]
  rw [← f, atn] at f1 f2
  --> f1 : ↑(atI x d D) ≤ (∑ i ∈ range (2 * 2 ^ d), (-1) ^ i * ((↑x)⁻¹ ^ (2 * i + 1) / ↑(2 * i + 1))) * ↑D
  --> f2 : (∑ i ∈ range (2 * 2 ^ d), (-1) ^ i * ((↑x)⁻¹ ^ (2 * i + 1) / ↑(2 * i + 1))) * ↑D < ↑(atI x d D) + 1
  constructor <;> linarith [mul_le_mul_of_nonneg_right h1 D.cast_nonneg, mul_le_mul_of_nonneg_right h2 D.cast_nonneg]

def piI (d D : ℕ) : ℕ := 16 * atI 5 d D - (4 * atI 239 (d - 1) D + 8)

def horner (Y : ℕ) (f : ℕ → ℕ) (K : ℕ) : ℕ := K.rec 0 fun j a => a * Y + f j

lemma horner_eq {Y : ℕ} (hY : 0 < Y) (f : ℕ → ℕ) (K : ℕ) :
    ∑ j ∈ range K, (f j : ℝ) / (Y : ℝ) ^ j = horner Y f K * Y / (Y : ℝ) ^ K := by
  induction K with
  --> ⊢ ∑ j ∈ range 0, ↑(f j) / ↑Y ^ j = ↑(horner Y f 0) * ↑Y / ↑Y ^ 0
  | zero => simp [horner]
  | succ K ih =>
    --> ih : ∑ j ∈ range K, ↑(f j) / ↑Y ^ j = ↑(horner Y f K) * ↑Y / ↑Y ^ K
    --> ⊢ ∑ j ∈ range (K + 1), ↑(f j) / ↑Y ^ j = ↑(horner Y f (K + 1)) * ↑Y / ↑Y ^ (K + 1)
    rw [sum_range_succ, ih, show horner Y f (K + 1) = horner Y f K * Y + f K from rfl]
    --> ⊢ ↑(horner Y f K) * ↑Y / ↑Y ^ K + ↑(f K) / ↑Y ^ K = ↑(horner Y f K * Y + f K) * ↑Y / ↑Y ^ (K + 1)
    push_cast; field_simp; /-> ⊢ (↑(horner Y f K) * ↑Y + ↑(f K)) * ↑Y ^ (K + 1) = ↑Y * ↑Y ^ K * (↑(horner Y f K) * ↑Y + ↑(f K)) -/ ring

/-- The comparison of the decimals `lo / E` and `hi / E` with `(A ∓ t) / D`. -/
def check (d D A t lo hi E : ℕ) : Bool :=
  Nat.ble D ((5 ^ 4) ^ 2 ^ d) && Nat.ble D ((239 ^ 4) ^ 2 ^ (d - 1)) && Nat.ble t A && Nat.ble A (3 * D) &&
  Nat.blt (343 * (piI d D + 40) ^ 2 * D * lo ^ 3) (72 * ((A - t) * E) ^ 3) &&
  Nat.blt (72 * ((A + t) * E) ^ 3) (343 * piI d D ^ 2 * D * hi ^ 3)

lemma check_sound {d D A t lo hi E : ℕ} (h : check d D A t lo hi E = true) (D0 : 0 < D) (E0 : 0 < E) {ε u u'}
    (hu : Maj ε u u') (hA : |u 0 - A / D| ≤ ε) (ht : 32 * ε = t / D) : Claim (lo / E) ∧ ¬Claim (hi / E) := by
  simp only [check, Bool.and_eq_true, Nat.ble_eq, Nat.blt_eq] at h
  --> h : ((((D ≤ (5 ^ 4) ^ 2 ^ d ∧ D ≤ (239 ^ 4) ^ 2 ^ (d - 1)) ∧ t ≤ A) ∧ A ≤ 3 * D) ∧ 343 * (piI d D + 40) ^ 2 * D * lo ^ 3 < 72 * ((A - t) * E) ^ 3) ∧ 72 * ((A + t) * E) ^ 3 < 343 * piI d D ^ 2 * D * hi ^ 3
  obtain ⟨⟨⟨⟨⟨h1, h2⟩, h3⟩, h4⟩, h5⟩, h6⟩ := h
  --> h6 : 72 * ((A + t) * E) ^ 3 < 343 * piI d D ^ 2 * D * hi ^ 3
  --> h5 : 343 * (piI d D + 40) ^ 2 * D * lo ^ 3 < 72 * ((A - t) * E) ^ 3;  h4 : A ≤ 3 * D;  h3 : t ≤ A
  --> h1 : D ≤ (5 ^ 4) ^ 2 ^ d;  h2 : D ≤ (239 ^ 4) ^ 2 ^ (d - 1)
  obtain ⟨a1, a2⟩ := atI_bounds (by norm_num) h1
  --> a1 : ↑(atI 5 d D) ≤ arctan (↑5)⁻¹ * ↑D;  a2 : arctan (↑5)⁻¹ * ↑D ≤ ↑(atI 5 d D) + 2
  obtain ⟨a3, a4⟩ := atI_bounds (by norm_num) h2
  --> a3 : ↑(atI 239 (d - 1) D) ≤ arctan (↑239)⁻¹ * ↑D
  --> a4 : arctan (↑239)⁻¹ * ↑D ≤ ↑(atI 239 (d - 1) D) + 2
  have m := congrArg (· * (D : ℝ)) four_mul_arctan_inv_5_sub_arctan_inv_239
  --> m : (4 * arctan 5⁻¹ - arctan 239⁻¹) * ↑D = π / 4 * ↑D
  push_cast at a1 a2 a3 a4 m
  --> a1 : ↑(atI 5 d D) ≤ arctan 5⁻¹ * ↑D;  a2 : arctan 5⁻¹ * ↑D ≤ ↑(atI 5 d D) + 2
  --> a3 : ↑(atI 239 (d - 1) D) ≤ arctan 239⁻¹ * ↑D;  a4 : arctan 239⁻¹ * ↑D ≤ ↑(atI 239 (d - 1) D) + 2
  have p1 : piI d D ≤ π * D := by
    rcases le_total (4 * atI 239 (d - 1) D + 8) (16 * atI 5 d D) with h | h
    --> h : 4 * atI 239 (d - 1) D + 8 ≤ 16 * atI 5 d D
    · rw [piI]; push_cast [h]; /-> ⊢ 16 * ↑(atI 5 d D) - (4 * ↑(atI 239 (d - 1) D) + 8) ≤ π * ↑D -/ linarith
    --> h : 16 * atI 5 d D ≤ 4 * atI 239 (d - 1) D + 8
    · rw [piI, Nat.sub_eq_zero_of_le h, Nat.cast_zero]; /-> ⊢ 0 ≤ π * ↑D -/ positivity
  have p2 : π * D ≤ piI d D + 40 := by
    have : 16 * atI 5 d D ≤ piI d D + (4 * atI 239 (d - 1) D + 8) := le_tsub_add
    rify at this; /-> this : 16 * ↑(atI 5 d D) ≤ ↑(piI d D) + (4 * ↑(atI 239 (d - 1) D) + 8) -/ linarith
  rify [h3] at h4 h5 h6
  --> h4 : ↑A ≤ 3 * ↑D;  h5 : 343 * (↑(piI d D) + 40) ^ 2 * ↑D * ↑lo ^ 3 < 72 * ((↑A - ↑t) * ↑E) ^ 3
  --> h6 : 72 * ((↑A + ↑t) * ↑E) ^ 3 < 343 * ↑(piI d D) ^ 2 * ↑D * ↑hi ^ 3
  have x0 : (0 : ℝ) ≤ A / D := by positivity
  have x3 : (A : ℝ) / D ≤ 3 := (div_le_iff₀ (by positivity)).2 h4
  have ε0 := hu.ε0
  --> ε0 : 0 ≤ ε
  have ε1 := hu.ε1
  --> ε1 : ε ≤ 1 / 10
  obtain ⟨b1, b2⟩ := abs_le.1 hA
  --> b1 : -ε ≤ u 0 - ↑A / ↑D;  b2 : u 0 - ↑A / ↑D ≤ ε
  have b3 := mul_le_mul_of_nonneg_left (by linarith : u 0 ≤ 31 / 10) ε0
  --> b3 : ε * u 0 ≤ ε * (31 / 10)
  have o := (Odd.strictMono_pow (R := ℝ) (n := 3) (by decide)).monotone
  --> o : Monotone fun a => a ^ 3
  have c1 := o (by rw [sub_div]; linarith : ((A : ℝ) - t) / D ≤ u 0 * (1 - 10 * ε))
  --> c1 : (fun a => a ^ 3) ((↑A - ↑t) / ↑D) ≤ (fun a => a ^ 3) (u 0 * (1 - 10 * ε))
  have c2 := o (by rw [add_div]; linarith : u 0 * (1 + 10 * ε) ≤ ((A : ℝ) + t) / D)
  --> c2 : (fun a => a ^ 3) (u 0 * (1 + 10 * ε)) ≤ (fun a => a ^ 3) ((↑A + ↑t) / ↑D)
  have DE : (0 : ℝ) < (D * E) ^ 3 := by positivity
  refine hu.bounds ?_ ?_
  --> ⊢ 343 * π ^ 2 * (↑lo / ↑E) ^ 3 < 72 * (u 0 * (1 - 10 * ε)) ^ 3
  · calc _ = 343 * (π * D) ^ 2 * D * lo ^ 3 / (D * E) ^ 3 := by field_simp
      _ < 72 * (((A : ℝ) - t) * E) ^ 3 / (D * E) ^ 3 := div_lt_div_of_pos_right (lt_of_le_of_lt (by gcongr) h5) DE
      _ = 72 * (((A : ℝ) - t) / D) ^ 3 := by field_simp
      _ ≤ _ := mul_le_mul_of_nonneg_left c1 (by norm_num)
  --> ⊢ 72 * (u 0 * (1 + 10 * ε)) ^ 3 < 343 * π ^ 2 * (↑hi / ↑E) ^ 3
  · calc _ ≤ 72 * (((A : ℝ) + t) / D) ^ 3 := mul_le_mul_of_nonneg_left c2 (by norm_num)
      _ = 72 * (((A : ℝ) + t) * E) ^ 3 / (D * E) ^ 3 := by field_simp
      _ < 343 * (π * D) ^ 2 * D * hi ^ 3 / (D * E) ^ 3 := div_lt_div_of_pos_right (h6.trans_le (by gcongr)) DE
      _ = _ := by field_simp

lemma two_powers (l w : ℕ) (h : 160 + l * 3 ≤ w) : (2 : ℝ) ^ 160 * (2 ^ l) ^ 3 ≤ 2 ^ w := by
  rw [← pow_mul, ← pow_add]; /-> ⊢ 2 ^ (160 + l * 3) ≤ 2 ^ w -/ exact pow_le_pow_right₀ one_le_two h

lemma theta_le (n l : ℕ) (h : Nat.ble (1087 ^ n) (2 ^ l * 1000 ^ n) = true) : (1087 / 1000 : ℝ) ^ n ≤ 2 ^ l := by
  rw [div_pow, div_le_iff₀ (by positivity)]; /-> ⊢ 1087 ^ n ≤ 2 ^ l * 1000 ^ n -/ exact_mod_cast Nat.le_of_ble_eq_true h

theorem digits {K w g l : ℕ} {word : ℕ → ℝ} (f : ℕ → ℕ) (hf : ∀ j < K, word j = f j)
    (h : Close (2 ^ w) (2 ^ (w + g)) (2 ^ l) K word) (d : ℕ) {lo hi e : ℕ}
    (hc : check d (2 ^ g * (2 ^ w) ^ K) (horner (2 ^ w) f K) (2 ^ 141 * 2 ^ g * (2 ^ l) ^ (K + 2)) lo hi (10 ^ e) = true) :
    Claim (OfScientific.ofScientific lo true e) ∧ ¬Claim (OfScientific.ofScientific hi true e) := by
  obtain ⟨u, u', hu, hA⟩ := h
  --> u u' : ℝ → ℝ;  hu : Maj (2 ^ 136 * ((2 ^ l) ^ (K + 2) / (2 ^ w) ^ K)) u u'
  --> hA : |u 0 - (∑ j ∈ range K, word j / (2 ^ w) ^ j) / 2 ^ (w + g)| ≤ 2 ^ 136 * ((2 ^ l) ^ (K + 2) / (2 ^ w) ^ K)
  have s m : (OfScientific.ofScientific m true e : ℝ) = m / (10 ^ e : ℕ) := by
    rw [← Rat.cast_ofScientific, ← Rat.ofScientific_eq_ofScientific, Rat.ofScientific_true_def, Rat.mkRat_eq_div]
    --> ⊢ ↑(↑↑(OfNat.ofNat m) / ↑(10 ^ OfNat.ofNat e)) = ↑m / ↑(10 ^ e)
    push_cast; /-> ⊢ ↑(OfNat.ofNat m) / 10 ^ OfNat.ofNat e = ↑m / 10 ^ e -/ rfl
  rw [s, s]
  --> ⊢ Claim (↑lo / ↑(10 ^ e)) ∧ ¬Claim (↑hi / ↑(10 ^ e))
  refine check_sound hc (by positivity) (by positivity) hu (le_trans (le_of_eq ?_) hA) ?_
  --> ⊢ |u 0 - ↑(horner (2 ^ w) f K) / ↑(2 ^ g * (2 ^ w) ^ K)| = |u 0 - (∑ j ∈ range K, word j / (2 ^ w) ^ j) / 2 ^ (w + g)|
  · rw [sum_congr rfl fun j hj => by rw [hf j (mem_range.1 hj)]]
    --> ⊢ … = |u 0 - (∑ j ∈ range K, ↑(f j) / (2 ^ w) ^ j) / 2 ^ (w + g)|
    have := horner_eq (Y := 2 ^ w) (by positivity) f K
    --> this : ∑ j ∈ range K, ↑(f j) / ↑(2 ^ w) ^ j = ↑(horner (2 ^ w) f K) * ↑(2 ^ w) / ↑(2 ^ w) ^ K
    push_cast at this ⊢
    --> this : ∑ x ∈ range K, ↑(f x) / (2 ^ w) ^ x = ↑(horner (2 ^ w) f K) * 2 ^ w / (2 ^ w) ^ K
    --> ⊢ |u 0 - ↑(horner (2 ^ w) f K) / (2 ^ g * (2 ^ w) ^ K)| = …
    rw [this, pow_add]; congr 2; /-> ⊢ ↑(horner (2 ^ w) f K) / (2 ^ g * (2 ^ w) ^ K) = ↑(horner (2 ^ w) f K) * 2 ^ w / (2 ^ w) ^ K / (2 ^ w * 2 ^ g) -/ field_simp
  --> ⊢ 32 * (2 ^ 136 * ((2 ^ l) ^ (K + 2) / (2 ^ w) ^ K)) = ↑(2 ^ 141 * 2 ^ g * (2 ^ l) ^ (K + 2)) / ↑(2 ^ g * (2 ^ w) ^ K)
  · push_cast; field_simp; /-> ⊢ 32 * 2 ^ 136 = 2787593149816327892691964784081045188247552 -/ norm_num

end TF
end

/-! ## The certificate -/
namespace TF
open Numerics

lemma setup (h : Facts) : Setup b c B P1 P2 L SL O1 low1 high1 V1 O2 H2 V2 U A0 near den1 den2 span :=
  ⟨by simp [b], ⟨by simp [c], rfl, h.2.1⟩, rfl, rfl, fun k => by simp only [span, B, c]; /-> ⊢ (k + 1) * 39 ≤ ((k + 1) * 39 + 38) / 39 * 39 -/ omega,
    fun p J => by rw [show U 0 = u0 from funext fun n => by simp [U]]; exact A0.eq_def p J, near.eq_def, h.2.2.1⟩

lemma rule (h : Facts) : Rule b P1 O1 low1 high1 V1 den1 :=
  Rule.of_samples (by simp [b]) (by simp [b]) sample.eq_def output.eq_def h.1

lemma sten_ca : Sten (Polynomial.C scale * pa) (Polynomial.C scale * 0) ca0 ca1 ca where
  eq := ca.eq_def
  zero j hj d hd := by interval_cases j <;> interval_cases d <;> simp [ca0]
  h0 j hj z := by
    --> ⊢ ∑ d ∈ Finset.range 11, ca0 j d * eev (j + d) z = eev 6 z * (Polynomial.eval z (Polynomial.C scale * pa) * ndv j z + Polynomial.eval z (Polynomial.C scale * 0) * nbv j (31 * z))
    interval_cases j <;> (simp [Finset.sum_range_succ, Finset.prod_range_succ, ca0, pa, pb, pe, scale, eev, nbv, ndv, nd, QQ, -mul_eq_zero, -Finset.prod_div_distrib] <;> ring)
  h1 j hj z := by
    --> ⊢ ∑ d ∈ Finset.range 11, ca1 j d * eev (j + d) z = Polynomial.eval z (Polynomial.C scale * pa) * (QQ⁻¹ * ndv 6 z) * nbv j (31 * z)
    interval_cases j <;> (simp [Finset.sum_range_succ, Finset.prod_range_succ, ca1, pa, pb, pe, scale, eev, nbv, ndv, nd, QQ, -mul_eq_zero, -Finset.prod_div_distrib] <;> ring)

lemma sten_cb : Sten (Polynomial.C scale * pb) (Polynomial.C scale * pe) cb0 cb1 cb where
  eq := cb.eq_def
  zero j hj d hd := by interval_cases j <;> interval_cases d <;> simp [cb0]
  h0 j hj z := by
    --> ⊢ ∑ d ∈ Finset.range 11, cb0 j d * eev (j + d) z = eev 6 z * (Polynomial.eval z (Polynomial.C scale * pb) * ndv j z + Polynomial.eval z (Polynomial.C scale * pe) * nbv j (31 * z))
    interval_cases j <;> (simp [Finset.sum_range_succ, Finset.prod_range_succ, cb0, pa, pb, pe, scale, eev, nbv, ndv, nd, QQ, -mul_eq_zero, -Finset.prod_div_distrib] <;> ring)
  h1 j hj z := by
    --> ⊢ ∑ d ∈ Finset.range 11, cb1 j d * eev (j + d) z = Polynomial.eval z (Polynomial.C scale * pb) * (QQ⁻¹ * ndv 6 z) * nbv j (31 * z)
    interval_cases j <;> (simp [Finset.sum_range_succ, Finset.prod_range_succ, cb1, pa, pb, pe, scale, eev, nbv, ndv, nd, QQ, -mul_eq_zero, -Finset.prod_div_distrib] <;> ring)

lemma cc_supp : Supp cc 6 := fun n hn => by unfold cc; /-> ⊢ (if n = 0 then 2954533588542009868867904471040000 else if n = 1 then -425027808941108312804174069760000 else if n = 2 then -47573193438965963858022236160000 else if n = 3 then 5713544499759048203131944960000 else if n = 4 then 0 else if n = 5 then 0 else 0) = 0 -/ split_ifs <;> first | omega | rfl
lemma cc_eq (z : ℝ) : ∑ n ∈ Finset.range 6, cc n * eev n z = scale * pc.eval z := by
  simp [Finset.sum_range_succ, Finset.prod_range_succ, cc, pc, scale, eev, nbv, nd]; /-> ⊢ 2954533588542009868867904471040000 + -(425027808941108312804174069760000 * ((31 * z - 30) / 16)) + -(47573193438965963858022236160000 * ((31 * z - 30) * (31 * z + 30) / 16 ^ 2)) + 5713544499759048203131944960000 * ((31 * z - 30) * (31 * z + 30) * (31 * z - 8) / 16 ^ 3) = 12637388884771602432 * (4510720000 * (41 + 9 * z) * (41 + -(9 * z)) ^ 2) -/ ring

lemma done0 (h : Facts) : Done b c P1 P2 L O1 low1 high1 V1 H2 V2 den1 Y Y0 ca cb cc U 0 FA0 KA0 r0 :=
  Done.first (setup h) cc_supp (funext fun n => by simp [U]) u0.eq_def F0.eq_def E0.eq_def s0.eq_def r0.eq_def

lemma done1 (h : Facts) : Done b c P1 P2 L O1 low1 high1 V1 H2 V2 den1 Y Y0 ca cb cc U 1 FA1 KA1 r1 :=
  (done0 h).next (setup h) 1 rfl
    G1.eq_def E1.eq_def
    u1.eq_def (T := T1) (fun pos => ⟨_, T1.eq_def pos⟩) s1.eq_def r1.eq_def F1.eq_def A1.eq_def K1.eq_def
    FA1.eq_def KA1.eq_def (funext fun n => by simp [U])

-- Left out here: 30 repetitive declarations (done2, done3, done4, …, wordN).

lemma word_eq (n : ℕ) : word n = wordN n := by
  simp only [word, wordN, Nat.cast_ite, Nat.cast_ofNat, Nat.cast_zero]

lemma solution (h : Facts) : Close Y Y0 (2 ^ 38) 31 word :=
  (done30 h).close (rule h) L.eq_1 sten_ca sten_cb cc_supp cc_eq 31 rfl (by norm_num) (by norm_num [L, b, B])
    (by norm_num [L, b, B]) (by norm_num [scale]) (pow_pos two_pos _) (two_powers 38 5649 (by norm_num))
    (theta_le (L / 6) 38 (by decide +kernel)) miss.eq_def miss1.eq_def
    h.2.2.2.1 h.2.2.2.2.1 h.2.2.2.2.2.1 h.2.2.2.2.2.2.1
end TF

theorem main : Facts → Claim (0.768745124213661672246910…(52299 characters)) ∧ ¬Claim (0.768745124213661672246910…(52299 characters)) :=
  fun h => TF.digits (w := 5649) (g := 160) (l := 38) TF.wordN (fun j _ => TF.word_eq j) (TF.solution h) 15
    (by decide +kernel)
```
